# BeH₂⁺: compton profile: bounds proved in Lean

## Problem

I want rigorous lower and upper bounds on the Fourier transform of the Compton profile in the ground state of the cluster BeH₂⁺ in a distorted geometry. That is the mean of Σ cos(pᵢ · s), where pᵢ is electron i's momentum in atomic units and s = (0, 1.5, 0) bohr. The Hamiltonian is the nonrelativistic Coulomb one, with fixed point nuclei, whose positions the Lean file below gives in bohr. If the lowest level is degenerate, I want the least value over its real wave functions.

## Result

The exact value is between 2.052793 and 2.474537. The bounds differ by 17% of the upper one.

## The claim in Lean 4

```lean
import Mathlib

open MeasureTheory

abbrev Space := EuclideanSpace ℝ (Fin 3)

/-- `N` quantum particles: their masses, their potential energy, and a condition on their wave function. -/
structure Particles (N : ℕ) where
  mass : Fin N → ℝ
  potential : (Fin N → Space) → ℝ
  Allowed : ((Fin N → Space) → ℝ) → Prop

def Particles.IsState {N : ℕ} (S : Particles N) (ψ : (Fin N → Space) → ℝ) : Prop :=
  ContDiff ℝ (⊤ : ℕ∞) ψ ∧ HasCompactSupport ψ ∧ S.Allowed ψ ∧ ∫ x, ψ x ^ 2 = 1

noncomputable def kinetic {N : ℕ} (mass : Fin N → ℝ) (ψ : (Fin N → Space) → ℝ)
    (x : Fin N → Space) : ℝ :=
  ∑ i, ∑ k, fderiv ℝ ψ x (Pi.single i (EuclideanSpace.single k 1)) ^ 2 / (2 * mass i)

noncomputable def Particles.energy {N : ℕ} (S : Particles N) (ψ : (Fin N → Space) → ℝ) : ℝ :=
  ∫ x, (kinetic S.mass ψ x + S.potential x * ψ x ^ 2)

noncomputable def Particles.groundEnergy {N : ℕ} (S : Particles N) : ℝ :=
  sInf (S.energy '' {ψ | S.IsState ψ})

/-- The Pauli principle for electrons, of which the first `up` have spin up and the rest spin down. -/
def Pauli {N : ℕ} (up : ℕ) (ψ : (Fin N → Space) → ℝ) : Prop :=
  ∀ i j : Fin N, i ≠ j → (i.val < up ↔ j.val < up) → ∀ x, ψ (x ∘ Equiv.swap i j) = -ψ x

/-- The Coulomb energy of electrons at `x`, among nuclei given as (charge, position). -/
noncomputable def coulomb {N : ℕ} (nuclei : List (ℝ × Space)) (x : Fin N → Space) : ℝ :=
  ∑ i, ((∑ j ∈ Finset.Iio i, 1 / ‖x i - x j‖) - (nuclei.map fun n => n.1 / ‖x i - n.2‖).sum)

/-- The Coulomb repulsion of the nuclei, with each pair counted once. -/
noncomputable def nuclearRepulsion : List (ℝ × Space) → ℝ
  | [] => 0
  | n :: rest => (rest.map fun m => n.1 * m.1 / ‖n.2 - m.2‖).sum + nuclearRepulsion rest

/-- `N` electrons, `up` of them with spin up, among fixed nuclei. -/
noncomputable def molecule (N up : ℕ) (nuclei : List (ℝ × Space)) : Particles N where
  mass _ := 1
  potential x := coulomb nuclei x + nuclearRepulsion nuclei
  Allowed := Pauli up

/-- The same particles, with a further condition on their wave function. -/
def Particles.restrict {N : ℕ} (S : Particles N) (P : ((Fin N → Space) → ℝ) → Prop) : Particles N :=
  { S with Allowed := fun ψ => S.Allowed ψ ∧ P ψ }

/-- The same particles, with `V` added to their potential energy. -/
def Particles.perturb {N : ℕ} (S : Particles N) (V : (Fin N → Space) → ℝ) : Particles N :=
  { S with potential := fun x => S.potential x + V x }

/-- The energy levels, by the min-max principle. They are counted from 0, with multiplicity. -/
noncomputable def Particles.level {N : ℕ} (S : Particles N) (k : ℕ) : ℝ :=
  sInf {E | ∃ ψ : Fin (k + 1) → (Fin N → Space) → ℝ, ∀ c : Fin (k + 1) → ℝ, ∑ a, c a ^ 2 = 1 →
    S.IsState (∑ a, c a • ψ a) ∧ S.energy (∑ a, c a • ψ a) ≤ E}

noncomputable def mean {N : ℕ} (f ψ : (Fin N → Space) → ℝ) : ℝ :=
  ∫ x, f x * ψ x ^ 2

/-- The value of `A` in the ground state, or its least value if there are several: the lower limit of
`A ψ` as the energy of `ψ` tends to the lowest. -/
noncomputable def Particles.groundValue {N : ℕ} (S : Particles N) (A : ((Fin N → Space) → ℝ) → ℝ) : ℝ :=
  sSup {a | ∃ ε > 0, ∀ ψ, S.IsState ψ → S.energy ψ ≤ S.groundEnergy + ε → a ≤ A ψ}

/-- The overlap of `ψ` with itself when one electron is moved by `s`, summed over the electrons. -/
noncomputable def autocorrelation {N : ℕ} (s : Space) (ψ : (Fin N → Space) → ℝ) : ℝ :=
  ∑ i, ∫ x, ψ x * ψ (Function.update x i (x i + s))

noncomputable def nuclei : List (ℝ × Space) :=
  [(4, !₂[-1.017, -0.018, 0]), (1, !₂[1.865, 0.666, 0]), (1, !₂[2.204, -0.596, 0])]

noncomputable def quantity : ℝ :=
  (molecule 5 3 nuclei).groundValue (autocorrelation !₂[0, 1.5, 0])

def Claim (bound : ℝ) : Prop :=
  bound ≤ quantity
```

## Numerical facts

These assertions were checked in ball arithmetic. The proof assumes them, as the proposition `Facts` about exact real numbers, with their definitions in the namespace `Numerics`. A body of `...` stands for an array in the certificate.

```python
bits = 64

# The two bounds. Side u = 0 gives the lower one, and side u = 1 the upper one.
bLo = 2.052793
bHi = 2.474537

# ---------- Sizes and parameters
def dsz(i: Nat) -> Nat: ...
nF = dsz(0)   # orbitals on which the commutator's generator acts
nI = dsz(1)   # inner orbitals
nM = dsz(2)   # all orbitals, and their primitives
nIn = dsz(3)  # primitives of the inner orbitals
nB = dsz(4)   # primitives of the one-electron problem
nC0 = dsz(5)  # primitives for the core pair's cusp
nC1 = dsz(6)  # primitives for the bond pair's cusp
nW = dsz(7)   # pair functions
nY = dsz(8)   # constraints of the one-electron problem
nE = dsz(9)   # correlated Gaussians of the trial function
nC = nC0 + nC1
nG = nB + nC
def lam(u: Nat) -> Real: ...
def muu(u: Nat) -> Real: ...
def eps(u: Nat) -> Real: ...
def etaa(u: Nat) -> Real: ...
def nuu(u: Nat) -> Real: ...
def tht(u: Nat) -> Real: ...
def shr(u: Nat) -> Real: ...
def flo(u: Nat) -> Real: ...
def cap() -> Real: ...
def eUp() -> Real: ...
assert nF <= nI and nI <= nM and nIn <= nM and nM <= nB and 7 <= nW and nM <= nY
assert all(0 < etaa(u) and 0 < nuu(u) and 0 < tht(u) and 0 < shr(u) and 0 < cap() for u in range(2))

# ---------- Gaussian integrals
pie = pi
hsp = sqrt(pi) / 2
def zn(a: Nat) -> Real:
    return real(4) if a == 0 else real(1)
def rn(a: Nat, k: Nat) -> Real:
    return (-1.017 if a == 0 else 1.865 if a == 1 else 2.204) if k == 0 else (-0.018 if a == 0 else 0.666 if a == 1 else -0.596) if k == 1 else 0
def sgn(t: Nat) -> Real:
    return 1 if t == 0 else -1
def ff0(x: Real) -> Real:
    t = sqrt(x)
    return boys(0, x) if x < 0.00001 else hsp * erf(t) / t
def fcv(s: Real, d: Real) -> Real:
    return 2 / sqrt(pie * s) * ff0(d / s)
def fcr(s: Real, d: Real) -> Real:
    x = d / s
    return (s * exp(-x) + (2 * d + s) * ff0(x)) / sqrt(pie * s)
def fnd(v: Real, d: Real) -> Real:
    return exp(-(d / (2 * v))) / sqrt(2 * pie * v) ** 3
def fnk(k: Nat, v: Real, d: Real) -> Real:
    return fnd(v, d) if k == 0 else fnd(v, d) * ((3 * v - d) / (2 * v ** 2)) if k == 1 else fnd(v, d) * ((15 * v ** 2 - 10 * v * d + d ** 2) / (4 * v ** 4))
def nnd(a: Nat, b: Nat) -> Real:
    return sqrt(sum((rn(a, k) - rn(b, k)) ** 2 for k in range(3)))
enn = 4 / nnd(0, 1) + 4 / nnd(0, 2) + 1 / nnd(1, 2)

# ---------- An upper bound on the energy
def ead(k: Nat, i: Nat, j: Nat) -> Real: ...
def es(k: Nat, i: Nat, x: Nat) -> Real: ...
def ec(k: Nat) -> Real: ...
def ea(k: Nat, i: Nat, j: Nat) -> Real:
    return ead(k, max(i, j), min(i, j))
assert all(psd(5, lambda i, j: ea(k, i, j) - (0.000001 if i == j else 0)) for k in range(nE))
@table(12, 5)
def pmt(m: Nat, i: Nat) -> Nat:
    return (i * (1 + m // 6) + m // 2) % 3 if i < 3 else 3 + (i + m + 1) % 2
def det4(a: Real, b: Real, c: Real, d: Real, e: Real, f: Real, g: Real, h: Real, i: Real, j: Real, k: Real, l: Real, m: Real, n: Real, o: Real, p: Real) -> Real:
    return (a*f-b*e)*(k*p-l*o) - (a*g-c*e)*(j*p-l*n) + (a*h-d*e)*(j*o-k*n) + (b*g-c*f)*(i*p-l*m) - (b*h-d*f)*(i*o-k*m) + (c*h-d*g)*(i*n-j*m)
def sk(i: Nat, a: Nat) -> Nat:
    return a if a < i else a + 1
def eel(k: Nat, l: Nat, m: Nat) -> Real:
    @table(5, 5)
    def A(i: Nat, j: Nat) -> Real:
        return ea(k, pmt(m, i), pmt(m, j))
    @table(5, 5)
    def C(i: Nat, j: Nat) -> Real:
        return A(i, j) + ea(l, i, j)
    @table(5, 5)
    def J(i: Nat, j: Nat) -> Real:
        return sgn((i + j) % 2) * det4(
            C(sk(j, 0), sk(i, 0)), C(sk(j, 0), sk(i, 1)), C(sk(j, 0), sk(i, 2)), C(sk(j, 0), sk(i, 3)),
            C(sk(j, 1), sk(i, 0)), C(sk(j, 1), sk(i, 1)), C(sk(j, 1), sk(i, 2)), C(sk(j, 1), sk(i, 3)),
            C(sk(j, 2), sk(i, 0)), C(sk(j, 2), sk(i, 1)), C(sk(j, 2), sk(i, 2)), C(sk(j, 2), sk(i, 3)),
            C(sk(j, 3), sk(i, 0)), C(sk(j, 3), sk(i, 1)), C(sk(j, 3), sk(i, 2)), C(sk(j, 3), sk(i, 3))) if j <= i else 0
    dt = sum(C(0, j) * J(j, 0) for j in range(5))
    @table(5, 5)
    def I(i: Nat, j: Nat) -> Real:
        return J(max(i, j), min(i, j)) / dt
    @table(5, 5)
    def N(i: Nat, j: Nat) -> Real:
        return sum(I(i, a) * ea(l, a, j) for a in range(5))
    @table(5, 2)
    def P(i: Nat, x: Nat) -> Real:
        return es(k, pmt(m, i), x) - sum(N(i, j) * (es(k, pmt(m, j), x) - es(l, j, x)) for j in range(5))
    @table(5, 2)
    def Q(i: Nat, x: Nat) -> Real:
        return sum(A(i, j) * (es(k, pmt(m, j), x) - P(j, x)) for j in range(5))
    return exp(-sum((es(k, pmt(m, i), 0) - es(l, i, 0)) * Q(i, 0) + (es(k, pmt(m, i), 1) - es(l, i, 1)) * Q(i, 1) for i in range(5))) / sqrt(dt) ** 3 * (enn + sum(
        3 * sum(A(i, j) * N(j, i) for j in range(5)) - 2 * (Q(i, 0) ** 2 + Q(i, 1) ** 2)
        - sum(zn(a) * fcv(I(i, i), (P(i, 0) - rn(a, 0)) ** 2 + (P(i, 1) - rn(a, 1)) ** 2) for a in range(3))
        + sum(fcv(I(i, i) - I(i, j) - (I(j, i) - I(j, j)), (P(i, 0) - P(j, 0)) ** 2 + (P(i, 1) - P(j, 1)) ** 2) for j in range(i)) for i in range(5)) - eUp())
@table(nE, nE)
def eH(k: Nat, l: Nat) -> Real:
    return sum(sgn((m // 6 + m) % 2) * eel(k, l, m) for m in range(12)) if l <= k else 0
assert show(sum(ec(k) * (ec(k) * eH(k, k) + 2 * sum(ec(l) * eH(k, l) for l in range(k))) for k in range(nE))) < 0

# ---------- Primitives and orbitals
def glv(b: Nat) -> Real: ...
def gc(b: Nat, k: Nat) -> Real: ...
def co(p: Nat, b: Nat) -> Real: ...
def om(k: Nat, l: Nat) -> Real: ...
def cpd(z: Nat, p: Nat) -> Real: ...
def cns(z: Nat) -> Real: ...
@table(nC, nM)
def cpi(z: Nat, p: Nat) -> Real:
    return cpd(z, p) * cns(z)
def cz(z: Nat) -> Real: ...
def oo(k: Nat, l: Nat) -> Real:
    return om(k, l) - om(l, k)
@table(nG)
def gv(b: Nat) -> Real:
    return exp(glv(b))
def gd(b: Nat, c: Nat, s: Real) -> Real:
    return (gc(b, 0) - gc(c, 0)) ** 2 + (gc(b, 1) - gc(c, 1) + s) ** 2 + (gc(b, 2) - gc(c, 2)) ** 2
@table(nG, nG)
def gS(b: Nat, c: Nat) -> Real:
    return fnd(gv(b) + gv(c), gd(b, c, 0))
def fpv(b: Nat, c: Nat) -> Real:
    return 2 * (gv(b) * gv(c) / (gv(b) + gv(c)))
def fpc(b: Nat, c: Nat, k: Nat) -> Real:
    return (gv(c) * gc(b, k) + gv(b) * gc(c, k)) / (gv(b) + gv(c))
def nq(p: Nat) -> Nat:
    return nIn if p < nI else nM
def cb(p: Nat, b: Nat) -> Real:
    return co(p, b) if b < nq(p) else 0
@table(nG, nM)
def sG(b: Nat, p: Nat) -> Real:
    return sum(cb(p, c) * gS(b, c) for c in range(nM))
@table(nM, nM)
def sE(p: Nat, q: Nat) -> Real:
    return sum(cb(p, b) * sG(b, q) for b in range(nM))
def ncz(m: Nat) -> Nat:
    return nC0 if m == 0 else nC1 if m == 1 else 0
def zo(m: Nat, z: Nat) -> Nat:
    return z if m == 0 else nC0 + z

# ---------- One electron, step 1: positivity on the functions that are orthogonal to the constraints
def xsd(b: Nat, j: Nat) -> Real: ...
def xrep(b: Nat) -> Nat: ...
def xsc(s: Nat, b: Nat) -> Real: ...
def xof(s: Nat) -> Nat: ...
def ypar(u: Nat, m: Nat) -> Nat: ...
def yhi(u: Nat, w: Nat, m: Nat, j: Nat) -> Real: ...
def ylo(u: Nat, w: Nat, m: Nat, j: Nat) -> Real: ...
def xfi(s: Nat, b: Nat) -> Nat: ...
@table(2, 5, nY, nB)
def yhalf(u: Nat, w: Nat, m: Nat, b: Nat) -> Real:
    o = xfi(ypar(u, m), b)
    return sum(xsd(b, o + j) * (yhi(u, w, m, o + j) + ylo(u, w, m, o + j) / 1024 if m < nI else yhi(u, w, m, o + j)) for j in range(xof(ypar(u, m)) - o)) if xrep(b) == b else 0
@table(2, 5, nY, nB)
def ya(u: Nat, w: Nat, m: Nat, b: Nat) -> Real:
    return xsc(ypar(u, m), b) * yhalf(u, w, m, xrep(b))
@table(2, nY, nB)
def pb(u: Nat, m: Nat, b: Nat) -> Real:
    return cb(m, b) if m < nM else ya(u, 4, m, b)

nJ1 = dsz(10)
nJ2 = dsz(11)
nK = dsz(12)
def v1(j: Nat) -> Real: ...
def v2(j: Nat) -> Real: ...
def d10(u: Nat) -> Real: ...
def d1a(u: Nat, j: Nat) -> Real: ...
def d1b(u: Nat, j: Nat) -> Real: ...
def d20() -> Real: ...
def d2a(j: Nat) -> Real: ...
@table(nJ1)
def w1(j: Nat) -> Real:
    return exp(v1(j))
@table(nJ2)
def w2(j: Nat) -> Real:
    return exp(v2(j))
def kg(i: Nat) -> Real:
    return 0 if i == 0 else exp(i / 2000 - 11)
def m1lo(u: Nat, c: Real, i: Nat) -> Real:
    return d10(u) + sum(min(exp(-(w1(j) * kg(i))) * (d1a(u, j) + d1b(u, j) * c), (exp(-(w1(j) * kg(i + 1))) if i < nK else 0) * (d1a(u, j) + d1b(u, j) * c)) for j in range(nJ1))
def m2lo(i: Nat) -> Real:
    return d20() + sum(min(exp(-(w2(j) * kg(i))) * d2a(j), (exp(-(w2(j) * kg(i + 1))) if i < nK else 0) * d2a(j)) for j in range(nJ2))
def kco(u: Nat) -> Real:
    return 1 - shr(u) - 12 * cap() * (1 + tht(u))
def cend(s: Nat, i: Nat) -> Real:
    return 1 if s == 0 else max(-1, 1 - 9 / 4 * kg(i + 1)) if i < nK else -1
assert all(0 <= kco(u) and 0 < m1lo(u, cend(s, i), i) and 0 < m2lo(i)
           and 1 / m1lo(u, cend(s, i), i) + 1 / m2lo(i) <= kco(u) * kg(i) - eps(u) - flo(u) + lam(u) * cend(s, i)
           for u in range(2) for i in range(nK + 1) for s in range(2))

def nbx(u: Nat) -> Nat: ...   # boxes that carry potential
def nba(u: Nat) -> Nat: ...   # all boxes
def ngr(u: Nat, k: Nat) -> Nat: ...
def gr(u: Nat, k: Nat, i: Nat) -> Real: ...
def bl(u: Nat, n: Nat, k: Nat) -> Nat: ...
def bh(u: Nat, n: Nat, k: Nat) -> Nat: ...
def bu(u: Nat, n: Nat) -> Real: ...
def own(u: Nat, i: Nat, j: Nat, k: Nat) -> Nat: ...
def far(u: Nat, a: Nat) -> Real: ...
def xl(u: Nat, n: Nat, k: Nat) -> Real:
    return gr(u, k, bl(u, n, k))
def xh(u: Nat, n: Nat, k: Nat) -> Real:
    return gr(u, k, bh(u, n, k))
def sel(d: Nat, i: Nat, j: Nat, k: Nat) -> Nat:
    return i if d == 0 else j if d == 1 else k
assert all(own(u, i, j, k) < nba(u) and all(xl(u, own(u, i, j, k), d) <= gr(u, d, sel(d, i, j, k)) and gr(u, d, sel(d, i, j, k) + 1) <= xh(u, own(u, i, j, k), d) for d in range(3))
           for u in range(2) for i in range(ngr(u, 0)) for j in range(ngr(u, 1)) for k in range(ngr(u, 2)))
assert all(all(0 < far(u, a) and gr(u, k, 0) + far(u, a) <= rn(a, k) and rn(a, k) + far(u, a) <= gr(u, k, ngr(u, k)) for a in range(3) for k in range(3))
           and (1 + tht(u)) * sum(zn(a) * (1 / far(u, a)) for a in range(3)) <= flo(u) for u in range(2))
assert all((1 + tht(u)) * sum(zn(a) * (1 / max(cap(), sqrt(sum(max(0, max(xl(u, n, k) - rn(a, k), rn(a, k) - xh(u, n, k))) ** 2 for k in range(3))))) for a in range(3))
           <= flo(u) + (bu(u, n) if n < nbx(u) else 0) for u in range(2) for n in range(nba(u)))
assert all(0 < bu(u, n) and xl(u, n, k) < xh(u, n, k) and 2 * bu(u, n) / shr(u) * (xh(u, n, k) - xl(u, n, k)) ** 2 < pie ** 2 for u in range(2) for n in range(nbx(u)) for k in range(3))
assert all(xh(u, n, 0) <= xl(u, m, 0) or xh(u, m, 0) <= xl(u, n, 0) or xh(u, n, 1) <= xl(u, m, 1) or xh(u, m, 1) <= xl(u, n, 1) or xh(u, n, 2) <= xl(u, m, 2) or xh(u, m, 2) <= xl(u, n, 2)
           for u in range(2) for n in range(nbx(u)) for m in range(n))
def fph(v: Real, x: Real) -> Real:
    return erf(x / sqrt(2 * v)) / 2
def fps(v: Real, x: Real) -> Real:
    return x * fph(v, x) + v * (exp(-(x ** 2 / (2 * v))) / sqrt(2 * pie * v))
def chk(c: Nat) -> Nat:
    return c if c < 3 else 1
def chs(c: Nat) -> Real:
    return 0 if c < 3 else 1.5 if c == 3 else -1.5
nGr = dsz(13)
nBx = dsz(14)
@table(2, 5, nGr, nGr, nJ1)
def tps(u: Nat, c: Nat, a: Nat, b: Nat, j: Nat) -> Real:
    return fps(w1(j), gr(u, chk(c), a) - gr(u, chk(c), b) + chs(c))
@table(2, nB, 5, nGr, nJ1)
def tph(u: Nat, b: Nat, c: Nat, a: Nat, j: Nat) -> Real:
    return fph(w1(j) + gv(b), gr(u, chk(c), a) - gc(b, chk(c)) + chs(c))
@table(2, nB, 3, nGr)
def tp0(u: Nat, b: Nat, k: Nat, a: Nat) -> Real:
    return fph(gv(b), gr(u, k, a) - gc(b, k))
def ebb(u: Nat, n: Nat, m: Nat, j: Nat, c: Nat) -> Real:
    return (tps(u, c, bh(u, n, chk(c)), bl(u, m, chk(c)), j) - tps(u, c, bl(u, n, chk(c)), bl(u, m, chk(c)), j)
            - (tps(u, c, bh(u, n, chk(c)), bh(u, m, chk(c)), j) - tps(u, c, bl(u, n, chk(c)), bh(u, m, chk(c)), j)))
def ebg(u: Nat, n: Nat, b: Nat, j: Nat, c: Nat) -> Real:
    return tph(u, b, c, bh(u, n, chk(c)), j) - tph(u, b, c, bl(u, n, chk(c)), j)
def vol(u: Nat, n: Nat) -> Real:
    return (xh(u, n, 0) - xl(u, n, 0)) * ((xh(u, n, 1) - xl(u, n, 1)) * (xh(u, n, 2) - xl(u, n, 2)))
def gbb(u: Nat, n: Nat, m: Nat) -> Real:
    return d10(u) * (vol(u, n) if n == m else 0) + sum(ebb(u, n, m, j, 0) * ebb(u, n, m, j, 2) * (d1a(u, j) * ebb(u, n, m, j, 1) + d1b(u, j) * 0.5 * (ebb(u, n, m, j, 3) + ebb(u, n, m, j, 4))) for j in range(nJ1))
@table(2, nBx, nB)
def gbg(u: Nat, n: Nat, b: Nat) -> Real:
    return d10(u) * prod(tp0(u, b, k, bh(u, n, k)) - tp0(u, b, k, bl(u, n, k)) for k in range(3)) + sum(
        ebg(u, n, b, j, 0) * ebg(u, n, b, j, 2) * (d1a(u, j) * ebg(u, n, b, j, 1) + d1b(u, j) * 0.5 * (ebg(u, n, b, j, 3) + ebg(u, n, b, j, 4))) for j in range(nJ1))
@table(2, nB, nB)
def ggg(u: Nat, b: Nat, c: Nat) -> Real:
    x = gd(b, c, 0)
    y = gd(b, c, 1.5)
    z = gd(b, c, -1.5)
    v = gv(b) + gv(c)
    return d10(u) * gS(b, c) + sum(d1a(u, j) * fnd(w1(j) + v, x) + d1b(u, j) * ((fnd(w1(j) + v, y) + fnd(w1(j) + v, z)) / 2) for j in range(nJ1)) if c <= b else 0
def x1(u: Nat, j: Nat, m: Nat) -> Real: ...
@table(2, nY, nB)
def qb(u: Nat, j: Nat, b: Nat) -> Real:
    return sum(x1(u, j, m) * pb(u, m, b) for m in range(j + 1))
@table(2, nY, nB)
def qh(u: Nat, j: Nat, b: Nat) -> Real:
    return qb(u, j, b) * ggg(u, b, b) + 2 * sum(qb(u, j, c) * ggg(u, b, c) for c in range(b))
assert all(psd(nY, lambda i, j: (0.99998 if i == j else 0) - sum(qb(u, i, b) * qh(u, j, b) for b in range(nB))) for u in range(2))
@table(2, nBx, nY)
def ubq(u: Nat, n: Nat, j: Nat) -> Real:
    return sum(qb(u, j, b) * gbg(u, n, b) for b in range(nB))
# The second half of the boxes mirrors the first, which splits the matrix in two.
def nbh(u: Nat) -> Nat:
    return nbx(u) // 2
assert all(nbx(u) == nbh(u) + nbh(u) and all(bu(u, nbh(u) + n) == bu(u, n) and xl(u, nbh(u) + n, 0) == xl(u, n, 0) and xh(u, nbh(u) + n, 0) == xh(u, n, 0)
           and xl(u, nbh(u) + n, 1) == xl(u, n, 1) and xh(u, nbh(u) + n, 1) == xh(u, n, 1) and xl(u, nbh(u) + n, 2) == -xh(u, n, 2) and xh(u, nbh(u) + n, 2) == -xl(u, n, 2)
           for n in range(nbh(u))) for u in range(2))
@table(2, nBx // 2, nBx // 2, 2)
def gbt(u: Nat, n: Nat, m: Nat, s: Nat) -> Real:
    return gbb(u, n if s == 0 else nbh(u) + n, m) if m <= n and n < nbh(u) else 0
@table(2, 2, nBx // 2, nY)
def uin(u: Nat, t: Nat, n: Nat, j: Nat) -> Real:
    return ubq(u, n, j) + sgn(t) * ubq(u, nbh(u) + n, j) if ypar(u, j) == t else 0
def uof(u: Nat, t: Nat, n: Nat, j: Nat) -> Real:
    return ubq(u, n, j) + sgn(t) * ubq(u, nbh(u) + n, j) - uin(u, t, n, j)
def bxd(u: Nat, t: Nat, n: Nat) -> Real:
    return 2 * vol(u, n) / bu(u, n) - 100000 * (nbh(u) * sum(uof(u, t, n, j) ** 2 for j in range(nY)))
def bxm(u: Nat, t: Nat, n: Nat, m: Nat) -> Real:
    return (bxd(u, t, n) if n == m else 0) - 2 * (gbt(u, n, m, 0) + sgn(t) * gbt(u, n, m, 1)) + sum(uin(u, t, n, j) * uin(u, t, m, j) for j in range(nY))
assert all(psd(nbh(u), lambda n, m: 2 * bxm(u, t, n, m) if m < n else bxm(u, t, n, m) if m == n else 0) for u in range(2) for t in range(2))

# ---------- One electron, step 2: the Schur complement, with its residuals
def g2f(k: Nat, b: Nat, c: Nat, s: Real) -> Real:
    d = gd(b, c, s)
    v = gv(b) + gv(c)
    return d20() * fnk(k, v, d) + sum(d2a(j) * fnk(k, w2(j) + v, d) for j in range(nJ2))
def g2c(k: Nat, n: Nat, b: Nat, c: Nat) -> Real:
    return g2f(k, b, c, 0) if n == 0 else (g2f(k, b, c, 1.5) + g2f(k, b, c, -1.5)) / 2 if n == 1 else (g2f(k, b, c, 3) + 2 * g2f(k, b, c, 0) + g2f(k, b, c, -3)) / 4
def g2a(i: Nat, j: Nat) -> Real:
    return g2c(i % 3 % 2 + j % 3 % 2, i % 3 // 2 + j % 3 // 2, i // 3, j // 3)
@table(3 * nB, 3 * nB)
def gAA(i: Nat, j: Nat) -> Real:
    return g2a(i, j) if j <= i else 0
@table(nG, 3 * nB)
def gGA(b: Nat, j: Nat) -> Real:
    return g2a(3 * b, j) if b < nM or nB <= b else 0
def gnd(a: Nat, b: Nat, c: Nat) -> Real:
    return sum((fpc(b, c, k) - rn(a, k)) ** 2 for k in range(3))
@table(nB, nB)
def gV(b: Nat, c: Nat) -> Real:
    return sum(zn(a) * (gS(b, c) * fcv(fpv(b, c), gnd(a, b, c))) for a in range(3))
def gT(b: Nat, c: Nat) -> Real:
    return fnk(1, gv(b) + gv(c), gd(b, c, 0))
@table(2, nB, nB)
def gH(u: Nat, b: Nat, c: Nat) -> Real:
    return gT(b, c) - gV(b, c) - eps(u) * gS(b, c)
@table(2, 5, nB, nB)
def gQ(u: Nat, w: Nat, b: Nat, c: Nat) -> Real:
    return (gS(b, c) * fcr(fpv(b, c), gnd(w, b, c)) if w < 3 else
            gH(u, b, c) + lam(u) * ((fnd(gv(b) + gv(c), gd(b, c, 1.5)) + fnd(gv(b) + gv(c), gd(b, c, -1.5))) / 2) if w == 3 else gV(b, c)) if c <= b else 0
@table(2, nY, nG)
def sY(u: Nat, m: Nat, b: Nat) -> Real:
    return sum(ya(u, 3, m, c) * gS(b, c) for c in range(nB))
@table(2, nY, nY)
def bM(u: Nat, m: Nat, p: Nat) -> Real:
    return sum(pb(u, p, b) * sY(u, m, b) for b in range(nB))
assert all(psd(nY, lambda i, j: bM(u, i, j) - (0.5 if i == j else 0)) for u in range(2))
@table(2, nY, nF)
def oY(u: Nat, m: Nat, k: Nat) -> Real:
    return muu(u) * sum(oo(k, l) * bM(u, m, l) for l in range(nF))
@table(2, 5, nY, nB)
def yc(u: Nat, w: Nat, m: Nat, b: Nat) -> Real:
    return ya(u, w, m, b) if w < 4 else ya(u, 3, m, b) + sum(oY(u, m, k) * cb(k, b) for k in range(nF))
@table(2, 5, nY, nB)
def yh(u: Nat, w: Nat, m: Nat, b: Nat) -> Real:
    return yc(u, w, m, b) * gQ(u, w, b, b) + 2 * sum(yc(u, w, m, c) * gQ(u, w, b, c) for c in range(b))
def yq(u: Nat, w: Nat, i: Nat, j: Nat) -> Real:
    return sum(yc(u, w, i, b) * yh(u, w, j, b) for b in range(nB))
@table(2, nY, nB)
def yt(u: Nat, m: Nat, b: Nat) -> Real:
    return sum(zn(a) * yc(u, a, m, b) for a in range(3))
@table(2, nF, nB)
def hE(u: Nat, k: Nat, b: Nat) -> Real:
    return sum(cb(k, c) * gH(u, b, c) for c in range(nM))
@table(2, nY, nF)
def yE(u: Nat, m: Nat, k: Nat) -> Real:
    return sum(ya(u, 3, m, b) * hE(u, k, b) for b in range(nB)) + sum(yt(u, m, b) * sG(b, k) for b in range(nB)) / tht(u)
def kapd(u: Nat, m: Nat, p: Nat) -> Real: ...
@table(2, nY, 3 * nB)
def cf(u: Nat, m: Nat, i: Nat) -> Real:
    return (-eps(u) * yc(u, 4, m, i // 3) - yt(u, m, i // 3) - sum(kapd(u, m, p) * pb(u, p, i // 3) for p in range(nY)) if i % 3 == 0 else
            yc(u, 4, m, i // 3) if i % 3 == 1 else lam(u) * yc(u, 3, m, i // 3))
@table(2, nY, 3 * nB)
def cfh(u: Nat, m: Nat, i: Nat) -> Real:
    return cf(u, m, i) * gAA(i, i) + 2 * sum(cf(u, m, j) * gAA(i, j) for j in range(i))
@table(2, nG, nY)
def gX(u: Nat, b: Nat, m: Nat) -> Real:
    return sum(cf(u, m, j) * gGA(b, j) for j in range(3 * nB)) if b < nM or nB <= b else 0
@table(nG, nM)
def gGE(b: Nat, p: Nat) -> Real:
    return sum(cb(p, c) * gGA(b, 3 * c) for c in range(nM))
@table(nM, nM)
def gEE(p: Nat, q: Nat) -> Real:
    return sum(cb(p, b) * gGE(b, q) for b in range(nM))
@table(nC, nM)
def gLE(z: Nat, q: Nat) -> Real:
    return gGE(nB + z, q) - sum(cpi(z, p) * gEE(p, q) for p in range(nM))
@table(nC, nC)
def gLL(z: Nat, y: Nat) -> Real:
    return g2a(3 * (nB + z), 3 * (nB + y)) - sum(cpi(z, p) * gGE(nB + y, p) for p in range(nM)) - sum(cpi(y, p) * gLE(z, p) for p in range(nM)) if y <= z else 0
@table(2, nY, nM)
def xE(u: Nat, m: Nat, p: Nat) -> Real:
    return sum(cb(p, b) * (gX(u, b, m) - sY(u, m, b)) for b in range(nM))
def kkd(u: Nat, p: Nat, q: Nat) -> Real: ...
def kk(u: Nat, p: Nat, q: Nat) -> Real:
    return kkd(u, max(p, q), min(p, q))
@table(2, nY, nM)
def kB(u: Nat, m: Nat, p: Nat) -> Real:
    return sum(kk(u, p, q) * bM(u, m, q) for q in range(nM))
def glr(u: Nat, z: Nat, j: Nat) -> Real: ...
def gze(u: Nat, j: Nat) -> Real: ...
@table(2, nC, nC)
def gaml(u: Nat, z: Nat, y: Nat) -> Real:
    return (gze(u, 2) if z == y else 1) * (gze(u, 0) * gLL(z, y) + (gze(u, 1) * gS(nB + z, nB + z) if z == y else 0) + sum(glr(u, z, j) * glr(u, y, j) for j in range(dsz(15))) * sqrt(gS(nB + z, nB + z) * gS(nB + y, nB + y))) if y <= z else 0
def gam(u: Nat, z: Nat, y: Nat) -> Real:
    return gaml(u, max(z, y), min(z, y))
assert all(psd(ncz(m), lambda z, y: gam(u, zo(m, z), zo(m, y)) - (0.000000000001 if z == y else 0)) for u in range(2) for m in range(2))
def s2a(u: Nat, i: Nat, j: Nat) -> Real:
    return (yq(u, 3, i, j) - 1 / tht(u) * (yq(u, 4, i, j) + sum(zn(a) * yq(u, a, i, j) for a in range(3))) - sum(cf(u, i, b) * cfh(u, j, b) for b in range(3 * nB))
            + (2 * (sum(oY(u, j, k) * yE(u, i, k) for k in range(nF)) + sum(yt(u, i, b) * sY(u, j, b) for b in range(nB)) / tht(u)) - sum(bM(u, i, p) * kB(u, j, p) for p in range(nM))))
def s2b(u: Nat, z: Nat, m: Nat) -> Real:
    return 2 * (gX(u, nB + z, m) - sY(u, m, nB + z) - sum(cpi(z, p) * xE(u, m, p) for p in range(nM)))
def s2c(u: Nat, z: Nat, y: Nat) -> Real:
    return (gam(u, z, y) if z < nC0 and y < nC0 or nC0 <= z and nC0 <= y else 0) - gLL(max(z, y), min(z, y))
assert all(psd(nY + nC, lambda i, j: (s2a(u, i, j) if j < nY else 0) if i < nY else s2b(u, i - nY, j) if j < nY else s2c(u, i - nY, j - nY)) for u in range(2))

# ---------- Two electrons: integrals of r12 and 1/r12
def pm1(a: Nat) -> Nat: ...
def pm2(a: Nat) -> Nat: ...
def pix(b: Nat, c: Nat) -> Nat: ...
def pa(a: Nat) -> Nat: ...
def qa(a: Nat) -> Nat: ...
def wt(a: Nat) -> Real: ...
def six(p: Nat, q: Nat) -> Nat: ...
assert all(pm1(pix(b, c)) == max(b, c) and pm2(pix(b, c)) == min(b, c) for b in range(nM) for c in range(nM))
assert all(pa(a) <= qa(a) and qa(a) < nM and (pa(a) < nF or qa(a) < nI) and (7 <= a and a < nW or wt(a) == 0) for a in range(nW + 2))
assert all(not (p < nF or q < nF or p < nI and q < nI) or 7 <= six(p, q) and six(p, q) < nW and pa(six(p, q)) == min(p, q) and qa(six(p, q)) == max(p, q)
           and sum((wt(a) if p == pa(a) and q == qa(a) else 0) + (wt(a) if p == qa(a) and q == pa(a) else 0) for a in range(nW + 2)) == 1 for p in range(nM) for q in range(nM))
@table(nG, nM)
def tpv(b: Nat, c: Nat) -> Real:
    return fpv(b, c)
@table(nG, nM, 3)
def tpc(b: Nat, c: Nat, k: Nat) -> Real:
    return fpc(b, c, k)
def pd2(a: Nat, b: Nat, c: Nat, d: Nat) -> Real:
    return (tpc(a, b, 0) - tpc(c, d, 0)) ** 2 + (tpc(a, b, 1) - tpc(c, d, 1)) ** 2 + (tpc(a, b, 2) - tpc(c, d, 2)) ** 2
def eriR(a: Nat, b: Nat, c: Nat, d: Nat) -> Real:
    return gS(a, b) * gS(c, d) * fcr(tpv(a, b) + tpv(c, d), pd2(a, b, c, d))
def eriV(a: Nat, b: Nat, c: Nat, d: Nat) -> Real:
    return gS(a, b) * gS(c, d) * fcv(tpv(a, b) + tpv(c, d), pd2(a, b, c, d))
nPP = nM * (nM + 1) // 2
nPI = nIn * (nIn + 1) // 2
nPH = nPP // 2 + 1
@table(nPI, nPI)
def vq0(a: Nat, b: Nat) -> Real:
    return eriV(pm1(a), pm2(a), pm1(b), pm2(b)) if b <= a else 0
@table(nPI, nF, nIn)
def vq1(a: Nat, k: Nat, c: Nat) -> Real:
    return sum(co(k, b) * vq0(max(a, pix(b, c)), min(a, pix(b, c))) for b in range(nq(k)))
@table(nF, nI, nPI)
def vq2(k: Nat, l: Nat, a: Nat) -> Real:
    return sum(co(l, c) * vq1(a, k, c) for c in range(nq(l)))
@table(nF, nI, nI, nIn)
def vq3(k: Nat, l: Nat, r: Nat, c: Nat) -> Real:
    return sum(co(r, b) * vq2(k, l, pix(b, c)) for b in range(nq(r)))
def vq4(k: Nat, l: Nat, r: Nat, s: Nat) -> Real:
    return sum(co(s, c) * vq3(k, l, r, c) for c in range(nq(s)))
@table(nPH, 2 * nPH + 1)
def rfo(a: Nat, b: Nat) -> Real:
    return eriR(pm1(a), pm2(a), pm1(b), pm2(b)) if b <= a else eriR(pm1(2 * nPH - 1 - a), pm2(2 * nPH - 1 - a), pm1(2 * nPH - b), pm2(2 * nPH - b))
def rf1(a: Nat, b: Nat) -> Nat:
    return max(a, b) if max(a, b) < nPH or 2 * nPH <= max(a, b) else 2 * nPH - 1 - max(a, b)
def rf2(a: Nat, b: Nat) -> Nat:
    return min(a, b) if max(a, b) < nPH or 2 * nPH <= max(a, b) else 2 * nPH - min(a, b)
@table(nPP, nM, nI)
def rq1(a: Nat, c: Nat, k: Nat) -> Real:
    return sum(co(k, b) * rfo(rf1(a, pix(c, b)), rf2(a, pix(c, b))) for b in range(nq(k))) if k < nF or c < nIn else 0
@table(nPP, nW)
def rq2(a: Nat, w: Nat) -> Real:
    return sum(co(qa(w), c) * rq1(a, c, pa(w)) for c in range(nq(qa(w))))
@table(nW, nM, nM)
def rq3(w: Nat, c: Nat, r: Nat) -> Real:
    return sum(co(r, b) * rq2(pix(b, c), w) for b in range(nq(r))) if r < nI or qa(w) < nF else 0
def rq4(p: Nat, q: Nat, r: Nat, s: Nat) -> Real:
    return sum(co(s, c) * rq3(six(p, q), c, r) for c in range(nq(s)))

# The first seven pair functions are dense. They are the cross terms of a cubic square.
def xzd(m: Nat, p: Nat, q: Nat) -> Real: ...
def xZ(m: Nat, p: Nat, q: Nat) -> Real:
    return xzd(m, max(p, q), min(p, q)) if m < 2 else xzd(m, p, q)
def tl(u: Nat, a: Nat, p: Nat) -> Real: ...
def tvd(u: Nat, m: Nat, t: Nat, a: Nat, p: Nat) -> Real: ...
def trho(m: Nat) -> Real: ...
def tv(u: Nat, m: Nat, t: Nat, a: Nat, p: Nat) -> Real:
    return tvd(u, m, 0 if m < 2 else t, a, p)
@table(2, 7, nM, nM)
def dZ(u: Nat, m: Nat, p: Nat, q: Nat) -> Real:
    return sum(tl(u, a, p) * tv(u, m, 0, a, q) for a in range(nM)) + sum(tv(u, m, 1, a, p) * tl(u, a, q) for a in range(nM)) - xZ(m, p, q)
@table(7, nM, nM)
def xX(m: Nat, p: Nat, q: Nat) -> Real:
    return (xZ(m, p, q)
            - sum(cz(zo(m, z)) * cpi(zo(m, z), p) * cpi(zo(m, z), q) for z in range(ncz(m))))
@table(7, nM, nM)
def xH(m: Nat, p: Nat, c: Nat) -> Real:
    return sum(xX(m, p, q) * cb(q, c) for q in range(nM))
@table(7, nM, nM)
def xP(m: Nat, b: Nat, c: Nat) -> Real:
    return sum(cb(p, b) * xH(m, p, c) for p in range(nM))
@table(7, nM, nM)
def rCl(m: Nat, b: Nat, c: Nat) -> Real:
    return sum(cz(zo(m, z)) * eriR(nB + zo(m, z), b, nB + zo(m, z), c) for z in range(ncz(m))) if c <= b else 0
@table(nM, nM, 7)
def rP(b: Nat, c: Nat, m: Nat) -> Real:
    return sum(xP(m, x, y) * rfo(rf1(pix(b, x), pix(c, y)), rf2(pix(b, x), pix(c, y))) for x in range(nM) for y in range(nM)) + rCl(m, max(b, c), min(b, c))
@table(7, nM, nM)
def rH(m: Nat, b: Nat, q: Nat) -> Real:
    return sum(cb(q, c) * rP(b, c, m) for c in range(nM))
@table(7, nM, nM)
def rX(m: Nat, p: Nat, q: Nat) -> Real:
    return sum(cb(p, b) * rH(m, b, q) for b in range(nM))
def eriC(b: Nat, c: Nat) -> Real:
    return gS(b, c) * gS(b, c) * fcr(fpv(b, c) + fpv(b, c), 0)
@table(7, 7)
def rCW(a: Nat, b: Nat) -> Real:
    return sum(xP(b, x, y) * rCl(a, max(x, y), min(x, y)) for x in range(nM) for y in range(nM)) + sum(
        cz(zo(a, z)) * sum(cz(zo(b, y)) * eriC(nB + zo(a, z), nB + zo(b, y)) for y in range(ncz(b))) for z in range(ncz(a)))
def rXs(t: Nat, m: Nat, p: Nat, q: Nat) -> Real:
    return rX(m, p, q) + sgn(t) * rX(m, q, p)
@table(nW, nW, 2)
def rDX(a: Nat, b: Nat, x: Nat) -> Real:
    return (rq4(pa(a), pa(b), min(qa(a), qa(b)), max(qa(a), qa(b))) if x == 0 else
            rq4(pa(a), qa(b), pa(b), qa(a)) if pa(a) < nF or qa(b) < nI else rq4(qa(a), pa(b), pa(a), qa(b))) if a <= b else 0
def rSl(t: Nat, a: Nat, b: Nat) -> Real:
    return (sum(xX(b, p, q) * rXs(t, a, p, q) for p in range(nM) for q in range(nM)) + (1 + sgn(t)) * rCW(b, a) if b < 7 else
            rXs(t, a, pa(b), qa(b)) if a < 7 else rDX(a, b, 0) + sgn(t) * rDX(a, b, 1))
@table(2, nW, nW)
def rS(t: Nat, a: Nat, b: Nat) -> Real:
    return 2 * rSl(t, min(a, b), max(a, b))
def dec(a: Nat, b: Nat, c: Nat, d: Nat) -> Real:
    n = real(a // 2 + 128 * (b + 256 * (c + 256 * d)))
    return n if a % 2 == 0 else -n
def udd(p: Nat, t: Nat, k: Nat, a: Nat) -> Nat: ...
def uds(t: Nat, a: Nat) -> Real: ...
def udo(a: Nat) -> Nat: ...
@table(2, nW, nW)
def ud(t: Nat, k: Nat, a: Nat) -> Real:
    return uds(t, a) * dec(udd(0, t, k, udo(a)), udd(1, t, k, udo(a)), udd(2, t, k, udo(a)), udd(3, t, k, udo(a)))
@table(2, nW, nW)
def rU(t: Nat, k: Nat, b: Nat) -> Real:
    return sum(ud(t, k, a) * rS(t, b, a) for a in range(k + 1)) if b <= k else 0
def urm(t: Nat, k: Nat, l: Nat) -> Real:
    return (real(1) if k == l else 0) - sum(ud(t, l, b) * rU(t, k, b) for b in range(l + 1))
assert all(psd(nW, lambda k, l: 2 * urm(t, k, l) if l < k else urm(t, k, l) if l == k else 0) for t in range(2))
@table(2, nW, nW)
def uu(t: Nat, a: Nat, k: Nat) -> Real:
    return ud(t, k, a) if a < k + 1 else 0
@table(2, nW, nW)
def wWl(t: Nat, a: Nat, b: Nat) -> Real:
    return sum(uu(t, a, k) * uu(t, b, k) for k in range(nW)) if b <= a else 0
@table(2, nW, nW)
def wW(t: Nat, a: Nat, b: Nat) -> Real:
    return wWl(t, max(a, b), min(a, b))

# ---------- The commutator's action on the pair functions
@table(2, nW, nF, nM)
def cX(t: Nat, a: Nat, k: Nat, q: Nat) -> Real:
    return (sum((xX(a, p, q) + sgn(t) * xX(a, q, p)) * sE(k, p) for p in range(nM)) + (1 + sgn(t)) * sum(cz(zo(a, z)) * sG(nB + zo(a, z), k) * cpi(zo(a, z), q) for z in range(ncz(a))) if a < 7 else
            (sE(k, pa(a)) if q == qa(a) else 0) + (sgn(t) * sE(k, qa(a)) if q == pa(a) else 0))
@table(nC, nI)
def sL(z: Nat, r: Nat) -> Real:
    return sG(nB + z, r) - sum(cpi(z, p) * sE(p, r) for p in range(nM))
@table(2, nF, nI, nW)
def oV(t: Nat, k: Nat, r: Nat, a: Nat) -> Real:
    return sum(cX(t, a, k, q) * sE(q, r) for q in range(nM)) + (1 + sgn(t)) * sum(cz(zo(a, z)) * sG(nB + zo(a, z), k) * sL(zo(a, z), r) for z in range(ncz(a)))
@table(2, nF, nI, nW)
def oW(t: Nat, k: Nat, r: Nat, a: Nat) -> Real:
    return sum(wW(t, a, b) * oV(t, k, r, b) for b in range(nW))
@table(2, nF, nI, nF, nI)
def wI(t: Nat, k: Nat, r: Nat, l: Nat, s: Nat) -> Real:
    return sum(oV(t, k, r, a) * oW(t, l, s, a) for a in range(nW))
@table(2, nF, nI, nF, nI)
def dI(x: Nat, k: Nat, r: Nat, l: Nat, s: Nat) -> Real:
    return vq4(k, l, r, s) - (wI(0, k, r, l, s) + wI(1, k, r, l, s)) if x == 0 else vq4(k, s, r, l) - (wI(0, k, r, l, s) - wI(1, k, r, l, s))
@table(2, nF, nI, nF, nI)
def dO(x: Nat, p: Nat, r: Nat, q: Nat, s: Nat) -> Real:
    return sum(oo(k, p) * oo(l, q) * dI(x, k, r, l, s) for k in range(nF) for l in range(nF))
def tX(t: Nat, a: Nat, l: Nat, q: Nat) -> Real:
    return sum(oo(k, l) * cX(t, a, k, q) for k in range(nF)) if l < nF else 0
@table(2, nW + 2, nW)
def tT(t: Nat, b: Nat, a: Nat) -> Real:
    return wt(b) * (tX(t, a, pa(b), qa(b)) + sgn(t) * tX(t, a, qa(b), pa(b))) + (real(1) if b == nW + a else 0)
@table(2, nW, nW + 2)
def wT(t: Nat, a: Nat, b: Nat) -> Real:
    return sum(wW(t, a, c) * tT(t, b, c) for c in range(nW))
@table(nF, nF)
def tE(k: Nat, l: Nat) -> Real:
    return sum(cb(k, b) * sum(cb(l, c) * gT(b, c) for c in range(nM)) for b in range(nM))
def pen(u: Nat, p: Nat, q: Nat) -> Real:
    return 2 * (1 + 1 / etaa(u)) * muu(u) ** 2 * sum(oo(k, p) * oo(l, q) * (tE(k, l) / nuu(u) + nuu(u) / 2 * sE(k, l)) for k in range(nF) for l in range(nF))

# ---------- Five electrons: a sum of squares
def zgp(p: Nat, u: Nat, c: Nat, j: Nat, a: Nat) -> Nat: ...
def zgc(u: Nat, c: Nat, j: Nat, a: Nat) -> Real: ...
def zgo(c: Nat, a: Nat) -> Nat: ...
def zgd(u: Nat, c: Nat, j: Nat, a: Nat, b: Nat) -> Real:
    h = max(zgo(c, a), zgo(c, b))
    i = h * (h + 1) // 2 + min(zgo(c, a), zgo(c, b))
    return (zgc(u, c, j, a) * zgc(u, c, j, b) * dec(zgp(0, u, c, j, i), zgp(1, u, c, j, i), zgp(2, u, c, j, i), 0) if h < dsz(17) else 0) + (0.00000000001 if a == b else 0)
def znd(u: Nat, c: Nat, j: Nat, a: Nat, b: Nat) -> Real: ...
def zm(u: Nat, c: Nat, p: Nat, q: Nat) -> Real: ...
def ztr(u: Nat) -> Real: ...
def na(c: Nat) -> Nat:
    return nF if c == 0 else nI
def nb(c: Nat) -> Nat:
    return nM if c == 0 else nI
def zgs(u: Nat, c: Nat, j: Nat, a: Nat, b: Nat) -> Real:
    return zgd(u, c, j, max(a, b), min(a, b))
assert all(psd(na(c) * nb(c), lambda a, b: zgs(u, c, j, a, b)) for u in range(2) for c in range(2) for j in range(3))
assert all(psd(na(c), lambda a, b: znd(u, c, j, a, b)) for u in range(2) for c in range(2) for j in range(2))
def zg(u: Nat, c: Nat, j: Nat, p: Nat, q: Nat, r: Nat, s: Nat) -> Real:
    return zgs(u, c, j, p * nb(c) + q, r * nb(c) + s)
@table(2, 2, nI, nI)
def zN(u: Nat, c: Nat, p: Nat, r: Nat) -> Real:
    return znd(u, c, 0, p, r) + (pen(u, p, r) if c == 1 and p < nF and r < nF else 0)
@table(nM, nM)
def sN(q: Nat, s: Nat) -> Real:
    return (real(2) if q == s else 0) - sE(q, s)
def c0(u: Nat, c: Nat) -> Real:
    return sum(zg(u, c, 0, p, q, r, s) * zm(u, c, p, q) * zm(u, c, r, s) + zg(u, c, 2, p, q, r, s) * (4 * sE(p, r) * sE(q, s) - 2 * sE(p, s) * sE(q, r))
               - 2 * znd(u, c, 1, p, r) * sN(q, s) * sE(q, p) * sE(s, r) for p in range(na(c)) for q in range(nb(c)) for r in range(na(c)) for s in range(nb(c))
               ) + sum(12 * znd(u, c, 1, p, r) * sE(p, r) for p in range(na(c)) for r in range(na(c)))
def c1qs(u: Nat, c: Nat, q: Nat, s: Nat) -> Real:
    return sum((zg(u, c, 0, p, q, r, s) + 3 / 2 * zg(u, c, 1, p, q, r, s) - 2 * zg(u, c, 2, p, q, r, s) - 2 * znd(u, c, 1, p, r) * sN(q, s)) * sE(p, r) for p in range(na(c)) for r in range(na(c)))
def c1pr(u: Nat, c: Nat, p: Nat, r: Nat) -> Real:
    return sum(-2 * zg(u, c, 2, p, q, r, s) * sE(q, s) for q in range(nb(c)) for s in range(nb(c)))
def c1pq(u: Nat, c: Nat, p: Nat, q: Nat) -> Real:
    return sum((znd(u, c, 1, p, r) * sN(q, s) * sE(s, r) - zg(u, c, 0, p, q, r, s) * zm(u, c, r, s)) + (znd(u, c, 1, r, p) * sN(s, q) * sE(s, r) - zg(u, c, 0, r, s, p, q) * zm(u, c, r, s))
               + zg(u, c, 2, p, s, r, q) * sE(s, r) + zg(u, c, 2, r, q, p, s) * sE(r, s) for r in range(na(c)) for s in range(nb(c)))
def c1(u: Nat, c: Nat, p: Nat, q: Nat) -> Real:
    return ((c1qs(u, c, p, q) if p < nb(c) and q < nb(c) else 0) + (c1pr(u, c, p, q) if p < na(c) and q < na(c) else 0) + (c1pq(u, c, p, q) if p < na(c) and q < nb(c) else 0)
            + (4 * zN(u, c, p, q) - 6 * znd(u, c, 1, p, q) if p < na(c) and q < na(c) else 0))
def c2(u: Nat, c: Nat, p: Nat, q: Nat, r: Nat, s: Nat) -> Real:
    return ((zg(u, c, 0, r, p, q, s) - zg(u, c, 1, r, p, q, s) / 2 if p < nb(c) and q < na(c) and r < na(c) and s < nb(c) else 0)
            + (znd(u, c, 1, s, q) * sN(p, r) - zg(u, c, 1, s, p, q, r) if p < nb(c) and q < na(c) and r < nb(c) and s < na(c) else 0)
            + (zg(u, c, 2, p, q, r, s) - zN(u, c, p, r) * sN(q, s) if p < na(c) and q < nb(c) and r < na(c) and s < nb(c) else 0))
# Anticommutators of cubic operators, on a list of triples of orbitals.
def z3d(u: Nat, a: Nat, b: Nat) -> Real: ...
def tri(u: Nat, a: Nat, i: Nat) -> Nat: ...
nT = dsz(16)
def z3(u: Nat, a: Nat, b: Nat) -> Real:
    return z3d(u, max(a, b), min(a, b))
assert all(psd(nT, lambda a, b: z3(u, a, b)) and all(tri(u, a, 0) < nI and tri(u, a, 1) < nI and tri(u, a, 2) < nI for a in range(nT)) for u in range(2))
def s3(u: Nat, a: Nat, i: Nat, b: Nat, j: Nat) -> Real:
    return sE(tri(u, a, i), tri(u, b, j))
def hh3(u: Nat, a: Nat, i: Nat, j: Nat, x: Nat, k: Nat, y: Nat, l: Nat) -> Real:
    return sum(z3(u, a, b) * s3(u, a, i, b, j) if x == tri(u, b, k) and y == tri(u, b, l) else 0 for b in range(nT))
def used(u: Nat, p: Nat) -> Nat:
    return sum(1 if p == tri(u, a, 0) or p == tri(u, a, 1) or p == tri(u, a, 2) else 0 for a in range(nT))
@table(2, nI, nI, nI, nI)
def k3(u: Nat, p: Nat, q: Nat, r: Nat, s: Nat) -> Real:
    return sum((hh3(u, a, 2, 2, r, 0, s, 1) if p == tri(u, a, 0) and q == tri(u, a, 1) else 0) + 2 * (hh3(u, a, 0, 0, p, 2, r, 1) if q == tri(u, a, 1) and s == tri(u, a, 2) else 0)
               - (hh3(u, a, 1, 1, p, 2, s, 0) if q == tri(u, a, 0) and r == tri(u, a, 2) else 0) - (hh3(u, a, 1, 0, p, 2, r, 1) if q == tri(u, a, 0) and s == tri(u, a, 2) else 0)
               - (hh3(u, a, 0, 1, p, 2, r, 0) if q == tri(u, a, 1) and s == tri(u, a, 2) else 0) for a in range(nT)) if 0 < used(u, p) and 0 < used(u, q) and 0 < used(u, r) and 0 < used(u, s) else 0
def o3(u: Nat, p: Nat, q: Nat) -> Real:
    return sum(sum(z3(u, a, b) * (2 * s3(u, a, 0, b, 0) * s3(u, a, 1, b, 1) - s3(u, a, 1, b, 0) * s3(u, a, 0, b, 1)) if q == tri(u, b, 2) else 0 for b in range(nT)) if p == tri(u, a, 2) else 0 for a in range(nT))
def k4(u: Nat, p: Nat, q: Nat, r: Nat, s: Nat) -> Real:
    return (c2(u, 0, p, q, r, s) + c2(u, 1, p, q, r, s) + ((1 + etaa(u)) * muu(u) ** 2 * dO(0, p, q, r, s) if p < nF and q < nI and r < nF and s < nI else 0)
            + ((1 + etaa(u)) * muu(u) ** 2 * dO(1, p, q, s, r) if p < nF and q < nI and r < nI and s < nF else 0)
            + sum(((2 * dZ(u, m, r, s) if r < nF or s < nF or r < nI and s < nI else 0) if q == qa(m) else 0) if p == pa(m) else 0 for m in range(7))
            + (k3(u, p, q, r, s) if p < nI and q < nI and r < nI and s < nI else 0))
@table(2, 7, 2, nM, nM)
def tvS(u: Nat, m: Nat, t: Nat, a: Nat, p: Nat) -> Real:
    return sum(tv(u, m, t, a, q) * sE(p, q) for q in range(nM))
@table(2, 7, 2, 7, 2)
def tY(u: Nat, m: Nat, t: Nat, n: Nat, s: Nat) -> Real:
    return sum(tv(u, m, t, a, p) * tvS(u, n, s, a, p) for a in range(nM) for p in range(nM))
tCo = sum(exp(trho(m)) * (sE(pa(m), pa(m)) * sE(qa(m), qa(m))) for m in range(7) for t in range(2))
@table(2, nM, nM)
def tK(u: Nat, p: Nat, q: Nat) -> Real:
    return sum(tl(u, a, p) * tl(u, a, q) + 4 * tCo * sum(1 / exp(trho(m)) * sum(tv(u, m, t, a, p) * tv(u, m, t, a, q) for t in range(2)) for m in range(7)) for a in range(nM))
@table(nC, nM)
def yR(z: Nat, q: Nat) -> Real:
    return sum(sG(nB + z, k) * oo(k, q) for k in range(nF)) if q < nF else 0
def hJ(j: Nat) -> Real:
    return 1 / 2 if j == 0 else 0
@table(2, 2, nC, nM)
def yJ(u: Nat, j: Nat, z: Nat, q: Nat) -> Real:
    return hJ(j) * cpi(z, q) + muu(u) * yR(z, q)
@table(2, 2, nC, nM)
def vJ(u: Nat, j: Nat, z: Nat, p: Nat) -> Real:
    return 2 * hJ(j) * sG(nB + z, p) + sum(yJ(u, j, z, q) * sE(p, q) for q in range(nM))
def eJ(u: Nat, j: Nat, m: Nat) -> Real:
    return sum(gam(u, zo(m, z), zo(m, y)) * (cz(zo(m, z)) * cz(zo(m, y)) * (hJ(j) ** 2 * gS(nB + zo(m, z), nB + zo(m, y)) + sum(yJ(u, j, zo(m, z), p) * vJ(u, j, zo(m, y), p) for p in range(nM))))
               for z in range(ncz(m)) for y in range(ncz(m)))
def kx(u: Nat, m: Nat) -> Real: ...
def kr(u: Nat, m: Nat) -> Real: ...
assert all(0 < kx(u, m) and 0 <= kr(u, m) and show(4 * eJ(u, 0, m) / kx(u, m) + 4 * eJ(u, 1, m) * kr(u, m)) <= 1 for u in range(2) for m in range(2))
def xi(m: Nat) -> Nat:
    return six(pa(m), qa(m))
def kR(u: Nat, t: Nat, a: Nat, b: Nat) -> Real:
    return (sum((real(2) if b == m else 0) + sum(tY(u, m, 0, n, 0) + tY(u, m, 1, n, 1) + sgn(t) * (tY(u, m, 0, n, 1) + tY(u, m, 1, n, 0)) if b == xi(n) else 0 for n in range(7)) if a == xi(m) else 0 for m in range(7))
            + sum(((2 * muu(u) if b == nW + m else 0) + (kx(u, m) if b == xi(m) else 0) if a == xi(m) else 0) - ((kr(u, m) * muu(u) ** 2 if b == nW + m else 0) if a == nW + m else 0) for m in range(2)))
def pM(u: Nat, t: Nat, a: Nat, b: Nat) -> Real:
    return (((wW(t, a, b) / 2 if b < nW else 0) + muu(u) * wT(t, a, b) if a < nW else 0) - 1 / 4 * kR(u, t, a, b)
            - 1 / 4 * (wt(a) * wt(b) * (k4(u, pa(a), qa(a), pa(b), qa(b)) + k4(u, qa(a), pa(a), qa(b), pa(b)) + sgn(t) * (k4(u, qa(a), pa(a), pa(b), qa(b)) + k4(u, pa(a), qa(a), qa(b), pa(b)))))
            + (real(1) if t == 1 and a == b and (a < 2 or nW <= a or 7 <= a and pa(a) == qa(a)) else 0))
assert all(psd(nW + 2, lambda a, b: pM(u, t, a, b)) for u in range(2) for t in range(2))
assert all(0 <= ztr(u) and psd(nM, lambda p, q: kk(u, p, q) - tK(u, p, q) - c1(u, 0, p, q) - c1(u, 1, p, q) - o3(u, p, q) + ztr(u) * sN(p, q)) for u in range(2))
def zErr(u: Nat) -> Real:
    return sum(0 if r < nF or s < nF or r < nI and s < nI else abs(dZ(u, m, r, s)) * (2 * (sE(pa(m), pa(m)) * sE(qa(m), qa(m)) + sE(r, r) * sE(s, s))) for m in range(7) for r in range(nM) for s in range(nM))
def eLo(u: Nat) -> Real:
    return enn + 5 * eps(u) - c0(u, 0) - c0(u, 1) - 5 * ztr(u) - 2 * zErr(u)
assert 0 < lam(0) and bLo < show((eLo(0) - eUp()) / lam(0))
assert lam(1) < 0 and show((eLo(1) - eUp()) / lam(1)) < bHi
```

## Proof

Comments that start with `-->` or `/->` are Lean's own output: what is new in the first goal and its hypotheses before the next tactic, apart from very long entries. In them, … is a subterm that hasn't changed since that goal or hypothesis was last shown.

```lean
/-! ## Decaying functions, and the hydrogen and Hardy inequalities -/
section
open MeasureTheory Finset Filter Topology
noncomputable section

class Wt (X : Type) [MeasureSpace X] where
  w : X → ℝ
  pos : ∀ x, 0 < w x
  le : ∀ x, w x ≤ 1
  meas : Measurable w
  int : Integrable w

lemma int_rad (n : ℕ) (hn : n ≤ 2) : Integrable (fun x : Space => Real.exp (-‖x‖) / ‖x‖ ^ n) := by
  rw [integrable_fun_norm_addHaar volume (f := fun r => Real.exp (-r) / r ^ n)]
  refine (Real.GammaIntegral_convergent (s := (2 - n : ℕ) + 1) (by positivity)).congr_fun (fun x hx => ?_) measurableSet_Ioi
  have : x ≠ 0 := ne_of_gt hx
  simp only [add_sub_cancel_right, Real.rpow_natCast, finrank_euclideanSpace_fin, smul_eq_mul]
  rw [pow_sub₀ _ this hn]; ring

instance wtS : Wt Space := ⟨fun x => Real.exp (-‖x‖), fun _ => Real.exp_pos _, by simp, by fun_prop, by simpa using int_rad 0 (by simp)⟩
lemma wS (x : Space) : Wt.w x = Real.exp (-‖x‖) := rfl

section
variable {X Y : Type} [MeasureSpace X] [MeasureSpace Y] [Wt X] [Wt Y]
instance wtP : Wt (X × Y) := ⟨fun x => Wt.w x.1 * Wt.w x.2, fun _ => mul_pos (Wt.pos _) (Wt.pos _),
  fun _ => mul_le_one₀ (Wt.le _) (Wt.pos _).le (Wt.le _), (Wt.meas.comp measurable_fst).mul (Wt.meas.comp measurable_snd), Wt.int.mul_prod Wt.int⟩
instance wtN [SigmaFinite (volume : Measure X)] {n : ℕ} : Wt (Fin n → X) := ⟨fun x => ∏ i, Wt.w (x i), fun _ => prod_pos fun _ _ => Wt.pos _,
  fun _ => prod_le_one (fun _ _ => (Wt.pos _).le) fun _ _ => Wt.le _,
  Finset.measurable_prod _ fun i _ => Wt.meas.comp (measurable_pi_apply i), Integrable.fintype_prod fun _ => Wt.int⟩
lemma wP (x : X × Y) : Wt.w x = Wt.w x.1 * Wt.w x.2 := rfl
lemma wN [SigmaFinite (volume : Measure X)] {n : ℕ} (x : Fin n → X) : Wt.w x = ∏ i, Wt.w (x i) := rfl

def Bd (f : X → ℝ) : Prop := Measurable f ∧ ∃ C, 0 ≤ C ∧ ∀ x, |f x| ≤ C * Wt.w x
variable {f g : X → ℝ}
lemma Bd.int (h : Bd f) : Integrable f := by
  obtain ⟨m, C, _, h⟩ := h
  --> m : Measurable f;  C : ℝ;  left✝ : 0 ≤ C;  h : ∀ (x : X), |f x| ≤ C * Wt.w x
  exact (Wt.int.const_mul C).mono' m.aestronglyMeasurable (.of_forall h)
lemma Bd.bdd (h : Bd f) : ∃ C, ∀ x, |f x| ≤ C := by
  obtain ⟨m, C, c, h⟩ := h
  --> m : Measurable f;  C : ℝ;  c : 0 ≤ C;  h : ∀ (x : X), |f x| ≤ C * Wt.w x
  exact ⟨C, fun x => (h x).trans (mul_le_of_le_one_right c (Wt.le x))⟩
lemma Bd.zero : Bd (fun _ : X => 0) := ⟨measurable_const, 0, le_rfl, by simp⟩
lemma Bd.add (h : Bd f) (k : Bd g) : Bd fun x => f x + g x := …  -- left out, as it's much like another proof
lemma Bd.bmul (k : Bd g) (m : Measurable f) (h : ∃ C, ∀ x, |f x| ≤ C) : Bd fun x => f x * g x := …  -- left out, as it's much like another proof
lemma Bd.mul (h : Bd f) (k : Bd g) : Bd fun x => f x * g x := k.bmul h.1 h.bdd
lemma Bd.sq (h : Bd f) : Bd fun x => f x ^ 2 := by simpa only [pow_two] using h.mul h
lemma Bd.cmul (h : Bd f) (c : ℝ) : Bd fun x => c * f x := h.bmul measurable_const ⟨_, fun _ => le_rfl⟩
lemma Bd.mulc (h : Bd f) (c : ℝ) : Bd fun x => f x * c := by simpa only [mul_comm] using h.cmul c
lemma Bd.sub (h : Bd f) (k : Bd g) : Bd fun x => f x - g x := by simpa [sub_eq_add_neg] using h.add (k.cmul (-1))
lemma Bd.sum {ι} (s : Finset ι) {f : ι → X → ℝ} (h : ∀ i, Bd (f i)) : Bd fun x => ∑ i ∈ s, f i x := …  -- left out, as it's much like another proof
lemma Bd.comp (h : Bd f) {φ : Y → X} (m : Measurable φ) (k : ∀ y, Wt.w (φ y) ≤ Wt.w y) : Bd fun y => f (φ y) := by
  obtain ⟨n, C, c, h⟩ := h
  --> n : Measurable f;  C : ℝ;  c : 0 ≤ C;  h : ∀ (x : X), |f x| ≤ C * Wt.w x
  exact ⟨n.comp m, C, c, fun y => (h _).trans (mul_le_mul_of_nonneg_left (k y) c)⟩
lemma Bd.ten {g : Y → ℝ} (h : Bd f) (k : Bd g) : Bd fun x : X × Y => f x.1 * g x.2 := by
  obtain ⟨m, C, c, h⟩ := h; obtain ⟨n, D, d, k⟩ := k
  --> m : Measurable f;  C : ℝ;  c : 0 ≤ C;  h : ∀ (x : X), |f x| ≤ C * Wt.w x;  n : Measurable g;  D : ℝ
  --> d : 0 ≤ D;  k : ∀ (x : Y), |g x| ≤ D * Wt.w x
  refine ⟨by fun_prop, C * D, by positivity, fun x => ?_⟩
  --> x : X × Y  ⊢ |(fun x => f x.1 * g x.2) x| ≤ C * D * Wt.w x
  rw [abs_mul, wP, mul_mul_mul_comm]; /-> ⊢ |f x.1| * |g x.2| ≤ C * Wt.w x.1 * (D * Wt.w x.2) -/ exact mul_le_mul (h _) (k _) (abs_nonneg _) ((abs_nonneg _).trans (h _))
lemma Bd.swap {F : X × Y → ℝ} (h : Bd F) : Bd fun x : Y × X => F (x.2, x.1) :=
  h.comp (by fun_prop) fun y => by simp [wP, mul_comm]
lemma Bd.sl1 {F : X × Y → ℝ} (h : Bd F) (y : Y) : Bd fun x => F (x, y) :=
  h.comp (by fun_prop) fun x => mul_le_of_le_one_right (Wt.pos _).le (Wt.le _)
lemma Bd.sl2 {F : X × Y → ℝ} (h : Bd F) (x : X) : Bd fun y => F (x, y) := h.swap.sl1 x
lemma Bd.con [SFinite (volume : Measure X)] {F : X × Y → ℝ} (h : Bd F) (k : Bd g) : Bd fun y => ∫ x, g x * F (x, y) := by
  obtain ⟨D, hD⟩ := k.bdd
  --> D : ℝ;  hD : ∀ (x : X), |g x| ≤ D
  have h2 : Bd fun x : X × Y => g x.1 * F x := h.bmul (k.1.comp measurable_fst) ⟨D, fun x => hD x.1⟩
  obtain ⟨m, C, c, h⟩ := h2
  --> m : Measurable fun x => g x.1 * F x;  C : ℝ;  c : 0 ≤ C
  --> h : ∀ (x : X × Y), |(fun x => g x.1 * F x) x| ≤ C * Wt.w x
  refine ⟨m.stronglyMeasurable.integral_prod_left'.measurable, C * ∫ x : X, Wt.w x, mul_nonneg c (integral_nonneg fun _ => (Wt.pos _).le), fun y => ?_⟩
  --> y : Y  ⊢ |(fun y => ∫ (x : X), g x * F (x, y)) y| ≤ (C * ∫ (x : X), Wt.w x) * Wt.w y
  rw [mul_assoc, ← integral_mul_const, ← integral_const_mul]
  --> ⊢ |(fun y => ∫ (x : X), g x * F (x, y)) y| ≤ ∫ (a : X), C * (Wt.w a * Wt.w y)
  exact norm_integral_le_of_norm_le (f := fun x => g x * F (x, y)) ((Wt.int.mul_const _).const_mul _) (.of_forall fun x => h (x, y))

variable (X) in
def BDs : Submodule ℝ (X → ℝ) where
  carrier := {f | Bd f}
  add_mem' := Bd.add
  zero_mem' := Bd.zero
  smul_mem' c _ h := Bd.cmul h c
variable (X) in
def BD : Type := BDs X
instance : AddCommGroup (BD X) := inferInstanceAs (AddCommGroup (BDs X))
instance : Module ℝ (BD X) := inferInstanceAs (Module ℝ (BDs X))
@[coe] def BD.fn (f : BD X) : X → ℝ := f.1
instance : CoeFun (BD X) fun _ => X → ℝ := ⟨BD.fn⟩
def Bd.mk (h : Bd f) : BD X := ⟨f, h⟩
lemma BD.bd (f : BD X) : Bd f := f.2
@[ext] lemma BD.ext {f g : BD X} (h : ∀ x, f x = g x) : f = g := Subtype.ext (funext h)
@[simp] lemma Bd.mk_ap (h : Bd f) : h.mk.fn = f := rfl
@[simp] lemma BD.add_ap (f g : BD X) (x) : (f + g) x = f x + g x := rfl
@[simp] lemma BD.sub_ap (f g : BD X) (x) : (f - g) x = f x - g x := rfl
@[simp] lemma BD.neg_ap (f : BD X) (x) : (-f) x = - f x := rfl
@[simp] lemma BD.zero_ap (x) : (0 : BD X) x = 0 := rfl
@[simp] lemma BD.smul_ap (c : ℝ) (f : BD X) (x) : (c • f) x = c * f x := rfl
@[simp] lemma BD.sum_ap {ι} (s : Finset ι) (f : ι → BD X) (x) : (∑ i ∈ s, f i) x = ∑ i ∈ s, f i x :=
  map_sum (⟨⟨fun f : BD X => f x, rfl⟩, fun _ _ => rfl⟩ : BD X →+ ℝ) f s

def Ok (m : X → ℝ) : Prop := ∀ f g : X → ℝ, Bd f → Bd g → Integrable fun x => m x * (f x * g x)
lemma Ok.of {m : X → ℝ} (hm : Measurable m) (h : Integrable fun x => m x * (Wt.w x * Wt.w x)) : Ok m := by
  rintro f g ⟨m1, C, c, h1⟩ ⟨m2, D, d, h2⟩
  --> f g : X → ℝ;  m1 : Measurable f;  C : ℝ;  c : 0 ≤ C;  h1 : ∀ (x : X), |f x| ≤ C * Wt.w x
  --> m2 : Measurable g;  D : ℝ;  d : 0 ≤ D;  h2 : ∀ (x : X), |g x| ≤ D * Wt.w x
  --> ⊢ Integrable (fun x => m x * (f x * g x)) volume
  refine (h.norm.const_mul (C * D)).mono' (by fun_prop : Measurable _).aestronglyMeasurable (.of_forall fun x => ?_)
  --> x : X  ⊢ ‖m x * (f x * g x)‖ ≤ C * D * ‖m x * (Wt.w x * Wt.w x)‖
  have := Wt.pos x
  --> this : 0 < Wt.w x
  simp only [Real.norm_eq_abs, abs_mul, abs_of_pos this]
  --> ⊢ |m x| * (|f x| * |g x|) ≤ C * D * (|m x| * (Wt.w x * Wt.w x))
  calc _ ≤ |m x| * ((C * Wt.w x) * (D * Wt.w x)) := by gcongr; /-> ⊢ |f x| ≤ C * Wt.w x -/ exacts [h1 x, h2 x]
    _ = _ := by ring
lemma Ok.const (c : ℝ) : Ok fun _ : X => c := fun f g h k => ((h.mul k).cmul c).int
lemma Ok.add (h : Ok f) (k : Ok g) : Ok fun x => f x + g x := fun a b p q => by
  --> ⊢ Integrable (fun x => (fun x => f x + g x) x * (a x * b x)) volume
  simp only [add_mul]; /-> ⊢ Integrable (fun x => f x * (a x * b x) + g x * (a x * b x)) volume -/ exact (h a b p q).add (k a b p q)
lemma Ok.sub (h : Ok f) (k : Ok g) : Ok fun x => f x - g x := fun a b p q => by
  --> ⊢ Integrable (fun x => (fun x => f x - g x) x * (a x * b x)) volume
  simp only [sub_mul]; /-> ⊢ Integrable (fun x => f x * (a x * b x) - g x * (a x * b x)) volume -/ exact (h a b p q).sub (k a b p q)
lemma Ok.cmul (h : Ok f) (c : ℝ) : Ok fun x => c * f x := fun a b p q => by
  --> ⊢ Integrable (fun x => (fun x => c * f x) x * (a x * b x)) volume
  simp only [mul_assoc]; /-> ⊢ Integrable (fun x => c * (f x * (a x * b x))) volume -/ exact (h a b p q).const_mul c
lemma Ok.sum {ι} (s : Finset ι) {f : ι → X → ℝ} (h : ∀ i, Ok (f i)) : Ok fun x => ∑ i ∈ s, f i x := fun a b p q => by
  --> ⊢ Integrable (fun x => (fun x => ∑ i ∈ s, f i x) x * (a x * b x)) volume
  simp only [sum_mul]; /-> ⊢ Integrable (fun x => ∑ i ∈ s, f i x * (a x * b x)) volume -/ exact integrable_finset_sum _ fun i _ => h i a b p q

abbrev Bil (V : Type) [AddCommGroup V] [Module ℝ V] := V →ₗ[ℝ] V →ₗ[ℝ] ℝ
def Ok.form {m : X → ℝ} (h : Ok m) : Bil (BD X) := LinearMap.mk₂ ℝ (fun f g => ∫ x, m x * (f x * g x))
  (fun a b c => by simp only [BD.add_ap, add_mul, mul_add]; /-> ⊢ ∫ (x : X), m x * (↑a x * ↑c x) + m x * (↑b x * ↑c x) = (∫ (x : X), m x * (↑a x * ↑c x)) + ∫ (x : X), m x * (↑b x * ↑c x) -/ exact integral_add (h _ _ a.bd c.bd) (h _ _ b.bd c.bd))
  (fun c a b => by simp only [BD.smul_ap, smul_eq_mul, ← integral_const_mul]; congr 1; ext; /-> x✝ : X  ⊢ m x✝ * (c * ↑a x✝ * ↑b x✝) = c * (m x✝ * (↑a x✝ * ↑b x✝)) -/ ring)
  (fun a b c => by simp only [BD.add_ap, add_mul, mul_add]; /-> ⊢ ∫ (x : X), m x * (↑a x * ↑b x) + m x * (↑a x * ↑c x) = (∫ (x : X), m x * (↑a x * ↑b x)) + ∫ (x : X), m x * (↑a x * ↑c x) -/ exact integral_add (h _ _ a.bd b.bd) (h _ _ a.bd c.bd))
  (fun c a b => by simp only [BD.smul_ap, smul_eq_mul, ← integral_const_mul]; congr 1; ext; /-> x✝ : X  ⊢ m x✝ * (↑a x✝ * (c * ↑b x✝)) = c * (m x✝ * (↑a x✝ * ↑b x✝)) -/ ring)
lemma Ok.form_ap {m : X → ℝ} (h : Ok m) (f g : BD X) : h.form f g = ∫ x, m x * (f x * g x) := rfl
lemma Ok.comm {m : X → ℝ} (h : Ok m) (f g : BD X) : h.form f g = h.form g f := by simp only [Ok.form_ap, mul_comm]
@[irreducible] def ip : Bil (BD X) := (Ok.const 1).form
lemma ip_ap (f g : BD X) : ip f g = ∫ x, f x * g x := by simp [ip, Ok.form_ap]
lemma ip_comm (f g : BD X) : ip f g = ip g f := by simp only [ip_ap, mul_comm]
lemma ip_pos (f : BD X) : 0 ≤ ip f f := by rw [ip_ap]; /-> ⊢ 0 ≤ ∫ (x : X), ↑f x * ↑f x -/ exact integral_nonneg fun _ => mul_self_nonneg _

lemma bazley {r : X → ℝ} (hv : Ok fun x => 1 / r x) (hr : Ok r) (h0 : ∀ᵐ x, 0 < r x) (f u : BD X) :
    2 * ip u f ≤ hv.form f f + hr.form u u := by
  rw [ip_ap, Ok.form_ap, Ok.form_ap, ← integral_const_mul, ← integral_add (hv _ _ f.bd f.bd) (hr _ _ u.bd u.bd)]
  --> ⊢ ∫ (a : X), 2 * (↑u a * ↑f a) ≤ ∫ (a : X), (fun x => 1 / r x) a * (↑f a * ↑f a) + r a * (↑u a * ↑u a)
  refine integral_mono_ae ((u.bd.mul f.bd).cmul 2).int ((hv _ _ f.bd f.bd).add (hr _ _ u.bd u.bd)) (h0.mono fun x h => ?_)
  --> x : X;  h : 0 < r x
  --> ⊢ (fun a => 2 * (↑u a * ↑f a)) x ≤ (fun a => (fun x => 1 / r x) a * (↑f a * ↑f a) + r a * (↑u a * ↑u a)) x
  dsimp only; field_simp; /-> ⊢ 2 * ↑u x * ↑f x * r x ≤ ↑f x ^ 2 + ↑u x ^ 2 * r x ^ 2 -/ nlinarith [sq_nonneg (f x - r x * u x)]

lemma int_cou [SFinite (volume : Measure X)] {c : X → Space} (hc : Measurable c) :
    Ok fun x : Space × X => 1 / ‖x.1 - c x.2‖ := by
  have h1 : Integrable fun x : Space × X => Real.exp (-‖x.1 - c x.2‖) / ‖x.1 - c x.2‖ ^ 1 * Wt.w x.2 := by
    have := Wt.meas (X := X)
    --> this : Measurable Wt.w
    refine (integrable_prod_iff' (by fun_prop : Measurable _).aestronglyMeasurable).2 ⟨.of_forall fun y => ((int_rad 1 (by simp)).comp_sub_right (c y)).mul_const (Wt.w y), ?_⟩
    --> ⊢ Integrable (fun y => ∫ (x : Space), ‖Real.exp (-‖(x, y).1 - c (x, y).2‖) / ‖(x, y).1 - c (x, y).2‖ ^ 1 * Wt.w (x, y).2‖) volume
    simp only [norm_mul, integral_mul_const, integral_sub_right_eq_self (fun x : Space => ‖Real.exp (-‖x‖) / ‖x‖ ^ 1‖)]
    --> ⊢ Integrable (fun y => (∫ (x : Space), ‖Real.exp (-‖x‖) / ‖x‖ ^ 1‖ ∂volume) * ‖Wt.w y‖) volume
    exact Wt.int.norm.const_mul _
  have := Wt.meas (X := Space × X)
  --> this : Measurable Wt.w
  refine Ok.of (by fun_prop) (((h1.const_mul (Real.exp 1)).add Wt.int).mono' (by fun_prop : Measurable _).aestronglyMeasurable (.of_forall fun x => ?_))
  --> x : Space × X
  --> ⊢ ‖1 / ‖x.1 - c x.2‖ * (Wt.w x * Wt.w x)‖ ≤ ((fun x => Real.exp 1 * (Real.exp (-‖x.1 - c x.2‖) / ‖x.1 - c x.2‖ ^ 1 * Wt.w x.2)) + Wt.w) x
  have p := Wt.pos x; have p2 := Wt.pos x.2
  --> p : 0 < Wt.w x;  p2 : 0 < Wt.w x.2
  have q : Wt.w x * Wt.w x ≤ Wt.w x := mul_le_of_le_one_left p.le (Wt.le _)
  rw [Real.norm_of_nonneg (by positivity)]
  --> ⊢ 1 / ‖x.1 - c x.2‖ * (Wt.w x * Wt.w x) ≤ ((fun x => Real.exp 1 * (Real.exp (-‖x.1 - c x.2‖) / ‖x.1 - c x.2‖ ^ 1 * Wt.w x.2)) + Wt.w) x
  simp only [Pi.add_apply, pow_one]
  --> ⊢ … ≤ Real.exp 1 * (Real.exp (-‖x.1 - c x.2‖) / ‖x.1 - c x.2‖ * Wt.w x.2) + Wt.w x
  rcases le_total ‖x.1 - c x.2‖ 1 with h | h
  --> h : ‖x.1 - c x.2‖ ≤ 1
  · refine le_add_of_le_of_nonneg ?_ p.le
    --> ⊢ 1 / ‖x.1 - c x.2‖ * (Wt.w x * Wt.w x) ≤ Real.exp 1 * (Real.exp (-‖x.1 - c x.2‖) / ‖x.1 - c x.2‖ * Wt.w x.2)
    rw [← mul_assoc (Real.exp 1), mul_div_assoc', ← Real.exp_add]
    --> ⊢ 1 / ‖x.1 - c x.2‖ * (Wt.w x * Wt.w x) ≤ Real.exp (1 + -‖x.1 - c x.2‖) / ‖x.1 - c x.2‖ * Wt.w x.2
    gcongr
    --> ⊢ 1 ≤ Real.exp (1 + -‖x.1 - c x.2‖)
    · simpa using h
    --> ⊢ Wt.w x * Wt.w x ≤ Wt.w x.2
    · exact q.trans (mul_le_of_le_one_left p2.le (Wt.le _))
  --> h : 1 ≤ ‖x.1 - c x.2‖
  · exact le_add_of_nonneg_of_le (by positivity) ((mul_le_of_le_one_left (by positivity) (div_le_one_of_le₀ h (norm_nonneg _))).trans q)
end

lemma ok_cou (c : Space) : Ok fun x : Space => 1 / ‖x - c‖ := by
  have := Wt.meas (X := Space)
  --> this : Measurable Wt.w
  refine Ok.of (by fun_prop) ((((int_rad 1 (by simp)).comp_sub_right c).const_mul (Real.exp ‖c‖)).mono' (Measurable.aestronglyMeasurable (by fun_prop)) (.of_forall fun x => ?_))
  --> x : Space  ⊢ ‖1 / ‖x - c‖ * (Wt.w x * Wt.w x)‖ ≤ Real.exp ‖c‖ * (Real.exp (-‖x - c‖) / ‖x - c‖ ^ 1)
  have p := Wt.pos x
  --> p : 0 < Wt.w x
  rw [Real.norm_of_nonneg (by positivity), pow_one, mul_div_assoc', ← Real.exp_add, one_div_mul_eq_div]
  --> ⊢ Wt.w x * Wt.w x / ‖x - c‖ ≤ Real.exp (‖c‖ + -‖x - c‖) / ‖x - c‖
  gcongr
  --> ⊢ Wt.w x * Wt.w x ≤ Real.exp (‖c‖ + -‖x - c‖)
  exact (mul_le_of_le_one_left p.le (Wt.le _)).trans (Real.exp_le_exp.2 (by linarith [norm_sub_le x c]))

lemma w_poly (x : Space) : (1 + ‖x‖) ^ 2 * Wt.w x ≤ 2 := by
  rw [wS, Real.exp_neg, ← div_eq_mul_inv, div_le_iff₀ (Real.exp_pos _)]
  --> ⊢ (1 + ‖x‖) ^ 2 ≤ 2 * Real.exp ‖x‖
  nlinarith [Real.quadratic_le_exp_of_nonneg (norm_nonneg x)]
lemma Ok.ofb {X : Type} [MeasureSpace X] [Wt X] {m : X → ℝ} (hm : Measurable m) (C : ℝ) (h : ∀ x, |m x| * Wt.w x ≤ C) : Ok m := by
  refine Ok.of hm ?_
  --> ⊢ Integrable (fun x => m x * (Wt.w x * Wt.w x)) volume
  simp only [← mul_assoc]
  --> ⊢ Integrable (fun x => m x * Wt.w x * Wt.w x) volume
  exact Wt.int.bdd_mul (c := C) (hm.mul Wt.meas).aestronglyMeasurable (.of_forall fun x => by simpa [abs_of_pos (Wt.pos x)] using h x)
lemma ok_poly {m : Space → ℝ} (hm : Measurable m) (c : Space) (C : ℝ) (hC : 0 ≤ C) (h : ∀ x, |m x| ≤ C * (1 + ‖x - c‖) ^ 2) : Ok m := by
  refine Ok.ofb hm (C * (1 + ‖c‖) ^ 2 * 2) fun x => ?_
  --> x : Space  ⊢ |m x| * Wt.w x ≤ C * (1 + ‖c‖) ^ 2 * 2
  have := Wt.pos x
  --> this : 0 < Wt.w x
  have : 1 + ‖x - c‖ ≤ (1 + ‖c‖) * (1 + ‖x‖) := by nlinarith [norm_sub_le x c, mul_nonneg (norm_nonneg x) (norm_nonneg c)]
  calc _ ≤ C * ((1 + ‖c‖) * (1 + ‖x‖)) ^ 2 * Wt.w x := by gcongr; refine (h x).trans ?_; /-> ⊢ C * (1 + ‖x - c‖) ^ 2 ≤ C * ((1 + ‖c‖) * (1 + ‖x‖)) ^ 2 -/ gcongr
    _ = C * (1 + ‖c‖) ^ 2 * ((1 + ‖x‖) ^ 2 * Wt.w x) := by ring
    _ ≤ _ := by gcongr; /-> ⊢ (1 + ‖x‖) ^ 2 * Wt.w x ≤ 2 -/ exact w_poly x
lemma ok_r (c : Space) : Ok fun x : Space => ‖x - c‖ :=
  ok_poly (by fun_prop) c 1 (by simp) fun x => by rw [abs_norm]; /-> ⊢ ‖x - c‖ ≤ 1 * (1 + ‖x - c‖) ^ 2 -/ nlinarith [norm_nonneg (x - c)]
lemma ok_V : Ok fun x : Space × Space => 1 / ‖x.1 - x.2‖ := by
  have := int_cou (X := Space) (c := fun x => x) measurable_id
  --> this : Ok fun x => 1 / ‖x.1 - x.2‖
  exact this
lemma ok_R : Ok fun x : Space × Space => ‖x.1 - x.2‖ := by
  refine Ok.ofb (by fun_prop) (2 * 2) fun x => ?_
  --> x : Space × Space  ⊢ |‖x.1 - x.2‖| * Wt.w x ≤ 2 * 2
  have := Wt.pos x.1; have := Wt.pos x.2
  --> this✝ : 0 < Wt.w x.1;  this : 0 < Wt.w x.2
  refine le_trans ?_ (mul_le_mul (w_poly x.1) (w_poly x.2) (by positivity) (by simp))
  --> ⊢ |‖x.1 - x.2‖| * Wt.w x ≤ (1 + ‖x.1‖) ^ 2 * Wt.w x.1 * ((1 + ‖x.2‖) ^ 2 * Wt.w x.2)
  rw [mul_mul_mul_comm, wP, abs_norm]; gcongr
  --> ⊢ ‖x.1 - x.2‖ ≤ (1 + ‖x.1‖) ^ 2 * (1 + ‖x.2‖) ^ 2
  have : ‖x.1 - x.2‖ + 1 ≤ (1 + ‖x.1‖) * (1 + ‖x.2‖) := by nlinarith [norm_sub_le x.1 x.2, mul_nonneg (norm_nonneg x.1) (norm_nonneg x.2)]
  rw [← mul_pow]; /-> ⊢ ‖x.1 - x.2‖ ≤ ((1 + ‖x.1‖) * (1 + ‖x.2‖)) ^ 2 -/ nlinarith [norm_nonneg (x.1 - x.2)]

section
variable {E : Type} [NormedAddCommGroup E] [NormedSpace ℝ E] [MeasureSpace E] [Wt E] {f g : E → ℝ}
def dv (v : E) (f : E → ℝ) (x : E) : ℝ := fderiv ℝ f x v
structure Nice (f : E → ℝ) : Prop where
  sm : ContDiff ℝ (⊤ : ℕ∞) f
  bd : Bd f
  d : ∀ v, Bd (dv v f)
lemma Nice.df (h : Nice f) : Differentiable ℝ f := h.sm.differentiable (by simp)
lemma dv_add (h : Differentiable ℝ f) (k : Differentiable ℝ g) (v) : dv v (fun x => f x + g x) = fun x => dv v f x + dv v g x := by
  ext x; /-> x : E  ⊢ dv v (fun x => f x + g x) x = dv v f x + dv v g x -/ simp [dv, fderiv_fun_add (h x) (k x)]
lemma dv_mul (h : Differentiable ℝ f) (k : Differentiable ℝ g) (v) : dv v (fun x => f x * g x) = fun x => f x * dv v g x + g x * dv v f x := by
  ext x; /-> x : E  ⊢ dv v (fun x => f x * g x) x = f x * dv v g x + g x * dv v f x -/ simp [dv, fderiv_fun_mul (h x) (k x)]
lemma dv_cmul (h : Differentiable ℝ f) (c : ℝ) (v) : dv v (fun x => c * f x) = fun x => c * dv v f x := by
  ext x; /-> x : E  ⊢ dv v (fun x => c * f x) x = c * dv v f x -/ simp [dv, fderiv_const_mul (h x)]
lemma Nice.add (h : Nice f) (k : Nice g) : Nice fun x => f x + g x :=
  ⟨h.sm.add k.sm, h.bd.add k.bd, fun v => by rw [dv_add h.df k.df]; /-> ⊢ Bd fun x => dv v f x + dv v g x -/ exact (h.d v).add (k.d v)⟩
lemma Nice.cmul (h : Nice f) (c : ℝ) : Nice fun x => c * f x :=
  ⟨contDiff_const.mul h.sm, h.bd.cmul c, fun v => by rw [dv_cmul h.df]; /-> ⊢ Bd fun x => c * dv v f x -/ exact (h.d v).cmul c⟩
lemma Nice.zero : Nice fun _ : E => 0 := ⟨contDiff_const, .zero, fun v => by unfold dv; /-> ⊢ Bd fun x => (fderiv ℝ (fun x => 0) x) v -/ simpa using Bd.zero⟩
variable (E) in
def NIs : Submodule ℝ (E → ℝ) where
  carrier := {f | Nice f}
  add_mem' := Nice.add
  zero_mem' := Nice.zero
  smul_mem' c _ h := Nice.cmul h c
variable (E) in
def NI : Type := NIs E
instance : AddCommGroup (NI E) := inferInstanceAs (AddCommGroup (NIs E))
instance : Module ℝ (NI E) := inferInstanceAs (Module ℝ (NIs E))
def Nice.ni (h : Nice f) : NI E := ⟨f, h⟩
def io : NI E →ₗ[ℝ] BD E := ⟨⟨fun f => (Nice.bd f.2).mk, fun _ _ => rfl⟩, fun _ _ => rfl⟩
lemma NI.nice (f : NI E) : Nice (io f).fn := f.2
@[simp] lemma Nice.io_ni (h : Nice f) : (io h.ni).fn = f := rfl
def dd (v : E) : NI E →ₗ[ℝ] BD E := ⟨⟨fun f => (f.nice.d v).mk, fun f g => BD.ext (congrFun (dv_add f.nice.df g.nice.df v))⟩,
  fun c f => BD.ext (congrFun (dv_cmul f.nice.df c v))⟩
lemma dd_ap (v : E) (f : NI E) : (dd v f).fn = dv v (io f).fn := rfl
end

abbrev H1 := BD Space
abbrev H2 := BD (Space × Space)
def ax (k : Fin 3) : Space := EuclideanSpace.single k 1
def Tf : Bil (NI Space) := (1 / 2 : ℝ) • ∑ k, (ip (X := Space)).compl₁₂ (dd (ax k)) (dd (ax k))
lemma Tf_ap (f g) : Tf f g = 1 / 2 * ∑ k, ip (dd (ax k) f) (dd (ax k) g) := by simp [Tf]
lemma Tf_comm (f g) : Tf f g = Tf g f := by simp only [Tf_ap, ip_comm]
def Vf (c : Space) : Bil H1 := (ok_cou c).form
def Rf (c : Space) : Bil H1 := (ok_r c).form
lemma ae_ne (c : Space) : ∀ᵐ x : Space, 0 < ‖x - c‖ := by
  filter_upwards [(Set.countable_singleton c).ae_notMem volume] with x h
  simpa [sub_eq_zero] using h
lemma nsq (x : Space) : ‖x‖ ^ 2 = x 0 ^ 2 + x 1 ^ 2 + x 2 ^ 2 := by
  simp [EuclideanSpace.norm_sq_eq, Fin.sum_univ_three]

lemma field_ineq (f : NI Space) (c : Space) (φ φ' : ℝ → ℝ) (m1 : Measurable φ) (m2 : Measurable φ') (C : ℝ)
    (hd : ∀ s, 0 ≤ s → HasDerivAt φ (φ' s) s ∧ |φ s| ≤ C ∧ |φ' s| ≤ C) {m : Space → ℝ} (hm : Ok m)
    (h : ∀ x, m x ≤ 3 * φ (‖x - c‖ ^ 2) + (2 * φ' (‖x - c‖ ^ 2) - φ (‖x - c‖ ^ 2) ^ 2) * ‖x - c‖ ^ 2) :
    ∫ x, m x * (io f x * io f x) ≤ 2 * Tf f f := by
  have hC : 0 ≤ C := (abs_nonneg _).trans (hd 0 le_rfl).2.1
  have hf := f.nice
  --> hf : Nice ↑(io f)
  set F := (io f).fn with hF
  --> ⊢ ∫ (x : Space), m x * (F x * F x) ≤ 2 * (Tf f) f
  let X (k : Fin 3) (x : Space) := φ (‖x - c‖ ^ 2) * (x - c) k
  let Y (k : Fin 3) (x : Space) := φ (‖x - c‖ ^ 2) + 2 * φ' (‖x - c‖ ^ 2) * (x - c) k ^ 2
  have hX (k x) : DifferentiableAt ℝ (X k) x ∧ fderiv ℝ (X k) x (ax k) = Y k x := by
    have a := (hasFDerivAt_id (𝕜 := ℝ) x).sub_const c
    --> a : HasFDerivAt (fun x => id x - c) (ContinuousLinearMap.id ℝ Space) x
    have : HasFDerivAt (X k) _ x := ((hd _ (sq_nonneg ‖x - c‖)).1.comp_hasFDerivAt x a.norm_sq).mul ((EuclideanSpace.proj k : Space →L[ℝ] ℝ).hasFDerivAt.comp x a)
    --> this : HasFDerivAt (X k) ((φ ∘ fun x => ‖id x - c‖ ^ 2) x • EuclideanSpace.proj k ∘SL ContinuousLinearMap.id ℝ Space + (x - c).ofLp k • φ' (‖x - c‖ ^ 2) • 2 • (innerSL ℝ) (id x - c) ∘SL ContinuousLinearMap.id ℝ Space) x
    refine ⟨this.differentiableAt, ?_⟩
    --> ⊢ (fderiv ℝ (X k) x) (ax k) = Y k x
    rw [this.fderiv]; simp [Y, ax, EuclideanSpace.inner_single_right]; /-> ⊢ (x.ofLp k - c.ofLp k) * (φ' (‖x - c‖ ^ 2) * (2 * (x.ofLp k - c.ofLp k))) = 2 * φ' (‖x - c‖ ^ 2) * (x.ofLp k - c.ofLp k) ^ 2 -/ ring
  have co (k x) : |(x - c : Space) k| ≤ ‖x - c‖ := PiLp.norm_apply_le (x - c) k
  have oX (k) : Ok (X k) := ok_poly (by fun_prop) c C hC fun x => by
    --> k : Fin 3;  x : Space  ⊢ |X k x| ≤ C * (1 + ‖x - c‖) ^ 2
    simp only [X, abs_mul]; gcongr
    --> ⊢ |φ (‖x - c‖ ^ 2)| ≤ C
    · exact (hd _ (sq_nonneg _)).2.1
    --> ⊢ |(x - c).ofLp k| ≤ (1 + ‖x - c‖) ^ 2
    · nlinarith [co k x, norm_nonneg (x - c)]
  have oY (k) : Ok (Y k) := ok_poly (by fun_prop) c (2 * C) (by positivity) fun x => by
    --> k : Fin 3;  x : Space  ⊢ |Y k x| ≤ 2 * C * (1 + ‖x - c‖) ^ 2
    obtain ⟨_, a, b⟩ := hd _ (sq_nonneg ‖x - c‖)
    --> left✝ : HasDerivAt φ (φ' (‖x - c‖ ^ 2)) (‖x - c‖ ^ 2);  a : |φ (‖x - c‖ ^ 2)| ≤ C
    --> b : |φ' (‖x - c‖ ^ 2)| ≤ C
    have := co k x
    --> this : |(x - c).ofLp k| ≤ ‖x - c‖
    calc _ ≤ C + 2 * C * ‖x - c‖ ^ 2 := by refine (abs_add_le _ _).trans ?_; simp only [abs_mul, abs_pow, abs_two]; /-> ⊢ |φ (‖x - c‖ ^ 2)| + 2 * |φ' (‖x - c‖ ^ 2)| * |(x - c).ofLp k| ^ 2 ≤ C + 2 * C * ‖x - c‖ ^ 2 -/ gcongr
      _ ≤ _ := by nlinarith [mul_nonneg hC (norm_nonneg (x - c))]
  have i1 (k) := (oX k _ _ hf.bd (hf.d (ax k))).const_mul 2
  --> i1 : ∀ (k : Fin 3), Integrable (fun x => 2 * (X k x * (F x * dv (ax k) F x))) volume
  have i2 (k) := oY k _ _ hf.bd hf.bd
  --> i2 : ∀ (k : Fin 3), Integrable (fun x => Y k x * (F x * F x)) volume
  have i3 (k) := ((hf.d (ax k)).mul (hf.d (ax k))).int
  --> i3 : ∀ (k : Fin 3), Integrable (fun x => dv (ax k) F x * dv (ax k) F x) volume
  have z (k) : ∫ x, (2 * (X k x * (F x * dv (ax k) F x)) + Y k x * (F x * F x)) + dv (ax k) F x * dv (ax k) F x = ip (dd (ax k) f) (dd (ax k) f) := by
    have e (x) : X k x * fderiv ℝ (fun x => F x * F x) x (ax k) = 2 * (X k x * (F x * dv (ax k) F x)) := by
      rw [← dv, dv_mul hf.df hf.df]; /-> ⊢ X k x * (fun x => F x * dv (ax k) F x + F x * dv (ax k) F x) x = 2 * (X k x * (F x * dv (ax k) F x)) -/ ring
    have := integral_mul_fderiv_eq_neg_fderiv_mul_of_integrable (μ := volume) (f := X k) (g := fun x => F x * F x) (v := ax k)
      (by simpa only [(hX _ _).2] using i2 k) (by simpa only [e] using i1 k) (oX k _ _ hf.bd hf.bd) (fun x _ => (hX k x).1) (fun x _ => (hf.df x).mul (hf.df x))
    --> this : ∫ (x : Space), X k x * (fderiv ℝ (fun x => F x * F x) x) (ax k) = -∫ (x : Space), (fderiv ℝ (X k) x) (ax k) * (F x * F x)
    simp only [e, (hX _ _).2] at this
    --> this : ∫ (x : Space), 2 * (X k x * (F x * dv (ax k) F x)) = -∫ (x : Space), Y k x * (F x * F x)
    rw [integral_add ((i1 k).fun_add (i2 k)) (i3 k), integral_add (i1 k) (i2 k), this]; /-> ⊢ ((-∫ (x : Space), Y k x * (F x * F x)) + ∫ (a : Space), Y k a * (F a * F a)) + ∫ (a : Space), dv (ax k) F a * dv (ax k) F a = … -/ simp [ip_ap, dd_ap, F]
  have i4 (k) := ((i1 k).fun_add (i2 k)).fun_add (i3 k)
  --> i4 : ∀ (k : Fin 3), Integrable (fun i => 2 * (X k i * (F i * dv (ax k) F i)) + Y k i * (F i * F i) + dv (ax k) F i * dv (ax k) F i) volume
  rw [Tf_ap, ← mul_assoc]; simp only [← z]; rw [← integral_finset_sum _ fun k _ => i4 k]; norm_num only [one_mul]
  --> ⊢ ∫ (x : Space), m x * (F x * F x) ≤ ∫ (a : Space), ∑ i, (2 * (X i a * (F a * dv (ax i) F a)) + Y i a * (F a * F a) + dv (ax i) F a * dv (ax i) F a)
  refine integral_mono (hm _ _ hf.bd hf.bd) (integrable_finset_sum _ fun k _ => i4 k) fun x => ?_
  --> x : Space
  --> ⊢ m x * (F x * F x) ≤ ∑ i, (2 * (X i x * (F x * dv (ax i) F x)) + Y i x * (F x * F x) + dv (ax i) F x * dv (ax i) F x)
  refine (mul_le_mul_of_nonneg_right (h x) (mul_self_nonneg _)).trans ?_
  --> ⊢ (3 * φ (‖x - c‖ ^ 2) + (2 * φ' (‖x - c‖ ^ 2) - φ (‖x - c‖ ^ 2) ^ 2) * ‖x - c‖ ^ 2) * (F x * F x) ≤ …
  have := sum_nonneg fun k (_ : k ∈ univ) => sq_nonneg (X k x * F x + dv (ax k) F x)
  --> this : 0 ≤ ∑ i, (X i x * F x + dv (ax i) F x) ^ 2
  simp only [Fin.sum_univ_three, X, Y] at this ⊢
  --> this : 0 ≤ (φ (‖x - c‖ ^ 2) * (x - c).ofLp 0 * F x + dv (ax 0) F x) ^ 2 + (φ (‖x - c‖ ^ 2) * (x - c).ofLp 1 * F x + dv (ax 1) F x) ^ 2 + (φ (‖x - c‖ ^ 2) * (x - c).ofLp 2 * F x + dv (ax 2) F x) ^ 2
  --> ⊢ (long)
  generalize φ (‖x - c‖ ^ 2) = a at *; generalize φ' (‖x - c‖ ^ 2) = b at *
  --> a : ℝ
  --> this : 0 ≤ (a * (x - c).ofLp 0 * F x + dv (ax 0) F x) ^ 2 + (a * (x - c).ofLp 1 * F x + dv (ax 1) F x) ^ 2 + (a * (x - c).ofLp 2 * F x + dv (ax 2) F x) ^ 2
  --> b : ℝ  ⊢ (long)
  rw [nsq]; linarith

lemma ok_bdd {X : Type} [MeasureSpace X] [Wt X] {m : X → ℝ} (hm : Measurable m) (C : ℝ) (h : ∀ x, |m x| ≤ C) : Ok m :=
  fun f g a b => ((a.mul b).bmul hm ⟨C, h⟩).int
lemma ok_reg (c : Space) {δ : ℝ} (h : 0 < δ) : Ok fun x : Space => 1 / √(‖x - c‖ ^ 2 + δ) :=
  ok_bdd (by fun_prop) (1 / √δ) fun x => by rw [abs_of_nonneg (by positivity)]; gcongr; /-> ⊢ δ ≤ ‖x - c‖ ^ 2 + δ -/ simp
lemma reg_lim (f : H1) (c : Space) (B : ℝ) (h : ∀ δ > 0, ∫ x, 1 / √(‖x - c‖ ^ 2 + δ) * (f x * f x) ≤ B) : Vf c f f ≤ B := by
  refine le_of_tendsto' (x := atTop) ?_ fun n : ℕ => h (1 / (n + 1)) (by positivity)
  --> ⊢ Tendsto (fun n => ∫ (x : Space), 1 / √(‖x - c‖ ^ 2 + 1 / (↑n + 1)) * (↑f x * ↑f x)) atTop (𝓝 (((Vf c) f) f))
  refine tendsto_integral_of_dominated_convergence _ (fun n => (ok_reg c (by positivity) _ _ f.bd f.bd).1) (ok_cou c _ _ f.bd f.bd) (fun n => (ae_ne c).mono fun x h => ?_) ((ae_ne c).mono fun x h => ?_)
  --> n : ℕ;  x : Space;  h : 0 < ‖x - c‖
  --> ⊢ ‖1 / √(‖x - c‖ ^ 2 + 1 / (↑n + 1)) * (↑f x * ↑f x)‖ ≤ (fun x => 1 / ‖x - c‖) x * (↑f x * ↑f x)
  · have := mul_self_nonneg (f x)
    --> this : 0 ≤ ↑f x * ↑f x
    rw [Real.norm_of_nonneg (by positivity)]; dsimp only; gcongr
    --> ⊢ ‖x - c‖ ≤ √(‖x - c‖ ^ 2 + 1 / (↑n + 1))
    exact Real.le_sqrt_of_sq_le (le_add_of_nonneg_right (by positivity))
  --> x : Space;  h : 0 < ‖x - c‖
  --> ⊢ Tendsto (fun n => …) atTop (𝓝 ((fun x => 1 / ‖x - c‖) x * (↑f x * ↑f x)))
  · refine (tendsto_const_nhds.div ?_ h.ne').mul_const _
    --> ⊢ Tendsto (fun n => √(‖x - c‖ ^ 2 + 1 / (↑n + 1))) atTop (𝓝 ‖x - c‖)
    have := ((tendsto_one_div_add_atTop_nhds_zero_nat (𝕜 := ℝ)).const_add (‖x - c‖ ^ 2)).sqrt
    --> this : Tendsto (fun x_1 => √(‖x - c‖ ^ 2 + 1 / (↑x_1 + 1))) atTop (𝓝 √(‖x - c‖ ^ 2 + 0))
    rwa [add_zero, Real.sqrt_sq h.le] at this

lemma hydrogen (f : NI Space) (c : Space) {a : ℝ} (ha : 0 < a) : Vf c (io f) (io f) ≤ Tf f f / a + a / 2 * ip (io f) (io f) := by
  refine reg_lim _ _ _ fun δ hδ => ?_
  --> δ : ℝ;  hδ : δ > 0
  --> ⊢ ∫ (x : Space), 1 / √(‖x - c‖ ^ 2 + δ) * (↑(io f) x * ↑(io f) x) ≤ (Tf f) f / a + a / 2 * (ip (io f)) (io f)
  have := field_ineq f c (fun s => a / √(s + δ)) (fun s => -(a / (2 * √(s + δ) ^ 3))) (by fun_prop) (by fun_prop) (max (a / √δ) (a / (2 * √δ ^ 3)))
    (fun s hs => ⟨by
      --> s : ℝ;  hs : 0 ≤ s  ⊢ HasDerivAt (fun s => a / √(s + δ)) (-(a / (2 * √(s + δ) ^ 3))) s
      have p : 0 < √(s + δ) := by positivity
      refine ((hasDerivAt_const s a).fun_div (((hasDerivAt_id' s).add_const δ).sqrt (by positivity)) p.ne').congr_deriv ?_
      --> ⊢ (0 * √(s + δ) - a * (1 / (2 * √(s + δ)))) / √(s + δ) ^ 2 = -(a / (2 * √(s + δ) ^ 3))
      field_simp; ring, le_max_of_le_left (by rw [abs_of_nonneg (by positivity)]; gcongr; /-> s : ℝ;  hs : 0 ≤ s  ⊢ δ ≤ s + δ -/ linarith),
      le_max_of_le_right (by rw [abs_neg, abs_of_nonneg (by positivity)]; gcongr; linarith)⟩)
    (((ok_reg c hδ).cmul (2 * a)).sub (.const (a ^ 2))) (fun x => by
      --> x : Space
      --> ⊢ 2 * a * (1 / √(‖x - c‖ ^ 2 + δ)) - a ^ 2 ≤ 3 * (a / √(‖x - c‖ ^ 2 + δ)) + (2 * -(a / (2 * √(‖x - c‖ ^ 2 + δ) ^ 3)) - (a / √(‖x - c‖ ^ 2 + δ)) ^ 2) * ‖x - c‖ ^ 2
      have p : 0 < √(‖x - c‖ ^ 2 + δ) := by positivity
      have q : ‖x - c‖ ^ 2 ≤ √(‖x - c‖ ^ 2 + δ) ^ 2 := by rw [Real.sq_sqrt (by positivity)]; /-> ⊢ ‖x - c‖ ^ 2 ≤ ‖x - c‖ ^ 2 + δ -/ linarith
      generalize √(‖x - c‖ ^ 2 + δ) = r at *
      --> r : ℝ;  p : 0 < r;  q : ‖x - c‖ ^ 2 ≤ r ^ 2
      --> ⊢ 2 * a * (1 / r) - a ^ 2 ≤ 3 * (a / r) + (2 * -(a / (2 * r ^ 3)) - (a / r) ^ 2) * ‖x - c‖ ^ 2
      field_simp; /-> ⊢ r ^ 2 * (2 - a * r) ≤ r ^ 2 * 3 + (-1 - a * r) * ‖x - c‖ ^ 2 -/ nlinarith [mul_le_mul_of_nonneg_left q (mul_pos ha p).le])
  --> this : ∫ (x : Space), (2 * a * (1 / √(‖x - c‖ ^ 2 + δ)) - a ^ 2) * (↑(io f) x * ↑(io f) x) ≤ 2 * (Tf f) f
  simp only [sub_mul, mul_assoc (2 * a)] at this
  --> this : ∫ (x : Space), 2 * a * (1 / √(‖x - c‖ ^ 2 + δ) * (↑(io f) x * ↑(io f) x)) - a ^ 2 * (↑(io f) x * ↑(io f) x) ≤ 2 * (Tf f) f
  rw [integral_sub ((ok_reg c hδ _ _ (io f).bd (io f).bd).const_mul _) (Ok.const _ _ _ (io f).bd (io f).bd), integral_const_mul, integral_const_mul, ← ip_ap] at this
  --> this : (2 * a * ∫ (a : Space), (fun x => 1 / √(‖x - c‖ ^ 2 + δ)) a * (↑(io f) a * ↑(io f) a)) - a ^ 2 * (ip (io f)) (io f) ≤ 2 * (Tf f) f
  rw [← sub_le_iff_le_add, le_div_iff₀ ha]; /-> ⊢ ((∫ (x : Space), …) - a / 2 * (ip (io f)) (io f)) * a ≤ (Tf f) f -/ linarith

lemma ok_cap (c : Space) {a : ℝ} (h : 0 < a) : Ok fun x : Space => 1 / max a ‖x - c‖ :=
  ok_bdd (by fun_prop) (1 / a) fun x => by rw [abs_of_nonneg (by positivity)]; gcongr; /-> ⊢ a ≤ max a ‖x - c‖ -/ simp
lemma hardy (f : NI Space) (c : Space) {a : ℝ} (ha : 0 < a) : Vf c (io f) (io f) ≤ 2 * a * Tf f f + (ok_cap c ha).form (io f) (io f) := by
  refine reg_lim _ _ _ fun δ hδ => ?_
  --> δ : ℝ;  hδ : δ > 0
  --> ⊢ ∫ (x : Space), 1 / √(‖x - c‖ ^ 2 + δ) * (↑(io f) x * ↑(io f) x) ≤ 2 * a * (Tf f) f + (⋯.form (io f)) (io f)
  have := field_ineq f c (fun s => (1 / 2) / (s + δ)) (fun s => -((1 / 2) / (s + δ) ^ 2)) (by fun_prop) (by fun_prop) (max ((1 / 2) / δ) ((1 / 2) / δ ^ 2))
    (fun s hs => ⟨by
      --> s : ℝ;  hs : 0 ≤ s  ⊢ HasDerivAt (fun s => 1 / 2 / (s + δ)) (-(1 / 2 / (s + δ) ^ 2)) s
      refine ((hasDerivAt_const s (1 / 2 : ℝ)).fun_div ((hasDerivAt_id' s).add_const δ) (by positivity)).congr_deriv ?_
      --> ⊢ (0 * (s + δ) - 1 / 2 * 1) / (s + δ) ^ 2 = -(1 / 2 / (s + δ) ^ 2)
      ring, le_max_of_le_left (by rw [abs_of_nonneg (by positivity)]; gcongr; linarith),
      le_max_of_le_right (by rw [abs_neg, abs_of_nonneg (by positivity)]; gcongr; linarith)⟩)
    (((ok_reg c hδ).sub (ok_cap c ha)).cmul a⁻¹) (fun x => by
      --> x : Space
      --> ⊢ a⁻¹ * (1 / √(‖x - c‖ ^ 2 + δ) - 1 / max a ‖x - c‖) ≤ 3 * (1 / 2 / (‖x - c‖ ^ 2 + δ)) + (2 * -(1 / 2 / (‖x - c‖ ^ 2 + δ) ^ 2) - (1 / 2 / (‖x - c‖ ^ 2 + δ)) ^ 2) * ‖x - c‖ ^ 2
      have p : 0 < √(‖x - c‖ ^ 2 + δ) := by positivity
      have q : √(‖x - c‖ ^ 2 + δ) ^ 2 = _ := Real.sq_sqrt (by positivity)
      --> q : √(‖x - c‖ ^ 2 + δ) ^ 2 = ‖x - c‖ ^ 2 + δ
      generalize √(‖x - c‖ ^ 2 + δ) = r at *
      --> r : ℝ;  p : 0 < r;  q : r ^ 2 = ‖x - c‖ ^ 2 + δ  ⊢ a⁻¹ * (1 / r - 1 / max a ‖x - c‖) ≤ …
      have l : ‖x - c‖ ≤ r := by nlinarith
      rw [← q]
      --> ⊢ a⁻¹ * (1 / r - 1 / max a ‖x - c‖) ≤ 3 * (1 / 2 / r ^ 2) + (2 * -(1 / 2 / (r ^ 2) ^ 2) - (1 / 2 / r ^ 2) ^ 2) * ‖x - c‖ ^ 2
      calc _ ≤ a⁻¹ * (1 / r - 1 / max a r) := by gcongr
        _ ≤ 1 / (4 * r ^ 2) := by
          rcases max_choice a r with h | h <;> rw [h]
          --> h : max a r = a  ⊢ a⁻¹ * (1 / r - 1 / a) ≤ 1 / (4 * r ^ 2)
          · field_simp; /-> ⊢ r * (a - r) * 4 ≤ a ^ 2 -/ nlinarith [sq_nonneg (a - 2 * r)]
          --> h : max a r = r  ⊢ a⁻¹ * (1 / r - 1 / r) ≤ 1 / (4 * r ^ 2)
          · rw [sub_self, mul_zero]; /-> ⊢ 0 ≤ 1 / (4 * r ^ 2) -/ positivity
        _ ≤ _ := by field_simp; /-> ⊢ r ^ 2 * 2 ^ 2 ≤ 4 * (r ^ 2 * 3 * 2 + (-2 ^ 2 - 1) * ‖x - c‖ ^ 2) -/ nlinarith)
  --> this : ∫ (x : Space), a⁻¹ * (1 / √(‖x - c‖ ^ 2 + δ) - 1 / max a ‖x - c‖) * (↑(io f) x * ↑(io f) x) ≤ 2 * (Tf f) f
  simp only [sub_mul, mul_assoc a⁻¹] at this
  --> this : ∫ (x : Space), a⁻¹ * (1 / √(‖x - c‖ ^ 2 + δ) * (↑(io f) x * ↑(io f) x) - 1 / max a ‖x - c‖ * (↑(io f) x * ↑(io f) x)) ≤ 2 * (Tf f) f
  rw [integral_const_mul, integral_sub (ok_reg c hδ _ _ (io f).bd (io f).bd) (ok_cap c ha _ _ (io f).bd (io f).bd), inv_mul_le_iff₀ ha] at this
  --> this : (∫ (a : Space), (fun x => 1 / √(‖x - c‖ ^ 2 + δ)) a * (↑(io f) a * ↑(io f) a)) - ∫ (a_1 : Space), (fun x => 1 / max a ‖x - c‖) a_1 * (↑(io f) a_1 * ↑(io f) a_1) ≤ a * (2 * (Tf f) f)
  rw [Ok.form_ap]; /-> ⊢ … ≤ 2 * a * (Tf f) f + ∫ (x : Space), 1 / max a ‖x - c‖ * (↑(io f) x * ↑(io f) x) -/ linarith
end
end

/-! ## The energy form and the variational principle -/
section
open MeasureTheory Finset Filter Topology
noncomputable section

section
variable {X Y Z : Type} [MeasureSpace X] [MeasureSpace Y] [MeasureSpace Z]
def HasI (f : X → ℝ) (v : ℝ) : Prop := Integrable f ∧ ∫ x, f x = v
variable {f g : X → ℝ} {a b : ℝ}
lemma HasI.add (h : HasI f a) (k : HasI g b) : HasI (fun x => f x + g x) (a + b) := ⟨h.1.add k.1, by rw [integral_add h.1 k.1, h.2, k.2]⟩
lemma HasI.sub (h : HasI f a) (k : HasI g b) : HasI (fun x => f x - g x) (a - b) := ⟨h.1.sub k.1, by rw [integral_sub h.1 k.1, h.2, k.2]⟩
lemma HasI.cmul (h : HasI f a) (c : ℝ) : HasI (fun x => c * f x) (c * a) := ⟨h.1.const_mul c, by rw [integral_const_mul, h.2]⟩
lemma HasI.sum {ι} (s : Finset ι) {f : ι → X → ℝ} {a : ι → ℝ} (h : ∀ i, HasI (f i) (a i)) : HasI (fun x => ∑ i ∈ s, f i x) (∑ i ∈ s, a i) := …  -- left out, as it's much like another proof
lemma HasI.congr (h : HasI f a) (k : ∀ x, f x = g x) : HasI g a := funext k ▸ h
lemma HasI.le (h : HasI f a) (k : HasI g b) (l : ∀ x, f x ≤ g x) : a ≤ b := h.2 ▸ k.2 ▸ integral_mono h.1 k.1 l
variable [SigmaFinite (volume : Measure X)] [SigmaFinite (volume : Measure Y)]
lemma fub {φ : X × Y → Z} (h : MeasurePreserving φ) {F : Z → ℝ} (k : Integrable F) : HasI (fun y => ∫ x, F (φ (x, y))) (∫ z, F z) := by
  have i := h.integrable_comp_of_integrable k
  --> i : Integrable (F ∘ φ) volume
  refine ⟨i.integral_prod_right, (integral_prod_symm _ i).symm.trans ?_⟩
  --> ⊢ ∫ (z : X × Y), (F ∘ φ) z ∂volume.prod volume = ∫ (z : Z), F z
  rw [← h.map_eq, integral_map h.aemeasurable (by rw [h.map_eq]; exact k.1)]; /-> ⊢ ∫ (z : X × Y), (F ∘ φ) z ∂volume.prod volume = ∫ (x : X × Y), F (φ x) ∂volume -/ rfl
lemma mp_ins {n : ℕ} (i : Fin (n + 1)) : MeasurePreserving fun p : X × (Fin n → X) => (i.insertNth p.1 p.2 : Fin (n + 1) → X) :=
  (volume_preserving_piFinSuccAbove (fun _ => X) i).symm
lemma mp_cons {n : ℕ} : MeasurePreserving fun p : X × (Fin n → X) => (Fin.cons p.1 p.2 : Fin (n + 1) → X) := by
  simpa using mp_ins (X := X) (0 : Fin (n + 1))
lemma mp_perm {n : ℕ} (π : Equiv.Perm (Fin n)) : MeasurePreserving fun x : Fin n → X => x ∘ π :=
  volume_preserving_arrowCongr' π.symm (MeasurableEquiv.refl X) (.id _)
variable [Wt X] [Wt Y]
lemma w_cons {n : ℕ} (y : X) (r : Fin n → X) : Wt.w (Fin.cons y r : Fin (n + 1) → X) = Wt.w (y, r) := by simp [wN, wP, Fin.prod_univ_succ]
lemma w_perm {n : ℕ} (π : Equiv.Perm (Fin n)) (x : Fin n → X) : Wt.w (x ∘ π) = Wt.w x := Equiv.prod_comp π fun i => Wt.w (x i)
def ten : BD X →ₗ[ℝ] BD Y →ₗ[ℝ] BD (X × Y) := LinearMap.mk₂ ℝ (fun f g => (f.bd.ten g.bd).mk)
  (by intros; ext; simp; ring) (by intros; ext; simp; ring) (by intros; ext; simp; ring) (by intros; ext; simp; /-> m✝ : BD X;  n✝ : BD Y;  x✝ : X × Y  ⊢ ↑m✝ x✝.1 * (c✝ * ↑n✝ x✝.2) = c✝ * (↑m✝ x✝.1 * ↑n✝ x✝.2) -/ ring)
@[simp] lemma ten_ap (f : BD X) (g : BD Y) (x) : ten f g x = f x.1 * g x.2 := rfl
def con : BD X →ₗ[ℝ] BD (X × Y) →ₗ[ℝ] BD Y := LinearMap.mk₂ ℝ (fun g F => (F.bd.con g.bd).mk)
  (fun f g F => by ext y; /-> y : Y  ⊢ ↑⋯.mk y = ↑(⋯.mk + ⋯.mk) y -/ simpa only [ip_ap] using! ip.map_add₂ f g (F.bd.sl1 y).mk)
  (fun c g F => by ext y; /-> y : Y  ⊢ ↑⋯.mk y = ↑(c • ⋯.mk) y -/ simpa only [ip_ap] using! ip.map_smul₂ c g (F.bd.sl1 y).mk)
  (fun g F G => by ext y; simpa only [ip_ap] using! (ip g).map_add (F.bd.sl1 y).mk (G.bd.sl1 y).mk)
  (fun c g F => by ext y; simpa only [ip_ap] using! (ip g).map_smul c (F.bd.sl1 y).mk)
lemma con_ap (g : BD X) (F : BD (X × Y)) (y) : con g F y = ∫ x, g x * F (x, y) := rfl
lemma ip_ten (f f' : BD X) (g g' : BD Y) : ip (ten f g) (ten f' g') = ip f f' * ip g g' := by
  simp only [ip_ap, ten_ap]; rw [← integral_prod_mul]; congr 1; ext; /-> x✝ : X × Y  ⊢ ↑f x✝.1 * ↑g x✝.2 * (↑f' x✝.1 * ↑g' x✝.2) = ↑f x✝.1 * ↑f' x✝.1 * (↑g x✝.2 * ↑g' x✝.2) -/ ring
lemma ip_con (f : BD X) (g : BD Y) (F : BD (X × Y)) : ip g (con f F) = ip (ten f g) F := by
  rw [ip_ap, ip_ap, ← (fub (.id _) ((ten f g).bd.mul F.bd).int).2]
  --> ⊢ ∫ (x : Y), ↑g x * ↑((con f) F) x = ∫ (x : Y), (fun y => ∫ (x : X), ↑((ten f) g) (id (x, y)) * ↑F (id (x, y))) x
  simp only [con_ap, ← integral_const_mul]; congr 1; ext; congr 1; ext; simp; /-> x✝¹ : Y;  x✝ : X  ⊢ ↑g x✝¹ * (↑f x✝ * ↑F (x✝, x✝¹)) = ↑f x✝ * ↑g x✝¹ * ↑F (x✝, x✝¹) -/ ring
lemma ip_cs (f g : BD X) : ip f g ^ 2 ≤ ip f f * ip g g := by
  have := discrim_le_zero (a := ip f f) (b := 2 * ip f g) (c := ip g g) fun t => by
    --> t : ℝ  ⊢ 0 ≤ (ip f) f * (t * t) + 2 * (ip f) g * t + (ip g) g
    have := ip_pos (t • f + g); simp [ip_comm g f] at this; /-> this : 0 ≤ t * (t * (ip f) f + (ip f) g) + (t * (ip f) g + (ip g) g) -/ linarith
  --> this : discrim ((ip f) f) (2 * (ip f) g) ((ip g) g) ≤ 0
  unfold discrim at this; /-> this : (2 * (ip f) g) ^ 2 - 4 * (ip f) f * (ip g) g ≤ 0 -/ linarith
lemma ip_two (f g : BD X) : ip (f + g) (f + g) ≤ 2 * ip f f + 2 * ip g g := by
  have := ip_pos (f - g); simp only [map_sub, map_add, LinearMap.sub_apply, LinearMap.add_apply] at this ⊢; /-> this : 0 ≤ (ip f) f - (ip g) f - ((ip f) g - (ip g) g)  ⊢ (ip f) f + (ip g) f + ((ip f) g + (ip g) g) ≤ 2 * (ip f) f + 2 * (ip g) g -/ linarith
end
def sw : H2 →ₗ[ℝ] H2 := ⟨⟨fun F => F.bd.swap.mk, fun _ _ => rfl⟩, fun _ _ => rfl⟩
@[simp] lemma sw_ap (F : H2) (x) : sw F x = F (x.2, x.1) := rfl
@[simp] lemma sw_sw (F : H2) : sw (sw F) = F := rfl
@[simp] lemma sw_ten (f g : H1) : sw (ten f g) = ten g f := by ext; /-> x✝ : Space × Space  ⊢ ↑(sw ((ten f) g)) x✝ = ↑((ten g) f) x✝ -/ simp [mul_comm]
attribute [irreducible] ten con sw
def V2 : Bil H2 := ok_V.form
def R2 : Bil H2 := ok_R.form

abbrev Cf := Fin 5 → Space
abbrev Pm := Equiv.Perm (Fin 5)
def emb (π : Pm) (p : Space × (Fin 4 → Space)) : Cf := (Fin.cons p.1 p.2 : Cf) ∘ π
lemma emb_mp (π : Pm) : MeasurePreserving (emb π) := (mp_perm π).comp mp_cons
lemma emb_w (π : Pm) (p) : Wt.w (emb π p) = Wt.w p := by rw [emb, w_perm, w_cons]
@[simp] lemma emb_at (π : Pm) (p) : emb π p (π.symm 0) = p.1 := by simp [emb]
@[simp] lemma emb_up (π : Pm) (p y) : Function.update (emb π p) (π.symm 0) y = emb π (y, p.2) := by
  rw [emb, ← Function.update_comp_equiv, Fin.update_cons_zero]; /-> ⊢ Fin.cons y p.2 ∘ ⇑π = emb π (y, p.2) -/ rfl
lemma ex_pm (i : Fin 5) : ∃ π : Pm, π.symm 0 = i := ⟨Equiv.swap 0 i, by simp⟩
def slb (π : Pm) (f : BD Cf) (r : Fin 4 → Space) : H1 := ((f.bd.comp (emb_mp π).measurable fun p => (emb_w π p).le).sl1 r).mk
@[simp] lemma slb_ap (π f r y) : slb π f r y = f (emb π (y, r)) := rfl
lemma emb_eq (π : Pm) (r) : (fun y => emb π (y, r)) = Function.update (emb π (0, r)) (π.symm 0) := by funext y; /-> y : Space  ⊢ emb π (y, r) = Function.update (emb π (0, r)) ((Equiv.symm π) 0) y -/ simp
lemma sl_dv (π : Pm) (f : NI Cf) (r v) : dv v (slb π (io f) r).fn = (slb π (dd (Pi.single (π.symm 0) v) f) r).fn := by
  ext y
  --> y : Space  ⊢ dv v (↑(slb π (io f) r)) y = ↑(slb π ((dd (Pi.single ((Equiv.symm π) 0) v)) f) r) y
  have a := hasFDerivAt_update (𝕜 := ℝ) (emb π (0, r)) (i := π.symm 0) y
  --> a : HasFDerivAt (Function.update (emb π (0, r)) ((Equiv.symm π) 0)) (ContinuousLinearMap.pi (Pi.single ((Equiv.symm π) 0) (ContinuousLinearMap.id ℝ Space))) y
  rw [← emb_eq] at a
  --> a : HasFDerivAt (fun y => emb π (y, r)) … y
  have b : HasFDerivAt (slb π (io f) r).fn _ y := (f.nice.df _).hasFDerivAt.comp y a
  --> b : HasFDerivAt (↑(slb π (io f) r)) (fderiv ℝ (↑(io f)) (emb π (y, r)) ∘SL ContinuousLinearMap.pi (Pi.single ((Equiv.symm π) 0) (ContinuousLinearMap.id ℝ Space))) y
  simp only [dv, b.fderiv, slb_ap, dd_ap, ContinuousLinearMap.comp_apply]
  --> ⊢ (fderiv ℝ (↑(io f)) (emb π (y, r))) ((ContinuousLinearMap.pi (Pi.single ((Equiv.symm π) 0) (ContinuousLinearMap.id ℝ Space))) v) = (fderiv ℝ (↑(io f)) (emb π (y, r))) (Pi.single ((Equiv.symm π) 0) v)
  congr 1; funext j; by_cases h : j = π.symm 0
  --> j : Fin 5;  h : j = (Equiv.symm π) 0  ⊢ … v j = Pi.single ((Equiv.symm π) 0) v j
  · subst h; /-> ⊢ … v ((Equiv.symm π) 0) = Pi.single ((Equiv.symm π) 0) v ((Equiv.symm π) 0) -/ simp
  --> j : Fin 5;  h : ¬j = (Equiv.symm π) 0  ⊢ … v j = Pi.single ((Equiv.symm π) 0) v j
  · simp [h]
def sln (π : Pm) (f : NI Cf) (r : Fin 4 → Space) : NI Space := Nice.ni (f := (slb π (io f) r).fn)
  ⟨f.nice.sm.comp (f := fun y => emb π (y, r)) (by rw [emb_eq]; exact contDiff_update _ _ _), BD.bd _, fun v => by rw [sl_dv]; /-> ⊢ Bd ↑(slb π ((dd (Pi.single ((Equiv.symm π) 0) v)) f) r) -/ exact BD.bd _⟩
@[simp] lemma io_sln (π f r) : io (sln π f r) = slb π (io f) r := rfl
@[simp] lemma dd_sln (π f r v) : dd v (sln π f r) = slb π (dd (Pi.single (π.symm 0) v) f) r := BD.ext (congrFun (sl_dv π f r v))
lemma I_ip (π : Pm) (f g : BD Cf) : HasI (fun r => ip (slb π f r) (slb π g r)) (ip f g) := by
  simp only [ip_ap, slb_ap]; /-> ⊢ HasI (fun r => ∫ (x : Space), ↑f (emb π (x, r)) * ↑g (emb π (x, r))) (∫ (x : Cf), ↑f x * ↑g x) -/ exact fub (emb_mp π) (f.bd.mul g.bd).int
def Ind {T : Type} (i : Fin 5) (c : Cf → T) : Prop := ∀ x y, c (Function.update x i y) = c x
lemma Ind.emb {T : Type} {π : Pm} {c : Cf → T} (h : Ind (π.symm 0) c) : ∃ d : (Fin 4 → Space) → T, ∀ p, c (emb π p) = d p.2 :=
  ⟨fun r => c (_root_.emb π (0, r)), fun p => by rw [← h _ 0, emb_up]⟩
lemma ok_cf (i : Fin 5) {c : Cf → Space} (m : Measurable c) (h : Ind i c) : Ok fun x : Cf => 1 / ‖x i - c x‖ := by
  intro f g hf hg
  --> f g : Cf → ℝ;  hf : Bd f;  hg : Bd g
  --> ⊢ Integrable (fun x => (fun x => 1 / ‖x i - c x‖) x * (f x * g x)) volume
  obtain ⟨π, rfl⟩ := ex_pm i
  --> π : Pm;  h : Ind ((Equiv.symm π) 0) c
  --> ⊢ Integrable (fun x => (fun x => 1 / ‖x ((Equiv.symm π) 0) - c x‖) x * (f x * g x)) volume
  obtain ⟨d, hd⟩ := h.emb
  --> d : (Fin 4 → Space) → Space;  hd : ∀ (p : Space × (Fin 4 → Space)), c (emb π p) = d p.2
  have me := (emb_mp π).measurable
  --> me : Measurable (emb π)
  have md : Measurable d := by rw [show d = fun r => c (emb π (0, r)) by simp [hd]]; /-> ⊢ Measurable fun r => c (emb π (0, r)) -/ fun_prop
  have := hf.1; have := hg.1
  --> this✝ : Measurable f;  this : Measurable g
  refine ((emb_mp π).integrable_comp (Measurable.aestronglyMeasurable (by fun_prop))).1 ?_
  --> ⊢ Integrable ((fun x => (fun x => 1 / ‖x ((Equiv.symm π) 0) - c x‖) x * (f x * g x)) ∘ emb π) volume
  simp only [Function.comp_def, hd, emb_at]
  --> ⊢ Integrable (fun x => 1 / ‖x.1 - d x.2‖ * (f (emb π x) * g (emb π x))) volume
  exact int_cou md _ _ (hf.comp me fun p => (emb_w π p).le) (hg.comp me fun p => (emb_w π p).le)
def Tk (i : Fin 5) (f g : NI Cf) : ℝ := 1 / 2 * ∑ k, ip (dd (Pi.single i (ax k)) f) (dd (Pi.single i (ax k)) g)
lemma I_T (π : Pm) (f g : NI Cf) : HasI (fun r => Tf (sln π f r) (sln π g r)) (Tk (π.symm 0) f g) := by
  simp only [Tf_ap, dd_sln]; /-> ⊢ HasI (fun r => 1 / 2 * ∑ x, (ip (slb π ((dd (Pi.single ((Equiv.symm π) 0) (ax x))) f) r)) (slb π ((dd (Pi.single ((Equiv.symm π) 0) (ax x))) g) r)) (Tk ((Equiv.symm π) 0) f g) -/ exact (HasI.sum _ fun k => I_ip π _ _).cmul _
lemma cf_hyd (i : Fin 5) {c : Cf → Space} (m : Measurable c) (h : Ind i c) (f : NI Cf) :
    ∫ x, 1 / ‖x i - c x‖ * (io f x * io f x) ≤ 1 / 12 * Tk i f f + 6 * ip (io f) (io f) := by
  obtain ⟨π, rfl⟩ := ex_pm i
  --> π : Pm;  h : Ind ((Equiv.symm π) 0) c
  --> ⊢ ∫ (x : Cf), 1 / ‖x ((Equiv.symm π) 0) - c x‖ * (↑(io f) x * ↑(io f) x) ≤ 1 / 12 * Tk ((Equiv.symm π) 0) f f + 6 * (ip (io f)) (io f)
  obtain ⟨d, hd⟩ := h.emb
  --> d : (Fin 4 → Space) → Space;  hd : ∀ (p : Space × (Fin 4 → Space)), c (emb π p) = d p.2
  refine (fub (emb_mp π) (ok_cf _ m h _ _ (io f).bd (io f).bd)).le (((I_T π f f).cmul _).add ((I_ip π _ _).cmul _)) fun r => ?_
  --> r : Fin 4 → Space
  --> ⊢ ∫ (x : Space), (fun x => 1 / ‖x ((Equiv.symm π) 0) - c x‖) (emb π (x, r)) * (↑(io f) (emb π (x, r)) * ↑(io f) (emb π (x, r))) ≤ 1 / 12 * (Tf (sln π f r)) (sln π f r) + 6 * (ip (slb π (io f) r)) (slb π (io f) r)
  have := hydrogen (sln π f r) (d r) (a := 12) (by simp)
  --> this : ((Vf (d r)) (io (sln π f r))) (io (sln π f r)) ≤ (Tf (sln π f r)) (sln π f r) / 12 + 12 / 2 * (ip (io (sln π f r))) (io (sln π f r))
  simp only [hd, emb_at, io_sln, Vf, Ok.form_ap, slb_ap] at this ⊢; /-> this : ∫ (x : Space), 1 / ‖x - d r‖ * (↑(io f) (emb π (x, r)) * ↑(io f) (emb π (x, r))) ≤ (Tf (sln π f r)) (sln π f r) / 12 + 12 / 2 * (ip (slb π (io f) r)) (slb π (io f) r)  ⊢ ∫ (x : Space), 1 / ‖x - d r‖ * … ≤ … -/ linarith
lemma ok_ne (i : Fin 5) (c : Space) : Ok fun x : Cf => 1 / ‖x i - c‖ := ok_cf i (c := fun _ => c) measurable_const fun _ _ => rfl
lemma ok_ee (i j : Fin 5) : Ok fun x : Cf => 1 / ‖x i - x j‖ := by
  by_cases h : j = i
  --> h : j = i
  · simpa [h] using Ok.const 0
  --> h : ¬j = i
  · exact ok_cf i (c := fun x => x j) (by fun_prop) fun _ _ => by simp [h]
def Zn (a : ℕ) : ℝ := if a = 0 then 4 else 1
def Rn (a : ℕ) : Space := if a = 0 then !₂[-1.017, -0.018, 0] else if a = 1 then !₂[1.865, 0.666, 0] else !₂[2.204, -0.596, 0]
def sv : Space := !₂[0, 1.5, 0]
def ENN := nuclearRepulsion nuclei
def Mol := molecule 5 3 nuclei
def E0 := Mol.groundEnergy
def hk (i : Fin 5) (f g : NI Cf) : ℝ := Tk i f g - ∑ a ∈ range 3, Zn a * (ok_ne i (Rn a)).form (io f) (io g)
def En : Bil (NI Cf) := ∑ i, ((1 / 2 : ℝ) • ∑ k, (ip (X := Cf)).compl₁₂ (dd (Pi.single i (ax k))) (dd (Pi.single i (ax k)))
  - ∑ a ∈ range 3, Zn a • (ok_ne i (Rn a)).form.compl₁₂ io io + ∑ j ∈ Iio i, (ok_ee i j).form.compl₁₂ io io) + ENN • (ip (X := Cf)).compl₁₂ io io
lemma En_ap (f g) : En f g = ∑ i, (hk i f g + ∑ j ∈ Iio i, (ok_ee i j).form (io f) (io g)) + ENN * ip (io f) (io g) := by
  simp only [En, hk, Tk, LinearMap.add_apply, LinearMap.sub_apply, LinearMap.smul_apply, LinearMap.sum_apply, LinearMap.compl₁₂_apply, smul_eq_mul]
attribute [irreducible] En
lemma En_comm (f g) : En f g = En g f := by simp only [En_ap, hk, Tk, ip_comm (dd _ f), ip_comm (io f), Ok.comm _ (io f)]
lemma Ok.hasI {X : Type} [MeasureSpace X] [Wt X] {m : X → ℝ} (h : Ok m) (f g : BD X) : HasI (fun x => m x * (f x * g x)) (h.form f g) := ⟨h _ _ f.bd g.bd, rfl⟩
lemma ip_hasI {X : Type} [MeasureSpace X] [Wt X] (f g : BD X) : HasI (fun x => f x * g x) (ip f g) := ⟨(f.bd.mul g.bd).int, (ip_ap _ _).symm⟩
lemma En_eq (f : NI Cf) : Mol.energy (io f).fn = En f f := by
  rw [En_ap]
  --> ⊢ Mol.energy ↑(io f) = ∑ i, (hk i f f + ∑ j < i, (⋯.form (io f)) (io f)) + ENN * (ip (io f)) (io f)
  refine (((HasI.sum _ fun i => (((HasI.sum _ fun k => ip_hasI _ _).cmul _).sub (HasI.sum _ fun a => (Ok.hasI _ _ _).cmul _)).add
    (HasI.sum _ fun j => Ok.hasI _ _ _)).add ((ip_hasI _ _).cmul _)).congr fun x => ?_).2
  --> x : Fin 5 → Space
  --> ⊢ ∑ i, (1 / 2 * ∑ i_1, ↑((dd (Pi.single i (ax i_1))) f) x * ↑((dd (Pi.single i (ax i_1))) f) x - ∑ i_1 ∈ range 3, Zn i_1 * (1 / ‖x i - Rn i_1‖ * (↑(io f) x * ↑(io f) x)) + ∑ i_1 < i, 1 / ‖x i - x i_1‖ * (↑(io f) x * ↑(io f) x)) + ENN * (↑(io f) x * ↑(io f) x) = kinetic Mol.mass (↑(io f)) x + Mol.potential x * ↑(io f) x ^ 2
  simp only [Mol, molecule, kinetic, coulomb, ← ENN.eq_1, add_mul, ← add_assoc, sum_mul, ← sum_add_distrib, pow_two, sub_mul]
  --> ⊢ … = ∑ x_1, (∑ x_2, (fderiv ℝ (↑(io f)) x) (Pi.single x_1 (EuclideanSpace.single x_2 1)) * (fderiv ℝ (↑(io f)) x) (Pi.single x_1 (EuclideanSpace.single x_2 1)) / (2 * 1) + (∑ i < x_1, 1 / ‖x x_1 - x i‖ * (↑(io f) x * ↑(io f) x) - (List.map (fun n => n.1 / ‖x x_1 - n.2‖) nuclei).sum * (↑(io f) x * ↑(io f) x))) + ENN * (↑(io f) x * ↑(io f) x)
  congr 1; refine sum_congr rfl fun i _ => ?_
  --> i : Fin 5;  x✝ : i ∈ univ
  --> ⊢ … + … = ∑ x_1, (fderiv ℝ (↑(io f)) x) (Pi.single i (EuclideanSpace.single x_1 1)) * (fderiv ℝ (↑(io f)) x) (Pi.single i (EuclideanSpace.single x_1 1)) / (2 * 1) + (∑ i_1 < i, 1 / ‖x i - x i_1‖ * (↑(io f) x * ↑(io f) x) - (List.map (fun n => n.1 / ‖x i - n.2‖) nuclei).sum * (↑(io f) x * ↑(io f) x))
  simp [nuclei, sum_range_succ, Zn, Rn, Fin.sum_univ_three, dd_ap, dv, ax]; ring
lemma Tk_pos (i f) : 0 ≤ Tk i f f := mul_nonneg (by simp) (sum_nonneg fun _ _ => ip_pos _)
lemma En_bd (f : NI Cf) : ∑ i, (Tk i f f / 2 - 36 * ip (io f) (io f)) + ENN * ip (io f) (io f) ≤ En f f ∧
    En f f ≤ ∑ i, (Tk i f f + ∑ j ∈ Iio i, (1 / 12 * Tk i f f + 6 * ip (io f) (io f))) + ENN * ip (io f) (io f) := by
  have p (c : Cf → Space) : 0 ≤ ∫ x, 1 / ‖c x‖ * (io f x * io f x) := integral_nonneg fun _ => mul_nonneg (by positivity) (mul_self_nonneg _)
  rw [En_ap]; constructor <;> refine add_le_add (sum_le_sum fun i _ => ?_) le_rfl
  --> i : Fin 5;  x✝ : i ∈ univ
  --> ⊢ Tk i f f / 2 - 36 * (ip (io f)) (io f) ≤ hk i f f + ∑ j < i, (⋯.form (io f)) (io f)
  · refine le_add_of_le_of_nonneg ?_ (sum_nonneg fun j _ => p _)
    --> ⊢ Tk i f f / 2 - 36 * (ip (io f)) (io f) ≤ hk i f f
    have q (a) := cf_hyd i (c := fun _ => Rn a) measurable_const (fun _ _ => rfl) f
    --> q : ∀ (a : ℕ), ∫ (x : Cf), 1 / ‖x i - Rn a‖ * (↑(io f) x * ↑(io f) x) ≤ 1 / 12 * Tk i f f + 6 * (ip (io f)) (io f)
    simp only [hk, sum_range_succ, Ok.form_ap, Zn]; norm_num only [if_true, if_false, sum_range_zero]; /-> ⊢ … ≤ Tk i f f - (((0 + 4 * ∫ (x : Cf), 1 / ‖x i - Rn 0‖ * (↑(io f) x * ↑(io f) x)) + 1 * ∫ (x : Cf), 1 / ‖x i - Rn 1‖ * (↑(io f) x * ↑(io f) x)) + 1 * ∫ (x : Cf), 1 / ‖x i - Rn 2‖ * (↑(io f) x * ↑(io f) x)) -/ linarith [q 0, q 1, q 2]
  --> i : Fin 5;  x✝ : i ∈ univ
  --> ⊢ hk i f f + ∑ j < i, (⋯.form (io f)) (io f) ≤ Tk i f f + ∑ j < i, (1 / 12 * Tk i f f + 6 * (ip (io f)) (io f))
  · refine add_le_add (sub_le_self _ (sum_nonneg fun a _ => mul_nonneg (by unfold Zn; positivity) (p _))) (sum_le_sum fun j h => ?_)
    --> j : Fin 5;  h : j ∈ Iio i  ⊢ (⋯.form (io f)) (io f) ≤ 1 / 12 * Tk i f f + 6 * (ip (io f)) (io f)
    exact cf_hyd i (c := fun x => x j) (by fun_prop) (fun _ _ => by simp [(mem_Iio.1 h).ne]) f

def CS (f : Cf → ℝ) : Prop := ContDiff ℝ (⊤ : ℕ∞) f ∧ HasCompactSupport f
lemma CS.dv {f} (h : CS f) (v) : CS (dv v f) := ⟨(h.1.fderiv_right (by simp)).clm_apply contDiff_const, h.2.fderiv_apply ℝ v⟩
lemma CS.bd {f} (h : CS f) : Bd f := by
  have c : Continuous fun x : Cf => Wt.w x := by simp only [wN, wS]; /-> ⊢ Continuous fun x => ∏ x_1, Real.exp (-‖x x_1‖) -/ fun_prop
  obtain ⟨C, k⟩ := (h.1.continuous.mul (c.inv₀ fun x => (Wt.pos x).ne')).bounded_above_of_compact_support h.2.mul_right
  --> C : ℝ;  k : ∀ (x : Cf), ‖(f * (fun x => Wt.w x)⁻¹) x‖ ≤ C
  refine ⟨h.1.continuous.measurable, C, (norm_nonneg _).trans (k 0), fun x => ?_⟩
  --> x : Cf  ⊢ |f x| ≤ C * Wt.w x
  simpa [abs_of_pos (Wt.pos x), mul_inv_le_iff₀ (Wt.pos x)] using k x
lemma CS.nice {f} (h : CS f) : Nice f := ⟨h.1, h.bd, fun v => (h.dv v).bd⟩
def St (f : NI Cf) : Prop := CS (io f).fn ∧ Pauli 3 (io f).fn ∧ ip (io f) (io f) = 1
lemma St_iff (f) : St f ↔ Mol.IsState (io f).fn := by simp only [St, CS, Particles.IsState, ip_ap, pow_two, and_assoc, Mol, molecule]
lemma ex_St {ψ} (h : Mol.IsState ψ) : ∃ f, (io f).fn = ψ ∧ St f := ⟨(CS.nice ⟨h.1, h.2.1⟩).ni, rfl, (St_iff _).2 h⟩
lemma St.T_le {f} (h : St f) (i) : Tk i f f ≤ 2 * (En f f + 180 - ENN) := by
  have a := (En_bd f).1
  --> a : ∑ i, (Tk i f f / 2 - 36 * (ip (io f)) (io f)) + ENN * (ip (io f)) (io f) ≤ (En f) f
  have b := single_le_sum (f := fun i => Tk i f f) (fun i _ => Tk_pos i f) (mem_univ i)
  --> b : Tk i f f ≤ ∑ x, Tk x f f
  simp only [h.2.2, Fin.sum_univ_five] at a b; /-> a : Tk 0 f f / 2 - 36 * 1 + (Tk 1 f f / 2 - 36 * 1) + (Tk 2 f f / 2 - 36 * 1) + (Tk 3 f f / 2 - 36 * 1) + (Tk 4 f f / 2 - 36 * 1) + ENN * 1 ≤ (En f) f;  b : Tk i f f ≤ Tk 0 f f + Tk 1 f f + Tk 2 f f + Tk 3 f f + Tk 4 f f -/ linarith
lemma St.ge {f} (h : St f) : E0 ≤ En f f := by
  refine csInf_le ⟨ENN - 180, ?_⟩ ⟨_, (St_iff f).1 h, En_eq f⟩
  --> ⊢ ENN - 180 ∈ lowerBounds (Mol.energy '' {ψ | Mol.IsState ψ})
  rintro _ ⟨ψ, k, rfl⟩; obtain ⟨g, rfl, k2⟩ := ex_St k
  --> g : NI (Fin 5 → Space);  k2 : St g;  k : ↑(io g) ∈ {ψ | Mol.IsState ψ}
  --> ⊢ ENN - 180 ≤ Mol.energy ↑(io g)
  rw [En_eq]; /-> ⊢ ENN - 180 ≤ (En g) g -/ linarith [k2.T_le 0, Tk_pos 0 g]
lemma normalise {f : NI Cf} (h : CS (io f).fn) (p : Pauli 3 (io f).fn) (n : 0 < ip (io f) (io f)) : St ((√(ip (io f) (io f)))⁻¹ • f) := by
  refine ⟨⟨(NI.nice _).sm, h.2.mul_left (f := fun _ => _)⟩, fun i j a b x => by simp [p i j a b x], ?_⟩
  --> ⊢ (ip (io ((√((ip (io f)) (io f)))⁻¹ • f))) (io ((√((ip (io f)) (io f)))⁻¹ • f)) = 1
  simp only [map_smul, LinearMap.smul_apply, smul_eq_mul]; field_simp; /-> ⊢ (ip (io f)) (io f) = √((ip (io f)) (io f)) ^ 2 -/ exact (Real.sq_sqrt n.le).symm
lemma cs_zero {f : NI Cf} (h : CS (io f).fn) : f = 0 ∨ 0 < ip (io f) (io f) := by
  rcases (ip_pos (io f)).eq_or_lt with n | n
  --> n : 0 = (ip (io f)) (io f)
  · have := (integral_eq_zero_iff_of_nonneg (fun x => mul_self_nonneg (io f x)) (ip_hasI _ _).1).1 (by rw [← ip_ap, n])
    --> this : (fun x => ↑(io f) x * ↑(io f) x) =ᵐ[volume] 0
    have := ((h.1.continuous.mul h.1.continuous).ae_eq_iff_eq volume continuous_const).1 this
    --> this : ↑(io f) * ↑(io f) = fun x => Real.zero✝
    have : f = 0 := Subtype.ext (funext fun x => mul_self_eq_zero.1 (congrFun this x))
    simp [this]
  --> n : 0 < (ip (io f)) (io f)
  · exact .inr n
lemma var_cs {f : NI Cf} (h : CS (io f).fn) (p : Pauli 3 (io f).fn) : E0 * ip (io f) (io f) ≤ En f f := by
  rcases cs_zero h with n | n
  --> n : f = 0
  · simp [n]
  --> n : 0 < (ip (io f)) (io f)
  · have := (normalise h p n).ge
    --> this : E0 ≤ (En ((√((ip (io f)) (io f)))⁻¹ • f)) ((√((ip (io f)) (io f)))⁻¹ • f)
    simp only [map_smul, LinearMap.smul_apply, smul_eq_mul] at this
    --> this : E0 ≤ (√((ip (io f)) (io f)))⁻¹ * ((√((ip (io f)) (io f)))⁻¹ * (En f) f)
    rwa [← mul_assoc, ← mul_inv, Real.mul_self_sqrt n.le, le_inv_mul_iff₀' n] at this
lemma approx (f : NI Cf) (p : Pauli 3 (io f).fn) : ∃ g : ℕ → NI Cf, (∀ n, CS (io (g n)).fn ∧ Pauli 3 (io (g n)).fn) ∧
    Tendsto (fun n => ip (io (g n)) (io (g n))) atTop (𝓝 (ip (io f) (io f))) ∧ Tendsto (fun n => En (g n) (g n)) atTop (𝓝 (En f f)) := by
  obtain ⟨b, hb, b0, bs⟩ : ∃ b, CS b ∧ b 0 = 1 ∧ ∀ (π : Pm) x, b (x ∘ π) = b x := by
    let c : ContDiffBump (0 : Space) := ⟨1, 2, by simp, by simp⟩
    refine ⟨fun x => ∏ i, c (x i), ⟨contDiff_prod fun i _ => c.contDiff.comp (contDiff_apply ℝ _ i), ?_⟩, ?_, fun π x => Equiv.prod_comp π fun i => c (x i)⟩
    --> ⊢ HasCompactSupport fun x => ∏ i, ↑c (x i)
    · refine .intro (isCompact_univ_pi fun _ => c.hasCompactSupport) fun x h => ?_
      --> x : Cf;  h : x ∉ Set.univ.pi fun x => tsupport ↑c  ⊢ ∏ i, ↑c (x i) = 0
      simp only [Set.mem_univ_pi, not_forall] at h
      --> h : ∃ x_1, x x_1 ∉ tsupport ↑c
      obtain ⟨i, h⟩ := h; /-> i : Fin 5;  h : x i ∉ tsupport ↑c -/ exact prod_eq_zero (mem_univ i) (image_eq_zero_of_notMem_tsupport h)
    --> ⊢ (fun x => ∏ i, ↑c (x i)) 0 = 1
    · exact prod_eq_one fun _ _ => c.one_of_mem_closedBall (by simp [c])
  obtain ⟨t, t0, t1, tl⟩ : ∃ t : ℕ → ℝ, (∀ n, 0 < t n) ∧ (∀ n, t n ≤ 1) ∧ Tendsto t atTop (𝓝 0) :=
    ⟨fun n => 1 / (n + 1), fun _ => by positivity, fun n => div_le_one_of_le₀ (by simp) (by positivity), tendsto_one_div_add_atTop_nhds_zero_nat⟩
  have s (n) : ContDiff ℝ (⊤ : ℕ∞) fun x => b (t n • x) := hb.1.comp (contDiff_const_smul _)
  have c (n) : CS fun x => b (t n • x) * io f x := ⟨(s n).mul f.nice.sm, (hb.2.comp_smul (t0 n).ne').mul_right⟩
  have key {m : Cf → ℝ} (hm : Ok m) (F G : BD Cf) {d} (hd : CS d) (K : ℕ → BD Cf) (e : ∀ n x, K n x = b (t n • x) * F x + t n * d (t n • x) * G x) :
      Tendsto (fun n => hm.form (K n) (K n)) atTop (𝓝 (hm.form F F)) := by
    obtain ⟨C, hC⟩ := hb.bd.bdd; obtain ⟨D, hD⟩ := hd.bd.bdd
    --> C : ℝ;  hC : ∀ (x : Cf), |b x| ≤ C;  D : ℝ;  hD : ∀ (x : Cf), |d x| ≤ D
    have ab (F : BD Cf) : Bd fun x => |F x| := ⟨F.bd.1.abs, by simpa only [abs_abs] using F.bd.2⟩
    have B := ((ab F).cmul C).add ((ab G).cmul D)
    --> B : Bd fun x => C * |↑F x| + D * |↑G x|
    refine tendsto_integral_of_dominated_convergence _ (fun n => (hm.hasI _ _).1.1) (hm _ _ B B).norm (fun n => .of_forall fun x => ?_) (.of_forall fun x => ?_)
    --> n : ℕ;  x : Cf
    --> ⊢ ‖m x * (↑(K n) x * ↑(K n) x)‖ ≤ ‖m x * ((C * |↑F x| + D * |↑G x|) * (C * |↑F x| + D * |↑G x|))‖
    · have : |K n x| ≤ |(C * |F x| + D * |G x|)| := by
        rw [e]; refine (abs_add_le _ _).trans (le_trans ?_ (le_abs_self _)); simp only [abs_mul, abs_of_pos (t0 n)]
        --> ⊢ |b (t n • x)| * |↑F x| + t n * |d (t n • x)| * |↑G x| ≤ C * |↑F x| + D * |↑G x|
        gcongr; /-> ⊢ |b (t n • x)| ≤ C -/ exacts [hC _, (mul_le_of_le_one_left (abs_nonneg _) (t1 n)).trans (hD _)]
      simp only [norm_mul, Real.norm_eq_abs]; /-> ⊢ |m x| * (|↑(K n) x| * |↑(K n) x|) ≤ |m x| * (|C * |↑F x| + D * |↑G x|| * |C * |↑F x| + D * |↑G x||) -/ exact mul_le_mul_of_nonneg_left (mul_self_le_mul_self (abs_nonneg _) this) (abs_nonneg _)
    --> x : Cf  ⊢ Tendsto (fun n => m x * (↑(K n) x * ↑(K n) x)) atTop (𝓝 (m x * (↑F x * ↑F x)))
    · have := hb.1.continuous; have := hd.1.continuous
      --> this✝ : Continuous b;  this : Continuous d
      have := ((by fun_prop : Continuous fun t : ℝ => b (t • x) * F x + t * d (t • x) * G x).tendsto' 0 (F x) (by simp [b0])).comp tl
      --> this : Tendsto ((fun t => b (t • x) * ↑F x + t * d (t • x) * ↑G x) ∘ t) atTop (𝓝 (↑F x))
      simp only [e]; /-> ⊢ Tendsto (fun n => m x * ((b (t n • x) * ↑F x + t n * d (t n • x) * ↑G x) * (b (t n • x) * ↑F x + t n * d (t n • x) * ↑G x))) atTop (𝓝 (m x * (↑F x * ↑F x))) -/ exact (this.mul this).const_mul _
  have k1 {m} (hm : Ok m) := key hm (io f) 0 hb (fun n => io (c n).nice.ni) (by simp)
  --> k1 : ∀ {m : Cf → ℝ} (hm : Ok m), Tendsto (fun n => (hm.form (io ⋯.ni)) (io ⋯.ni)) atTop (𝓝 ((hm.form (io f)) (io f)))
  have k2 (v) := key (.const 1) (dd v f) (io f) (hb.dv v) (fun n => dd v (c n).nice.ni) fun n x => by
    --> v : Cf;  n : ℕ;  x : Cf
    --> ⊢ ↑((dd v) ⋯.ni) x = b (t n • x) * ↑((dd v) f) x + t n * dv v b (t n • x) * ↑(io f) x
    have : HasFDerivAt (fun x => b (t n • x)) _ x := (hb.nice.df _).hasFDerivAt.comp x ((hasFDerivAt_id x).const_smul (t n))
    --> this : HasFDerivAt (fun x => b (t n • x)) (fderiv ℝ b (t n • x) ∘SL (t n • ContinuousLinearMap.id ℝ Cf)) x
    simp only [dd_ap, Nice.io_ni, dv_mul ((s n).differentiable (by simp)) f.nice.df]; simp [dv, this.fderiv]; /-> ⊢ ↑(io f) x * (t n * (fderiv ℝ b (t n • x)) v) = t n * (fderiv ℝ b (t n • x)) v * ↑(io f) x -/ ring
  --> k2 : ∀ (v : Cf), Tendsto (fun n => (⋯.form ((dd v) ⋯.ni)) ((dd v) ⋯.ni)) atTop (𝓝 ((⋯.form ((dd v) f)) ((dd v) f)))
  refine ⟨fun n => (c n).nice.ni, fun n => ⟨c n, fun i j u v x => ?_⟩, by unfold ip; exact k1 _, ?_⟩
  --> n : ℕ;  i j : Fin 5;  u : i ≠ j;  v : ↑i < 3 ↔ ↑j < 3;  x : Fin 5 → Space
  --> ⊢ ↑(io ((fun n => ⋯.ni) n)) (x ∘ ⇑(Equiv.swap i j)) = -↑(io ((fun n => ⋯.ni) n)) x
  · simp only [Nice.io_ni]; rw [p i j u v, ← bs (Equiv.swap i j) (t n • x), mul_neg]; /-> ⊢ -(b (t n • x ∘ ⇑(Equiv.swap i j)) * ↑(io f) x) = -(b ((t n • x) ∘ ⇑(Equiv.swap i j)) * ↑(io f) x) -/ rfl
  --> ⊢ Tendsto (fun n => (En ((fun n => ⋯.ni) n)) ((fun n => ⋯.ni) n)) atTop (𝓝 ((En f) f))
  · simp only [En_ap, hk, Tk, ip]
    exact (tendsto_finset_sum _ fun i _ => (((tendsto_finset_sum _ fun k _ => k2 _).const_mul _).sub (tendsto_finset_sum _ fun k _ => (k1 _).const_mul _)).add (tendsto_finset_sum _ fun k _ => k1 _)).add ((k1 _).const_mul _)
lemma var_ni (f : NI Cf) (p : Pauli 3 (io f).fn) : E0 * ip (io f) (io f) ≤ En f f := by
  obtain ⟨g, h, a, b⟩ := approx f p
  --> g : ℕ → NI Cf;  h : ∀ (n : ℕ), CS ↑(io (g n)) ∧ Pauli 3 ↑(io (g n))
  --> a : Tendsto (fun n => (ip (io (g n))) (io (g n))) atTop (𝓝 ((ip (io f)) (io f)))
  --> b : Tendsto (fun n => (En (g n)) (g n)) atTop (𝓝 ((En f) f))
  exact le_of_tendsto_of_tendsto' (a.const_mul _) b fun n => var_cs (h n).1 (h n).2
lemma upper_of (f : NI Cf) (p : Pauli 3 (io f).fn) {U : ℝ} (e : En f f < U * ip (io f) (io f)) : (∃ g, St g) ∧ E0 ≤ U := by
  obtain ⟨g, h, a, b⟩ := approx f p
  --> g : ℕ → NI Cf;  h : ∀ (n : ℕ), CS ↑(io (g n)) ∧ Pauli 3 ↑(io (g n))
  --> a : Tendsto (fun n => (ip (io (g n))) (io (g n))) atTop (𝓝 ((ip (io f)) (io f)))
  --> b : Tendsto (fun n => (En (g n)) (g n)) atTop (𝓝 ((En f) f))
  obtain ⟨k, hk⟩ := (b.eventually_lt (a.const_mul U) e).exists
  --> k : ℕ;  hk : (En (g k)) (g k) < U * (ip (io (g k))) (io (g k))
  have n := (cs_zero (h k).1).resolve_left fun z => by simp [z] at hk
  --> n : 0 < (ip (io (g k))) (io (g k))
  exact ⟨⟨_, normalise (h k).1 (h k).2 n⟩, le_of_mul_le_mul_right ((var_ni _ (h k).2).trans hk.le) n⟩
end
end

/-! ## The commutator condition, and the reduction to energy bounds -/
section
open MeasureTheory Finset Filter Topology
noncomputable section

def Pg (i : Fin 5) (g : H1) (φ : Cf → ℝ) (x : Cf) : ℝ := ∫ y, g y * φ (Function.update x i y)
lemma Pg_emb (π : Pm) (g : H1) (φ : BD Cf) (p) : Pg (π.symm 0) g φ (emb π p) = ip g (slb π φ p.2) := by simp [Pg, ip_ap]
lemma Pg_d (i g) {φ} (h : CS φ) : Differentiable ℝ (Pg i g φ) ∧ ∀ v, dv v (Pg i g φ) = Pg i g (dv (Function.update v i 0) φ) := by
  obtain ⟨L, hL⟩ : ∃ L : Cf →L[ℝ] Cf, ∀ x y, Function.update x i y = L x + Pi.single i y :=
    ⟨ContinuousLinearMap.pi fun j => if j = i then 0 else ContinuousLinearMap.proj j, fun x y => by
      --> x : Fin 5 → Space;  y : Space
      --> ⊢ Function.update x i y = (ContinuousLinearMap.pi fun j => if j = i then 0 else ContinuousLinearMap.proj j) x + Pi.single i y
      funext j; /-> j : Fin 5  ⊢ Function.update x i y j = (… + Pi.single i y) j -/ by_cases e : j = i <;> simp [e]⟩
  have c := h.1.continuous_fderiv (by simp); have c0 := h.1.continuous
  --> c : Continuous (fderiv ℝ φ);  c0 : Continuous φ
  obtain ⟨C, hC⟩ := c.bounded_above_of_compact_support (h.2.fderiv ℝ)
  --> C : ℝ;  hC : ∀ (x : Cf), ‖fderiv ℝ φ x‖ ≤ C
  obtain ⟨D, hD⟩ := h.bd.bdd
  --> D : ℝ;  hD : ∀ (x : Cf), |φ x| ≤ D
  have cu (x : Cf) : Continuous fun y => Function.update x i y := continuous_const.update i continuous_id
  have i0 (x) : Integrable fun y => g y * φ (Function.update x i y) := g.bd.int.mul_bdd (c0.comp (cu x)).aestronglyMeasurable (.of_forall fun _ => hD _)
  let F (x : Cf) (y : Space) := g y • (fderiv ℝ φ (Function.update x i y)).comp L
  have b (x y) : ‖F x y‖ ≤ ‖g y‖ * (C * ‖L‖) := by
    simp only [F, norm_smul]; gcongr; refine (ContinuousLinearMap.opNorm_comp_le _ _).trans ?_; gcongr; /-> ⊢ ‖fderiv ℝ φ (Function.update x i y)‖ ≤ C -/ exact hC _
  have m (x) : AEStronglyMeasurable (F x) volume := g.bd.int.1.smul ((c.comp (cu x)).clm_comp continuous_const).aestronglyMeasurable
  have d (x) : HasFDerivAt (Pg i g φ) (∫ y, F x y) x :=
    hasFDerivAt_integral_of_dominated_of_fderiv_le (F' := F) univ_mem (.of_forall fun x => (i0 x).1) (i0 x) (m x) (.of_forall fun y x _ => b x y)
      (g.bd.int.norm.mul_const _) (.of_forall fun y x _ => by
        --> x✝¹ : Cf;  y : Space;  x : Cf;  x✝ : x ∈ Set.univ
        --> ⊢ HasFDerivAt (fun x => ↑g y * φ (Function.update x i y)) (F x y) x
        simp only [F, hL]; /-> ⊢ HasFDerivAt (fun x => ↑g y * φ (L x + Pi.single i y)) (↑g y • fderiv ℝ φ (L x + Pi.single i y) ∘SL L) x -/ exact ((h.nice.df _).hasFDerivAt.comp x (L.hasFDerivAt.add_const _)).const_mul _)
  refine ⟨fun x => (d x).differentiableAt, fun v => funext fun x => ?_⟩
  --> v x : Cf  ⊢ dv v (Pg i g φ) x = Pg i g (dv (Function.update v i 0) φ) x
  rw [dv, (d x).fderiv, ContinuousLinearMap.integral_apply ((g.bd.int.norm.mul_const _).mono' (m x) (.of_forall (b x)))]
  --> ⊢ ∫ (x_1 : Space), (F x x_1) v = Pg i g (dv (Function.update v i 0) φ) x
  simp [F, Pg, dv, hL v 0]
lemma Pg_sm (i g) {φ} (h : CS φ) : ContDiff ℝ (⊤ : ℕ∞) (Pg i g φ) := by
  rw [contDiff_infty]; intro n
  --> n : ℕ  ⊢ ContDiff ℝ (↑n) (Pg i g φ)
  induction n generalizing φ with
  --> ⊢ ContDiff ℝ (↑0) (Pg i g φ)
  | zero => exact contDiff_zero.2 (Pg_d i g h).1.continuous
  | succ n ih =>
    --> ih : ∀ {φ : Cf → ℝ}, CS φ → ContDiff ℝ (↑n) (Pg i g φ)  ⊢ ContDiff ℝ (↑(n + 1)) (Pg i g φ)
    push_cast; rw [contDiff_succ_iff_fderiv_apply]
    --> ⊢ Differentiable ℝ (Pg i g φ) ∧ (↑n = ⊤ → AnalyticOnNhd ℝ (Pg i g φ) Set.univ) ∧ ∀ (y : Cf), ContDiff ℝ ↑n fun x => (fderiv ℝ (Pg i g φ) x) y
    refine ⟨(Pg_d i g h).1, by simp, fun v => ?_⟩
    --> v : Cf  ⊢ ContDiff ℝ ↑n fun x => (fderiv ℝ (Pg i g φ) x) v
    change ContDiff ℝ n (dv v _); rw [(Pg_d i g h).2]; /-> ⊢ ContDiff ℝ (↑n) (Pg i g (dv (Function.update v i 0) φ)) -/ exact ih (h.dv _)
lemma K_bd (i : Fin 5) (f g : H1) (φ : BD Cf) : Bd fun x : Cf => f (x i) * Pg i g φ x := by
  have w (y : Space) (r : Fin 4 → Space) : Wt.w (i.insertNth y r : Cf) = Wt.w (y, r) := by
    rw [wN, Fin.prod_univ_succAbove _ i]; /-> ⊢ Wt.w (i.insertNth y r i) * ∏ i_1, Wt.w (i.insertNth y r (i.succAbove i_1)) = Wt.w (y, r) -/ simp [wP, wN]
  have := (f.bd.ten ((φ.bd.comp (mp_ins i).measurable fun p => (w _ _).le).con g.bd)).comp (φ := fun x : Cf => (x i, i.removeNth x))
    (by unfold Fin.removeNth; fun_prop) (fun x => by rw [← w]; /-> x : Cf  ⊢ Wt.w (i.insertNth (x i) (i.removeNth x)) ≤ Wt.w x -/ simp)
  --> this : Bd fun y => ↑f (y i, i.removeNth y).1 * ∫ (x : Space), ↑g x * ↑φ (i.insertNth (x, (y i, i.removeNth y).2).1 (x, (y i, i.removeNth y).2).2)
  simpa [Pg] using this
def Kb (i : Fin 5) (f g : H1) (φ : BD Cf) : BD Cf := (K_bd i f g φ).mk
lemma Kb_ap (i f g φ x) : Kb i f g φ x = f (x i) * Pg i g φ x := rfl
lemma sl_Kb (π : Pm) (f g φ r) : slb π (Kb (π.symm 0) f g φ) r = ip g (slb π φ r) • f := by ext y; /-> y : Space  ⊢ ↑(slb π (Kb ((Equiv.symm π) 0) f g φ) r) y = ↑((ip g) (slb π φ r) • f) y -/ simp [Kb_ap, Pg_emb, mul_comm]
lemma K_dv (i) (f : NI Space) (g) {φ : NI Cf} (h : CS (io φ).fn) (v) :
    dv v (Kb i (io f) g (io φ)).fn = (Kb i (io f) g (dd (Function.update v i 0) φ) + Kb i (dd (v i) f) g (io φ)).fn := by
  have a (x : Cf) : HasFDerivAt (fun x : Cf => io f (x i)) _ x := (f.nice.df (x i)).hasFDerivAt.comp x (hasFDerivAt_apply (𝕜 := ℝ) i x)
  --> a : ∀ (x : Cf), HasFDerivAt (fun x => ↑(io f) (x i)) (fderiv ℝ (↑(io f)) (x i) ∘SL ContinuousLinearMap.proj i) x
  refine (dv_mul (fun x => (a x).differentiableAt) (Pg_d i g h).1 v).trans ?_
  --> ⊢ (fun x => ↑(io f) (x i) * dv v (Pg i g ↑(io φ)) x + Pg i g (↑(io φ)) x * dv v (fun x => ↑(io f) (x i)) x) = …
  ext x; simp only [(Pg_d i g h).2, BD.add_ap, Kb_ap, dd_ap]; /-> x : Cf  ⊢ ↑(io f) (x i) * Pg i g (dv (Function.update v i 0) ↑(io φ)) x + … = ↑(io f) (x i) * Pg i g (dv (Function.update v i 0) ↑(io φ)) x + dv (v i) (↑(io f)) (x i) * Pg i g (↑(io φ)) x -/ simp [dv, (a x).fderiv, mul_comm]
def Kn (i : Fin 5) (f : NI Space) (g : H1) {φ : NI Cf} (h : CS (io φ).fn) : NI Cf := Nice.ni (f := (Kb i (io f) g (io φ)).fn)
  ⟨(f.nice.sm.comp (contDiff_apply ℝ _ i)).mul (Pg_sm i g h), BD.bd _, fun v => by rw [K_dv i f g h]; /-> ⊢ Bd ↑(Kb i (io f) g ((dd (Function.update v i 0)) φ) + Kb i ((dd (v i)) f) g (io φ)) -/ exact BD.bd _⟩
lemma io_Kn (i f g φ) (h : CS (io φ).fn) : io (Kn i f g h) = Kb i (io f) g (io φ) := rfl
lemma dd_Kn (i f g φ) (h : CS (io φ).fn) (v) : dd v (Kn i f g h) = Kb i (io f) g (dd (Function.update v i 0) φ) + Kb i (dd (v i) f) g (io φ) :=
  BD.ext (congrFun (K_dv i f g h v))

structure Op where
  n : ℕ
  f : ℕ → NI Space
  g : ℕ → H1
  anti : ∀ u, ∑ k ∈ range n, ip (g k) u * ip u (io (f k)) = 0
variable (O : Op)
def Op.ap (u : H1) : NI Space := ∑ k ∈ range O.n, ip (O.g k) u • O.f k
def Op.one (F : H2) : H2 := ∑ k ∈ range O.n, ten (io (O.f k)) (con (O.g k) F)
def Op.two (F : H2) : H2 := O.one F + sw (O.one (sw F))
def Op.b (i : Fin 5) (φ : BD Cf) : BD Cf := ∑ k ∈ range O.n, Kb i (io (O.f k)) (O.g k) φ
def Op.c (i : Fin 5) {φ : NI Cf} (h : CS (io φ).fn) : NI Cf := ∑ k ∈ range O.n, Kn i (O.f k) (O.g k) h
lemma Op.io_c (i φ) (h : CS (io φ).fn) : io (O.c i h) = O.b i (io φ) := by simp [Op.c, Op.b, io_Kn]
lemma Op.sl (π : Pm) (φ r) : slb π (O.b (π.symm 0) φ) r = io (O.ap (slb π φ r)) := by
  ext y; /-> y : Space  ⊢ ↑(slb π (O.b ((Equiv.symm π) 0) φ) r) y = ↑(io (O.ap (slb π φ r))) y -/ simp [Op.b, Op.ap, Kb_ap, Pg_emb, mul_comm]
lemma Op.zero {m : Cf → ℝ} (hm : Ok m) (i) (h : Ind i m) (φ) : hm.form φ (O.b i φ) = 0 := by
  obtain ⟨π, rfl⟩ := ex_pm i
  --> π : Pm;  h : Ind ((Equiv.symm π) 0) m  ⊢ (hm.form φ) (O.b ((Equiv.symm π) 0) φ) = 0
  obtain ⟨d, hd⟩ := h.emb
  --> d : (Fin 4 → Space) → ℝ;  hd : ∀ (p : Space × (Fin 4 → Space)), m (emb π p) = d p.2
  have this (r) : ip (slb π φ r) (slb π (O.b (π.symm 0) φ) r) = 0 := by simp [O.sl, Op.ap, O.anti]
  simp only [ip_ap, slb_ap] at this
  --> this : ∀ (r : Fin 4 → Space), ∫ (x : Space), ↑φ (emb π (x, r)) * ↑(O.b ((Equiv.symm π) 0) φ) (emb π (x, r)) = 0
  rw [Ok.form_ap, ← (fub (emb_mp π) (hm.hasI _ _).1).2]; /-> ⊢ ∫ (x : Fin 4 → Space), (fun y => ∫ (x : Space), m (emb π (x, y)) * (↑φ (emb π (x, y)) * ↑(O.b ((Equiv.symm π) 0) φ) (emb π (x, y)))) x = 0 -/ simp [hd, integral_const_mul, this]
lemma Op.hk0 {i j : Fin 5} (e : j ≠ i) (φ) (h : CS (io φ).fn) : hk i φ (O.c j h) = 0 := by
  have a (v) : dd (Pi.single i v) (O.c j h) = O.b j (dd (Pi.single i v) φ) := by
    have : Function.update (Pi.single i v : Cf) j 0 = Pi.single i v := by simp [e]
    ext x; /-> x : Fin 5 → Space  ⊢ ↑((dd (Pi.single i v)) (O.c j h)) x = ↑(O.b j ((dd (Pi.single i v)) φ)) x -/ simp [Op.c, Op.b, dd_Kn, this, e, Kb_ap, dd_ap (0 : Space), dv]
  have b (c) := O.zero (ok_ne i c) j (fun _ _ => by simp [e.symm])
  --> b : ∀ (c : Space) (φ : BD Cf), (⋯.form φ) (O.b j φ) = 0
  simp only [hk, Tk, a, Op.io_c, b, ip, O.zero (.const 1) j fun _ _ => rfl]; /-> ⊢ 1 / 2 * ∑ x, 0 - ∑ x ∈ range 3, Zn x * 0 = 0 -/ simp
lemma Op.En_c (φ) (h : CS (io φ).fn) : En φ (∑ j, O.c j h) =
    ∑ i, (hk i φ (O.c i h) + ∑ j ∈ Iio i, (ok_ee i j).form (io φ) (O.b i (io φ) + O.b j (io φ))) := by
  rw [En_ap]
  --> ⊢ ∑ i, (hk i φ (∑ j, O.c j h) + ∑ j < i, (⋯.form (io φ)) (io (∑ j, O.c j h))) + ENN * (ip (io φ)) (io (∑ j, O.c j h)) = …
  have : ip (io φ) (io (∑ j, O.c j h)) = 0 := by simp [Op.io_c, ip, O.zero (.const 1) _ fun _ _ => rfl]
  rw [this, mul_zero, add_zero]
  --> ⊢ ∑ i, (hk i φ (∑ j, O.c j h) + ∑ j < i, (⋯.form (io φ)) (io (∑ j, O.c j h))) = ∑ i, (hk i φ (O.c i h) + ∑ j < i, (⋯.form (io φ)) (O.b i (io φ) + O.b j (io φ)))
  refine sum_congr rfl fun i _ => congrArg₂ _ ?_ (sum_congr rfl fun j hj => ?_)
  --> i : Fin 5;  x✝ : i ∈ univ  ⊢ hk i φ (∑ j, O.c j h) = hk i φ (O.c i h)
  · rw [← Fintype.sum_eq_single i fun j e => O.hk0 e φ h]
    --> ⊢ hk i φ (∑ j, O.c j h) = ∑ x, hk i φ (O.c x h)
    simp only [hk, Tk, Fin.sum_univ_five, map_add, mul_add, sum_add_distrib]; ring
  --> i : Fin 5;  x✝ : i ∈ univ;  j : Fin 5;  hj : j ∈ Iio i
  --> ⊢ (⋯.form (io φ)) (io (∑ j, O.c j h)) = (⋯.form (io φ)) (O.b i (io φ) + O.b j (io φ))
  · simp only [map_sum, map_add, Op.io_c]
    --> ⊢ ∑ x, (⋯.form (io φ)) (O.b x (io φ)) = (⋯.form (io φ)) (O.b i (io φ)) + (⋯.form (io φ)) (O.b j (io φ))
    exact Fintype.sum_eq_add i j (mem_Iio.1 hj).ne' fun k e => O.zero _ k (fun _ _ => by simp [e.1.symm, e.2.symm]) _
lemma Op.pauli (φ) (h : CS (io φ).fn) (p : Pauli 3 (io φ).fn) : Pauli 3 (io (∑ j, O.c j h)).fn := by
  intro i j a b x
  --> i j : Fin 5;  a : i ≠ j;  b : ↑i < 3 ↔ ↑j < 3;  x : Fin 5 → Space
  --> ⊢ ↑(io (∑ j, O.c j h)) (x ∘ ⇑(Equiv.swap i j)) = -↑(io (∑ j, O.c j h)) x
  simp only [map_sum, Op.io_c, BD.sum_ap, Op.b, Kb_ap, Pg]
  --> ⊢ ∑ i_1, ∑ i_2 ∈ range O.n, ↑(io (O.f i_2)) ((x ∘ ⇑(Equiv.swap i j)) i_1) * ∫ (y : Space), ↑(O.g i_2) y * ↑(io φ) (Function.update (x ∘ ⇑(Equiv.swap i j)) i_1 y) = -∑ i, ∑ i_1 ∈ range O.n, ↑(io (O.f i_1)) (x i) * ∫ (y : Space), ↑(O.g i_1) y * ↑(io φ) (Function.update x i y)
  rw [← Equiv.sum_comp (Equiv.swap i j).symm]
  --> ⊢ ∑ i_1, ∑ i_2 ∈ range O.n, ↑(io (O.f i_2)) ((x ∘ ⇑(Equiv.swap i j)) ((Equiv.symm (Equiv.swap i j)) i_1)) * ∫ (y : Space), ↑(O.g i_2) y * ↑(io φ) (Function.update (x ∘ ⇑(Equiv.swap i j)) ((Equiv.symm (Equiv.swap i j)) i_1) y) = …
  simp only [← Function.update_comp_equiv, p i j a b]; /-> ⊢ ∑ x_1, ∑ x_2 ∈ range O.n, ↑(io (O.f x_2)) ((x ∘ ⇑(Equiv.swap i j)) ((Equiv.symm (Equiv.swap i j)) x_1)) * ∫ (y : Space), ↑(O.g x_2) y * -↑(io φ) (Function.update x x_1 y) = … -/ simp [integral_neg]

section
variable {ι : Type}
def UB (F : ι → BD Cf) : Prop := ∃ C, ∀ a, ip (F a) (F a) ≤ C
lemma UB.add {F G : ι → BD Cf} (h : UB F) (k : UB G) : UB fun a => F a + G a := by
  obtain ⟨C, h⟩ := h; obtain ⟨D, k⟩ := k
  --> C : ℝ;  h : ∀ (a : ι), (ip (F a)) (F a) ≤ C;  D : ℝ;  k : ∀ (a : ι), (ip (G a)) (G a) ≤ D
  exact ⟨2 * C + 2 * D, fun a => (ip_two _ _).trans (by linarith [h a, k a])⟩
lemma UB.sum {κ} (s : Finset κ) {F : κ → ι → BD Cf} (h : ∀ k, UB (F k)) : UB fun a => ∑ k ∈ s, F k a := by
  classical
  induction s using Finset.induction with
  --> ⊢ UB fun a => ∑ k ∈ ∅, F k a
  | empty => exact ⟨0, by simp⟩
  --> a : κ;  ha : a ∉ s;  ih : UB fun a => ∑ k ∈ s, F k a  ⊢ UB fun a_1 => ∑ k ∈ insert a s, F k a_1
  | insert a s ha ih => simpa only [sum_insert ha] using (h a).add ih
lemma UB.K {F : ι → BD Cf} (h : UB F) (i f g) : UB fun a => Kb i f g (F a) := by
  obtain ⟨C, h⟩ := h; obtain ⟨π, rfl⟩ := ex_pm i
  --> C : ℝ;  h : ∀ (a : ι), (ip (F a)) (F a) ≤ C;  π : Pm  ⊢ UB fun a => Kb ((Equiv.symm π) 0) f g (F a)
  refine ⟨ip f f * ip g g * C, fun a => le_trans ((I_ip π _ _).le ((I_ip π _ _).cmul _) fun r => ?_) (mul_le_mul_of_nonneg_left (h a) (mul_nonneg (ip_pos _) (ip_pos _)))⟩
  --> a : ι;  r : Fin 4 → Space
  --> ⊢ (ip (slb π ((fun a => Kb ((Equiv.symm π) 0) f g (F a)) a) r)) (slb π ((fun a => Kb ((Equiv.symm π) 0) f g (F a)) a) r) ≤ (ip f) f * (ip g) g * (ip (slb π (F a) r)) (slb π (F a) r)
  simp only [sl_Kb, map_smul, LinearMap.smul_apply, smul_eq_mul]
  --> ⊢ (ip g) (slb π (F a) r) * ((ip g) (slb π (F a) r) * (ip f) f) ≤ …
  linarith [mul_le_mul_of_nonneg_left (ip_cs g (slb π (F a) r)) (ip_pos f)]
end
lemma Op.bound : ∃ K, ∀ φ (h : St φ), En φ φ ≤ E0 + 1 → En (∑ j, O.c j h.1) (∑ j, O.c j h.1) - E0 * ip (io (∑ j, O.c j h.1)) (io (∑ j, O.c j h.1)) ≤ K := by
  let ι := {φ // St φ ∧ En φ φ ≤ E0 + 1}
  have a : UB fun φ : ι => io φ.1 := ⟨1, fun φ => φ.2.1.2.2.le⟩
  have b (i j k) : UB fun φ : ι => dd (Function.update (Pi.single i (ax k)) j 0) φ.1 := by
    by_cases e : j = i
    --> e : j = i
    · subst e; /-> ⊢ UB fun φ => (dd (Function.update (Pi.single j (ax k)) j 0)) ↑φ -/ exact ⟨0, by simp [Pi.single, ip_ap, dd_ap, dv, show Function.update (0 : Cf) j 0 = 0 by simp]⟩
    --> e : ¬j = i
    rw [show Function.update (Pi.single i (ax k) : Cf) j 0 = Pi.single i (ax k) by simp [e]]
    --> ⊢ UB fun φ => (dd (Pi.single i (ax k))) ↑φ
    refine ⟨4 * (E0 + 181 - ENN), fun φ => ?_⟩
    --> φ : ι
    --> ⊢ (ip ((fun φ => (dd (Pi.single i (ax k))) ↑φ) φ)) ((fun φ => (dd (Pi.single i (ax k))) ↑φ) φ) ≤ 4 * (E0 + 181 - ENN)
    have := φ.2.1.T_le i; unfold Tk at this
    --> this : 1 / 2 * ∑ k, (ip ((dd (Pi.single i (ax k))) ↑φ)) ((dd (Pi.single i (ax k))) ↑φ) ≤ 2 * ((En ↑φ) ↑φ + 180 - ENN)
    linarith [φ.2.2, single_le_sum (f := fun k => ip (dd (Pi.single i (ax k)) φ.1) (dd (Pi.single i (ax k)) φ.1)) (fun _ _ => ip_pos _) (mem_univ k)]
  obtain ⟨C, hC⟩ : UB fun φ : ι => io (∑ j, O.c j φ.2.1.1) := by
    simp only [map_sum, Op.io_c, Op.b]; /-> ⊢ UB fun φ => ∑ x, ∑ k ∈ range O.n, Kb x (io (O.f k)) (O.g k) (io ↑φ) -/ exact .sum _ fun j => .sum _ fun k => a.K _ _ _
  have d (i k) : UB fun φ : ι => dd (Pi.single i (ax k)) (∑ j, O.c j φ.2.1.1) := by
    simp only [map_sum, Op.c, dd_Kn]; /-> ⊢ UB fun φ => ∑ x, ∑ x_1 ∈ range O.n, (Kb x (io (O.f x_1)) (O.g x_1) ((dd (Function.update (Pi.single i (ax k)) x 0)) ↑φ) + Kb x ((dd (Pi.single i (ax k) x)) (O.f x_1)) (O.g x_1) (io ↑φ)) -/ exact .sum _ fun j => .sum _ fun l => ((b i j k).K _ _ _).add (a.K _ _ _)
  choose D hD using d
  --> D : Fin 5 → Fin 3 → ℝ
  --> hD : ∀ (i : Fin 5) (k : Fin 3) (a : ι), (ip ((fun φ => (dd (Pi.single i (ax k))) (∑ j, O.c j ⋯)) a)) ((fun φ => (dd (Pi.single i (ax k))) (∑ j, O.c j ⋯)) a) ≤ D i k
  refine ⟨∑ i, (1 / 2 * ∑ k, D i k + ∑ j ∈ Iio i, (1 / 12 * (1 / 2 * ∑ k, D i k) + 6 * C)) + |ENN - E0| * C, fun φ h e => ?_⟩
  --> φ : NI Cf;  h : St φ;  e : (En φ) φ ≤ E0 + 1
  --> ⊢ … ≤ ∑ i, (1 / 2 * ∑ k, D i k + ∑ j < i, (1 / 12 * (1 / 2 * ∑ k, D i k) + 6 * C)) + |ENN - E0| * C
  have c := hC ⟨φ, h, e⟩; have d := fun i k => hD i k ⟨φ, h, e⟩
  --> c : (ip ((fun φ => io (∑ j, O.c j ⋯)) ⟨φ, ⋯⟩)) ((fun φ => io (∑ j, O.c j ⋯)) ⟨φ, ⋯⟩) ≤ C
  --> d : ∀ (i : Fin 5) (k : Fin 3), (ip ((fun φ => …) ⟨φ, ⋯⟩)) ((fun φ => (dd (Pi.single i (ax k))) (∑ j, O.c j ⋯)) ⟨φ, ⋯⟩) ≤ D i k
  dsimp only at c d; generalize ∑ j, O.c j h.1 = ξ at *
  --> ξ : NI Cf;  c : (ip (io ξ)) (io ξ) ≤ C
  --> d : ∀ (i : Fin 5) (k : Fin 3), (ip ((dd (Pi.single i (ax k))) ξ)) ((dd (Pi.single i (ax k))) ξ) ≤ D i k
  --> ⊢ (En ξ) ξ - E0 * (ip (io ξ)) (io ξ) ≤ …
  have t (i) : Tk i ξ ξ ≤ 1 / 2 * ∑ k, D i k := by unfold Tk; gcongr; /-> k : Fin 3;  a✝ : k ∈ univ  ⊢ (ip ((dd (Pi.single i (ax k))) ξ)) ((dd (Pi.single i (ax k))) ξ) ≤ D i k -/ exact d _ _
  refine (sub_le_sub_right (En_bd ξ).2 _).trans ?_
  --> ⊢ ∑ i, (Tk i ξ ξ + ∑ j < i, (1 / 12 * Tk i ξ ξ + 6 * (ip (io ξ)) (io ξ))) + ENN * (ip (io ξ)) (io ξ) - E0 * (ip (io ξ)) (io ξ) ≤ …
  rw [add_sub_assoc, ← sub_mul]
  --> ⊢ … + (ENN - E0) * (ip (io ξ)) (io ξ) ≤ …
  exact add_le_add (sum_le_sum fun i _ => add_le_add (t i) (sum_le_sum fun _ _ => by linarith [t i])) (mul_le_mul (le_abs_self _) c (ip_pos _) (abs_nonneg _))

def Op.tot (l : ℝ) {φ : NI Cf} (h : CS (io φ).fn) : ℝ := En φ φ + 2 * En φ (∑ j, O.c j h) + l * autocorrelation sv (io φ).fn
def Near (P : ℝ → Prop) : Prop := ∃ ε > 0, ∀ φ, St φ → En φ φ ≤ E0 + ε → P (autocorrelation sv (io φ).fn)
lemma Op.near (l L c : ℝ) (h : ∀ φ (h : St φ), L ≤ O.tot l h.1) (hc : c < L - E0) : Near fun a => c ≤ l * a := by
  obtain ⟨K, hK⟩ := O.bound
  --> K : ℝ
  --> hK : ∀ (φ : NI Cf) (h : St φ), (En φ) φ ≤ E0 + 1 → (En (∑ j, O.c j ⋯)) (∑ j, O.c j ⋯) - E0 * (ip (io (∑ j, O.c j ⋯))) (io (∑ j, O.c j ⋯)) ≤ K
  obtain ⟨δ, hδ, e⟩ : ∃ δ > 0, c + 3 * δ = L - E0 := ⟨(L - E0 - c) / 3, by linarith, by ring⟩
  obtain ⟨s, hs, sK⟩ := exists_pos_mul_lt hδ K
  --> s : ℝ;  hs : 0 < s;  sK : K * s < δ
  refine ⟨min 1 (min δ (s * δ)), by positivity, fun φ p q => ?_⟩
  --> φ : NI Cf;  p : St φ;  q : (En φ) φ ≤ E0 + min 1 (min δ (s * δ))
  --> ⊢ (fun a => c ≤ l * a) (autocorrelation sv ↑(io φ))
  rw [← sub_le_iff_le_add', le_min_iff, le_min_iff] at q
  --> q : (En φ) φ - E0 ≤ 1 ∧ (En φ) φ - E0 ≤ δ ∧ (En φ) φ - E0 ≤ s * δ
  --> ⊢ c ≤ l * autocorrelation sv ↑(io φ)
  have k := hK φ p (by linarith); have t := h φ p; have pa := O.pauli φ p.1 p.2.1
  --> k : (En (∑ j, O.c j ⋯)) (∑ j, O.c j ⋯) - E0 * (ip (io (∑ j, O.c j ⋯))) (io (∑ j, O.c j ⋯)) ≤ K
  --> t : L ≤ O.tot l ⋯;  pa : Pauli 3 ↑(io (∑ j, O.c j ⋯))
  have z : ip (io φ) (io (∑ j, O.c j p.1)) = 0 := by simp [Op.io_c, ip, O.zero (.const 1) _ fun _ _ => rfl]
  unfold Op.tot at t; generalize ∑ j, O.c j p.1 = ξ at *
  --> ξ : NI Cf;  k : (En ξ) ξ - E0 * (ip (io ξ)) (io ξ) ≤ K
  --> t : L ≤ (En φ) φ + 2 * (En φ) ξ + l * autocorrelation sv ↑(io φ);  pa : Pauli 3 ↑(io ξ)
  --> z : (ip (io φ)) (io ξ) = 0
  have v := var_ni (φ - s • ξ) fun i j a b x => by simp [pa i j a b, p.2.1 i j a b]; /-> i j : Fin 5;  a : i ≠ j;  b : ↑i < 3 ↔ ↑j < 3;  x : Fin 5 → Space  ⊢ -↑(io φ) x + s * ↑(io ξ) x = s * ↑(io ξ) x - ↑(io φ) x -/ ring
  --> v : E0 * (ip (io (φ - s • ξ))) (io (φ - s • ξ)) ≤ (En (φ - s • ξ)) (φ - s • ξ)
  simp only [map_sub, map_smul, LinearMap.sub_apply, LinearMap.smul_apply, smul_eq_mul, En_comm ξ φ, ip_comm (io ξ) (io φ), z, p.2.2] at v
  --> v : E0 * (1 - s * 0 - s * (0 - s * (ip (io ξ)) (io ξ))) ≤ (En φ) φ - s * (En φ) ξ - s * ((En φ) ξ - s * (En ξ) ξ)
  have : s * (2 * En φ ξ) ≤ s * (2 * δ) := by linarith [mul_le_mul_of_nonneg_left k (mul_pos hs hs).le, mul_lt_mul_of_pos_left sK hs]
  linarith [le_of_mul_le_mul_left this hs]
lemma final_of (ex : ∃ g, St g) {a b c : ℝ} (h : Near (a ≤ ·)) (k : Near (· ≤ b)) (l : b < c) : Claim a ∧ ¬ Claim c := by
  let S := {a | ∃ ε > 0, ∀ ψ, Mol.IsState ψ → Mol.energy ψ ≤ E0 + ε → a ≤ autocorrelation sv ψ}
  have m : a ∈ S := h.imp fun ε h => ⟨h.1, fun ψ p q => by obtain ⟨g, rfl, p2⟩ := ex_St p; /-> ε : ℝ;  h : ε > 0 ∧ ∀ (φ : NI Cf), St φ → (En φ) φ ≤ E0 + ε → (fun x => a ≤ x) (autocorrelation sv ↑(io φ));  g : NI (Fin 5 → Space);  p2 : St g;  p : Mol.IsState ↑(io g);  q : Mol.energy ↑(io g) ≤ E0 + ε  ⊢ a ≤ autocorrelation sv ↑(io g) -/ exact h.2 g p2 (En_eq g ▸ q)⟩
  have u : ∀ x ∈ S, x ≤ b := by
    rintro x ⟨ε, e, p⟩; obtain ⟨δ, d, q⟩ := k; obtain ⟨g, hg⟩ := ex
    --> x ε : ℝ;  e : ε > 0
    --> p : ∀ (ψ : (Fin 5 → Space) → ℝ), Mol.IsState ψ → Mol.energy ψ ≤ E0 + ε → x ≤ autocorrelation sv ψ
    --> δ : ℝ;  d : δ > 0
    --> q : ∀ (φ : NI Cf), St φ → (En φ) φ ≤ E0 + δ → (fun x => x ≤ b) (autocorrelation sv ↑(io φ))
    --> g : NI Cf;  hg : St g
    obtain ⟨_, ⟨ψ, s, rfl⟩, t⟩ := exists_lt_of_csInf_lt (s := Mol.energy '' {ψ | Mol.IsState ψ}) ⟨_, _, (St_iff g).1 hg, rfl⟩ (lt_add_of_pos_right E0 (lt_min e d))
    --> ψ : (Fin 5 → Space) → ℝ;  s : ψ ∈ {ψ | Mol.IsState ψ};  t : Mol.energy ψ < E0 + min ε δ
    refine (p ψ s (by linarith [min_le_left ε δ])).trans ?_
    --> ⊢ autocorrelation sv ψ ≤ b
    obtain ⟨g, rfl, p⟩ := ex_St s; /-> hg : St g✝;  g : NI (Fin 5 → Space);  p : St g;  s : ↑(io g) ∈ {ψ | Mol.IsState ψ};  t : Mol.energy ↑(io g) < E0 + min ε δ  ⊢ autocorrelation sv ↑(io g) ≤ b -/ exact q g p (by linarith [En_eq g, min_le_right ε δ])
  exact ⟨le_csSup (s := S) ⟨b, u⟩ m, not_le.2 ((csSup_le ⟨a, m⟩ u).trans_lt l)⟩

def hf (f g : NI Space) : ℝ := Tf f g - ∑ a ∈ range 3, Zn a * Vf (Rn a) (io f) (io g)
def Op.Q1 (l : ℝ) (f : NI Space) : ℝ := hf f f + 2 * hf f (O.ap (io f)) + l * ∫ x, io f x * io f (x + sv)
def Op.Q2 (F : H2) : ℝ := V2 F F + 2 * V2 F (O.two F)
def emb2 (π : Pm) (p : (Space × Space) × (Fin 3 → Space)) : Cf := emb π (p.1.1, Fin.cons p.1.2 p.2)
lemma emb2_mp (π : Pm) : MeasurePreserving (emb2 π) :=
  (emb_mp π).comp (((MeasurePreserving.id volume).prod (mp_cons (X := Space) (n := 3))).comp (measurePreserving_prodAssoc volume volume volume))
def sl2 (π : Pm) (f : BD Cf) (r : Fin 3 → Space) : H2 :=
  ((f.bd.comp (emb2_mp π).measurable fun p => by simp [emb2, emb_w, wP, w_cons, mul_assoc]).sl1 r).mk
@[simp] lemma sl2_ap (π f r y) : sl2 π f r y = f (emb2 π (y, r)) := rfl
lemma emb2_at (π : Pm) (p) : emb2 π p (π.symm 0) = p.1.1 ∧ emb2 π p (π.symm 1) = p.1.2 := by simp [emb2, emb]
lemma emb2_up (π : Pm) (p y) : Function.update (emb2 π p) (π.symm 0) y = emb2 π ((y, p.1.2), p.2) ∧
    Function.update (emb2 π p) (π.symm 1) y = emb2 π ((p.1.1, y), p.2) := by
  refine ⟨emb_up _ _ _, ?_⟩
  --> ⊢ Function.update (emb2 π p) ((Equiv.symm π) 1) y = emb2 π ((p.1.1, y), p.2)
  simp only [emb2, emb]; /-> ⊢ Function.update (Fin.cons p.1.1 (Fin.cons p.1.2 p.2) ∘ ⇑π) ((Equiv.symm π) 1) y = Fin.cons p.1.1 (Fin.cons y p.2) ∘ ⇑π -/ rw [← Function.update_comp_equiv, ← Fin.succ_zero_eq_one, ← Fin.cons_update, Fin.update_cons_zero]
lemma sum_pm (F : Fin 5 → Fin 5 → ℝ) : ∑ π : Pm, F (π.symm 0) (π.symm 1) = ∑ i, ∑ j, (if i = j then 0 else 6 : ℕ) * F i j := by
  have : ∀ p : Fin 5 × Fin 5, #{π : Pm | (π.symm 0, π.symm 1) = p} = if p.1 = p.2 then 0 else 6 := by decide +kernel
  rw [← sum_fiberwise' univ (fun π : Pm => (π.symm 0, π.symm 1)) fun p => F p.1 p.2]
  --> ⊢ ∑ j, ∑ i with ((Equiv.symm i) 0, (Equiv.symm i) 1) = j, F j.1 j.2 = …
  simp only [sum_const, this, nsmul_eq_mul, Fintype.sum_prod_type]
lemma Op.split (l : ℝ) {φ} (h : St φ) : ∃ a b : Pm → ℝ, (∀ π, HasI (fun r => O.Q1 l (sln π φ r)) (a π)) ∧ (∀ π, HasI (fun r => O.Q2 (sl2 π (io φ) r)) (b π)) ∧
    O.tot l h.1 = ENN + 1 / 24 * ∑ π, a π + 1 / 2 * (1 / 6 * ∑ π, b π) := by
  let a (i) := hk i φ φ + 2 * hk i φ (O.c i h.1) + l * ∫ x, io φ x * io φ (Function.update x i (x i + sv))
  let b (i j) := (ok_ee i j).form (io φ) (io φ) + 2 * (ok_ee i j).form (io φ) (O.b i (io φ) + O.b j (io φ))
  refine ⟨fun π => a (π.symm 0), fun π => b (π.symm 0) (π.symm 1), fun π => ?_, fun π => ?_, ?_⟩
  --> π : Pm  ⊢ HasI (fun r => O.Q1 l (sln π φ r)) ((fun π => a ((Equiv.symm π) 0)) π)
  · have k (f g) : HasI (fun r => hf (sln π f r) (sln π g r)) (hk (π.symm 0) f g) :=
      (I_T π f g).sub (.sum _ fun a => .cmul ((fub (emb_mp π) ((ok_ne _ _).hasI _ _).1).congr fun r => by simp only [Vf, Ok.form_ap, emb_at, io_sln, slb_ap]) _)
    have e (r) : sln π (O.c (π.symm 0) h.1) r = O.ap (slb π (io φ) r) := by
      have : io (sln π (O.c (π.symm 0) h.1) r) = io (O.ap (slb π (io φ) r)) := by rw [io_sln, O.io_c, O.sl]
      exact Subtype.ext (congrArg BD.fn this)
    obtain ⟨C, hC⟩ := (io φ).bd.bdd
    --> C : ℝ;  hC : ∀ (x : Cf), |↑(io φ) x| ≤ C
    have i : Integrable fun x => io φ x * io φ (Function.update x (π.symm 0) (x (π.symm 0) + sv)) :=
      (io φ).bd.int.mul_bdd (h.1.1.continuous.comp (continuous_id.update _ (by fun_prop))).aestronglyMeasurable (.of_forall fun _ => hC _)
    exact (((k _ _).add ((k _ _).cmul 2)).add ((fub (emb_mp π) i).cmul l)).congr fun r => by simp [Op.Q1, e]
  --> π : Pm
  --> ⊢ HasI (fun r => O.Q2 (sl2 π (io φ) r)) ((fun π => b ((Equiv.symm π) 0) ((Equiv.symm π) 1)) π)
  · have k (f g) : HasI (fun r => V2 (sl2 π f r) (sl2 π g r)) ((ok_ee (π.symm 0) (π.symm 1)).form f g) :=
      (fub (emb2_mp π) ((ok_ee _ _).hasI _ _).1).congr fun r => by simp only [V2, Ok.form_ap, emb2_at, sl2_ap]
    refine ((k _ _).add ((k _ _).cmul 2)).congr fun r => ?_
    --> r : Fin 3 → Space
    --> ⊢ (V2 (sl2 π (io φ) r)) (sl2 π (io φ) r) + 2 * (V2 (sl2 π (io φ) r)) (sl2 π (O.b ((Equiv.symm π) 0) (io φ) + O.b ((Equiv.symm π) 1) (io φ)) r) = O.Q2 (sl2 π (io φ) r)
    unfold Op.Q2; congr 3; ext y; /-> y : Space × Space  ⊢ ↑(sl2 π (O.b ((Equiv.symm π) 0) (io φ) + O.b ((Equiv.symm π) 1) (io φ)) r) y = ↑(O.two (sl2 π (io φ) r)) y -/ simp [Op.two, Op.one, Op.b, Kb_ap, Pg, con_ap, emb2_at, emb2_up, mul_comm]
  --> ⊢ O.tot l ⋯ = ENN + 1 / 24 * ∑ π, (fun π => a ((Equiv.symm π) 0)) π + 1 / 2 * (1 / 6 * ∑ π, (fun π => b ((Equiv.symm π) 0) ((Equiv.symm π) 1)) π)
  · have t : O.tot l h.1 = ENN + ∑ i, (a i + ∑ j, if j < i then b i j else 0) := by
      simp only [← sum_filter, filter_gt_eq_Iio]
      --> ⊢ O.tot l ⋯ = ENN + ∑ x, (a x + ∑ x_1 < x, b x x_1)
      rw [Op.tot, O.En_c, En_ap]; simp only [a, b, autocorrelation, sum_add_distrib, ← mul_sum, h.2.2]; ring
    have s (i j) : b i j = b j i := by simp only [b, Ok.form_ap, fun x : Cf => norm_sub_rev (x i), add_comm (O.b i _)]
    rw [t, sum_pm b, sum_pm fun i _ => a i]; clear_value a b
    --> ⊢ ENN + ∑ i, (a i + ∑ j, if j < i then b i j else 0) = ENN + 1 / 24 * ∑ i, ∑ j, ↑(if i = j then 0 else 6) * a i + 1 / 2 * (1 / 6 * ∑ i, ∑ j, ↑(if i = j then 0 else 6) * b i j)
    simp [Fin.sum_univ_five, s 0 1, s 0 2, s 0 3, s 0 4, s 1 2, s 1 3, s 1 4, s 2 3, s 2 4, s 3 4]; ring
end
end

/-! ## Fock space and density matrices -/
section
open MeasureTheory Finset Filter Topology
noncomputable section

macro "lin" loc:(Lean.Parser.Tactic.location)? : tactic => `(tactic| simp only [map_add, map_sub, map_neg, map_smul, map_sum, map_zero, LinearMap.add_apply, LinearMap.sub_apply,
  LinearMap.neg_apply, LinearMap.smul_apply, LinearMap.sum_apply, LinearMap.zero_apply, smul_eq_mul] $[$loc]?)
def PSD (n : ℕ) (m : ℕ → ℕ → ℝ) : Prop := … (left out)
lemma bil_sum {V : Type} [AddCommGroup V] [Module ℝ V] (B : Bil V) {ι κ} (s : Finset ι) (t : Finset κ) (u : ι → V) (v : κ → V) :
    B (∑ i ∈ s, u i) (∑ j ∈ t, v j) = ∑ i ∈ s, ∑ j ∈ t, B (u i) (v j) := by
  rw [map_sum B, LinearMap.sum_apply]; simp only [map_sum]
def PK {T : Type} (K : T → T → ℝ) : Prop := ∀ n Z (v : ℕ → T), PSD n Z → 0 ≤ ∑ i ∈ range n, ∑ j ∈ range n, Z i j * K (v i) (v j)
lemma PK.ip {T X : Type} [MeasureSpace X] [Wt X] (f : T → BD X) : PK fun a b => ip (f a) (f b) := fun n Z v h => by
  --> ⊢ 0 ≤ ∑ i ∈ range n, ∑ j ∈ range n, Z i j * (fun a b => (_root_.ip (f a)) (f b)) (v i) (v j)
  rw [← (HasI.sum (range n) fun i => HasI.sum (range n) fun j => (ip_hasI (f (v i)) (f (v j))).cmul (Z i j)).2]
  --> ⊢ 0 ≤ ∫ (x : X), (fun x => ∑ i ∈ range n, ∑ i_1 ∈ range n, Z i i_1 * (↑(f (v i)) x * ↑(f (v i_1)) x)) x
  exact integral_nonneg fun x => (h fun i => f (v i) x).trans_eq (sum_congr rfl fun _ _ => sum_congr rfl fun _ _ => by ring)
lemma PK.add {T : Type} {K L : T → T → ℝ} (h : PK K) (k : PK L) : PK fun a b => K a b + L a b := fun n Z v p => by
  --> ⊢ 0 ≤ ∑ i ∈ range n, ∑ j ∈ range n, Z i j * (fun a b => K a b + L a b) (v i) (v j)
  simpa only [mul_add, sum_add_distrib] using add_nonneg (h n Z v p) (k n Z v p)
lemma PK.cmul {T : Type} {K : T → T → ℝ} (h : PK K) (c : ℝ) (hc : 0 ≤ c) : PK fun a b => c * K a b := fun n Z v p => by
  --> ⊢ 0 ≤ ∑ i ∈ range n, ∑ j ∈ range n, Z i j * (fun a b => c * K a b) (v i) (v j)
  simpa only [mul_sum, mul_left_comm c] using mul_nonneg hc (h n Z v p)
lemma PK.congr {T : Type} {K L : T → T → ℝ} (h : PK K) (e : ∀ a b, K a b = L a b) : PK L := funext₂ e ▸ h

lemma PK.sum {T ι : Type} (s : Finset ι) {K : ι → T → T → ℝ} (h : ∀ i, PK (K i)) : PK fun a b => ∑ i ∈ s, K i a b := by
  classical
  induction s using Finset.induction with
  --> ⊢ PK fun a b => ∑ i ∈ ∅, K i a b
  | empty => simp [PK]
  --> a : ι;  ha : a ∉ s;  ih : PK fun a b => ∑ i ∈ s, K i a b
  --> ⊢ PK fun a_1 b => ∑ i ∈ insert a s, K i a_1 b
  | insert a s ha ih => simpa only [sum_insert ha] using (h a).add ih
instance : MeasureSpace Bool := ⟨.count⟩
instance : IsFiniteMeasure (volume : Measure Bool) := inferInstanceAs (IsFiniteMeasure Measure.count)
instance : Wt Bool := ⟨fun _ => 1, by simp, by simp, measurable_const, integrable_const _⟩
abbrev XS := Space × Bool
instance : SigmaFinite (volume : Measure XS) := inferInstanceAs (SigmaFinite (Measure.prod _ _))
instance {n : ℕ} : SigmaFinite (volume : Measure (Fin n → XS)) := inferInstanceAs (SigmaFinite (Measure.pi _))
abbrev FS (n : ℕ) := BD (Fin n → XS)
variable {n : ℕ}
def uc : FS (n + 1) →ₗ[ℝ] BD (XS × (Fin n → XS)) :=
  ⟨⟨fun f => (f.bd.comp mp_cons.measurable fun _ => (w_cons _ _).le).mk, fun _ _ => rfl⟩, fun _ _ => rfl⟩
def an (g : BD XS) : FS (n + 1) →ₗ[ℝ] FS n := con g ∘ₗ uc
lemma an_ap (g) (f : FS (n + 1)) (r) : an g f r = ∫ x, g x * f (Fin.cons x r) := con_ap _ _ _
def crf (g : XS → ℝ) (f : (Fin n → XS) → ℝ) (x : Fin (n + 1) → XS) : ℝ := ∑ i : Fin (n + 1), (-1) ^ i.1 * (g (x i) * f (i.removeNth x))
lemma cr_bd (g : BD XS) (f : FS n) (i : Fin (n + 1)) : Bd fun x : Fin (n + 1) → XS => g (x i) * f (i.removeNth x) :=
  (g.bd.ten f.bd).comp (φ := fun x : Fin (n + 1) → XS => (x i, i.removeNth x)) (by unfold Fin.removeNth; fun_prop) fun x =>
    (Fin.prod_univ_succAbove (fun i => Wt.w (x i)) i).ge
def cr (g : BD XS) : FS n →ₗ[ℝ] FS (n + 1) := ⟨⟨fun f => (Bd.sum univ fun i => (cr_bd g f i).cmul ((-1) ^ i.1)).mk,
  fun _ _ => by ext; simp [mul_add, sum_add_distrib]⟩, fun c _ => by ext; /-> x✝ : Fin (n + 1) → XS  ⊢ ↑({ toFun := fun f => ⋯.mk, map_add' := ⋯ }.toFun (c • x✝¹)) x✝ = ↑((RingHom.id ℝ) c • { toFun := fun f => ⋯.mk, map_add' := ⋯ }.toFun x✝¹) x✝ -/ simp [mul_sum, mul_left_comm c]⟩
lemma cr_ap (g) (f : FS n) : (cr g f).fn = crf g f := rfl
lemma crf_cons (g) (f : (Fin (n + 1) → XS) → ℝ) (y r) : crf g f (Fin.cons y r) = g y * f r - crf g (fun t => f (Fin.cons y t)) r := by
  have this (i : Fin (n + 1)) : i.succ.removeNth (α := fun _ => XS) (Fin.cons y r) = Fin.cons y (i.removeNth r) := Fin.cons_comp_succ_succAbove y r i
  rw [crf, Fin.sum_univ_succ]; /-> ⊢ (-1) ^ ↑0 * (g (Fin.cons y r 0) * f (Fin.removeNth 0 (Fin.cons y r))) + ∑ i, (-1) ^ ↑i.succ * (g (Fin.cons y r i.succ) * f (i.succ.removeNth (Fin.cons y r))) = … -/ simp [crf, this, pow_succ, sub_eq_add_neg]
def Anti : ∀ {n : ℕ}, ((Fin (n + 1) → XS) → ℝ) → Prop
  | 0, _ => True
  | _ + 1, f => (∀ x y r, f (Fin.cons x (Fin.cons y r)) = -f (Fin.cons y (Fin.cons x r))) ∧ ∀ x, Anti fun t => f (Fin.cons x t)
lemma Anti.comb {f g : (Fin (n + 1) → XS) → ℝ} (h : Anti f) (k : Anti g) (c : ℝ) : Anti fun x => c * f x - g x := by
  induction n with
  --> f g : (Fin (0 + 1) → XS) → ℝ
  | zero => trivial
  --> ih : ∀ {f g : (Fin (n + 1) → XS) → ℝ}, Anti f → Anti g → Anti fun x => c * f x - g x
  --> f g : (Fin (n + 1 + 1) → XS) → ℝ
  | succ n ih => exact ⟨fun x y r => by simp only [h.1 x y, k.1 x y]; ring, fun x => ih (h.2 x) (k.2 x)⟩
lemma Anti.int {f : XS → (Fin (n + 1) → XS) → ℝ} (h : ∀ t, Anti (f t)) (g : XS → ℝ) : Anti fun x => ∫ t, g t * f t x := by
  induction n with
  --> f : XS → (Fin (0 + 1) → XS) → ℝ
  | zero => trivial
  --> ih : ∀ {f : XS → (Fin (n + 1) → XS) → ℝ}, (∀ (t : XS), Anti (f t)) → Anti fun x => ∫ (t : XS), g t * f t x
  --> f : XS → (Fin (n + 1 + 1) → XS) → ℝ
  | succ n ih => exact ⟨fun x y r => by simp only [(h _).1 x y, mul_neg, integral_neg], fun x => ih fun t => (h t).2 x⟩
lemma Anti.crf {f : (Fin (n + 1) → XS) → ℝ} (h : Anti f) (g) : Anti (crf g f) := by
  induction n with
  | zero =>
    --> f : (Fin (0 + 1) → XS) → ℝ
    refine ⟨fun x y r => ?_, fun _ => trivial⟩
    --> x y : XS;  r : Fin 0 → XS
    --> ⊢ _root_.crf g f (Fin.cons x (Fin.cons y r)) = -_root_.crf g f (Fin.cons y (Fin.cons x r))
    simp only [crf_cons]; /-> ⊢ g x * f (Fin.cons y r) - _root_.crf g (fun t => f (Fin.cons x t)) (Fin.cons y r) = -(g y * f (Fin.cons x r) - _root_.crf g (fun t => f (Fin.cons y t)) (Fin.cons x r)) -/ simp [_root_.crf]
  | succ n ih =>
    --> ih : ∀ {f : (Fin (n + 1) → XS) → ℝ}, Anti f → Anti (_root_.crf g f);  f : (Fin (n + 1 + 1) → XS) → ℝ
    refine ⟨fun x y r => ?_, fun x => by simpa only [crf_cons] using h.comb (ih (h.2 x)) (g x)⟩
    --> x y : XS;  r : Fin (n + 1) → XS
    --> ⊢ _root_.crf g f (Fin.cons x (Fin.cons y r)) = -_root_.crf g f (Fin.cons y (Fin.cons x r))
    simp only [crf_cons, h.1 x y]; simp [_root_.crf]; /-> ⊢ g x * f (Fin.cons y r) - (g y * f (Fin.cons x r) + ∑ x_1, (-1) ^ ↑x_1 * (g (r x_1) * f (Fin.cons y (Fin.cons x (x_1.removeNth r))))) = g x * f (Fin.cons y r) - ∑ x_1, (-1) ^ ↑x_1 * (g (r x_1) * f (Fin.cons y (Fin.cons x (x_1.removeNth r)))) - g y * f (Fin.cons x r) -/ ring
lemma Anti.ins {f : (Fin (n + 1) → XS) → ℝ} (h : Anti f) (i : Fin (n + 1)) (y r) : f (i.insertNth y r) = (-1) ^ i.1 * f (Fin.cons y r) := by
  induction n with
  --> f : (Fin (0 + 1) → XS) → ℝ;  i : Fin (0 + 1);  r : Fin 0 → XS
  | zero => obtain rfl := Fin.eq_zero i; /-> ⊢ f (Fin.insertNth 0 y r) = (-1) ^ ↑0 * f (Fin.cons y r) -/ simp
  | succ n ih =>
    --> ih : ∀ {f : (Fin (n + 1) → XS) → ℝ}, Anti f → ∀ (i : Fin (n + 1)) (r : Fin n → XS), f (i.insertNth y r) = (-1) ^ ↑i * f (Fin.cons y r)
    --> f : (Fin (n + 1 + 1) → XS) → ℝ;  i : Fin (n + 1 + 1);  r : Fin (n + 1) → XS
    cases i using Fin.cases with
    --> ⊢ f (Fin.insertNth 0 y r) = (-1) ^ ↑0 * f (Fin.cons y r)
    | zero => simp
    | succ i =>
      --> i : Fin (n + 1)  ⊢ f (i.succ.insertNth y r) = (-1) ^ ↑i.succ * f (Fin.cons y r)
      cases r using Fin.consCases with | _ x r
      --> x : XS;  r : Fin n → XS
      --> ⊢ f (i.succ.insertNth y (Fin.cons x r)) = (-1) ^ ↑i.succ * f (Fin.cons y (Fin.cons x r))
      rw [Fin.insertNth_succ_cons, ih (h.2 x), h.1 x y]; /-> ⊢ (-1) ^ ↑i * -f (Fin.cons y (Fin.cons x r)) = (-1) ^ ↑i.succ * f (Fin.cons y (Fin.cons x r)) -/ simp [pow_succ]
def AS (f : FS (n + 1)) : Prop := Anti f.fn
lemma AS.an {f : FS (n + 2)} (h : AS f) (g) : AS (an g f) := by unfold AS; rw [funext (an_ap g f)]; /-> ⊢ Anti fun x => ∫ (x_1 : XS), ↑g x_1 * ↑f (Fin.cons x_1 x) -/ exact Anti.int h.2 g
lemma AS.cr {f : FS (n + 1)} (h : AS f) (g) : AS (cr g f) := Anti.crf h g
lemma car (g g' : BD XS) (f : FS (n + 1)) : an g (cr g' f) = ip g g' • f - cr g' (an g f) := by
  ext r
  --> r : Fin (n + 1) → XS  ⊢ ↑((an g) ((cr g') f)) r = ↑((ip g) g' • f - (cr g') ((an g) f)) r
  rw [an_ap]; simp only [cr_ap, crf_cons, BD.sub_ap, BD.smul_ap, mul_comm (ip _ _)]
  --> ⊢ ∫ (x : XS), ↑g x * (↑g' x * ↑f r - crf (↑g') (fun t => ↑f (Fin.cons x t)) r) = ↑f r * (ip g) g' - crf (↑g') (↑((an g) f)) r
  have this (t) : HasI (fun x => g x * f (Fin.cons x t)) (an g f t) := ⟨(g.bd.mul ((uc f).bd.sl1 t)).int, (an_ap _ _ _).symm⟩
  refine ((((ip_hasI g g').cmul _).sub (.sum _ fun i => ((this _).cmul _).cmul _)).congr fun x => ?_).2
  --> x : XS
  --> ⊢ ↑f r * (↑g x * ↑g' x) - ∑ i, (-1) ^ ↑i * (↑g' (r i) * (↑g x * ↑f (Fin.cons x (i.removeNth r)))) = …
  simp only [crf, mul_sub, mul_sum, mul_left_comm (g x)]; /-> ⊢ … = ↑g' x * (↑g x * ↑f r) - ∑ x_1, (-1) ^ ↑x_1 * (↑g' (r x_1) * (↑g x * ↑f (Fin.cons x (x_1.removeNth r)))) -/ ring
def fp : Bil (FS n) := (1 / (12 * n.factorial) : ℝ) • ip
lemma fp_ap (f g : FS n) : fp f g = 1 / (12 * n.factorial) * ip f g := rfl
lemma fp_comm (f g : FS n) : fp f g = fp g f := by rw [fp_ap, fp_ap, ip_comm]
lemma fp_pos (f : FS n) : 0 ≤ fp f f := mul_nonneg (by positivity) (ip_pos f)
lemma PK.fp {T : Type} (f : T → FS n) : PK fun a b => fp (f a) (f b) := (PK.ip f).cmul _ (by positivity)
lemma adj (g) (f : FS n) {h : FS (n + 1)} (a : AS h) : fp (cr g f) h = fp f (an g h) := by
  have k (i : Fin (n + 1)) : HasI (fun x => (-1) ^ i.1 * (g (x i) * f (i.removeNth x)) * h x) (ip f (an g h)) := by
    have b := (((cr_bd g f i).cmul ((-1) ^ i.1)).mul h.bd).int
    --> b : Integrable (fun x => (-1) ^ ↑i * (↑g (x i) * ↑f (i.removeNth x)) * ↑h x) volume
    refine ⟨b, (fub (mp_ins i) b).2.symm.trans ?_⟩
    --> ⊢ ∫ (x : Fin n → XS), (fun y => ∫ (x : XS), (-1) ^ ↑i * (↑g (i.insertNth (x, y).1 (x, y).2 i) * ↑f (i.removeNth (i.insertNth (x, y).1 (x, y).2))) * ↑h (i.insertNth (x, y).1 (x, y).2)) x = (ip f) ((an g) h)
    simp only [ip_ap, an_ap, ← integral_const_mul, Anti.ins a, Fin.insertNth_apply_same, Fin.removeNth_insertNth]
    --> ⊢ ∫ (x : Fin n → XS) (x_1 : XS), (-1) ^ ↑i * (↑g x_1 * ↑f x) * ((-1) ^ ↑i * ↑h (Fin.cons x_1 x)) = ∫ (x : Fin n → XS) (a : XS), ↑f x * (↑g a * ↑h (Fin.cons a x))
    congr 1; funext r; congr 1; funext x; /-> r : Fin n → XS;  x : XS  ⊢ (-1) ^ ↑i * (↑g x * ↑f r) * ((-1) ^ ↑i * ↑h (Fin.cons x r)) = ↑f r * (↑g x * ↑h (Fin.cons x r)) -/ rcases neg_one_pow_eq_or ℝ i.1 with e | e <;> rw [e] <;> ring
  have := (HasI.sum univ k).2
  --> this : ∫ (x : Fin (n + 1) → XS), (fun x => ∑ i, (-1) ^ ↑i * (↑g (x i) * ↑f (i.removeNth x)) * ↑h x) x = ∑ i, (ip f) ((an g) h)
  rw [fp_ap, fp_ap, ip_ap]; simp only [cr_ap, crf, sum_mul, this]; simp [Nat.factorial_succ]; /-> ⊢ (↑n.factorial)⁻¹ * (↑n + 1)⁻¹ * 12⁻¹ * ((↑n + 1) * (ip f) ((an g) h)) = (↑n.factorial)⁻¹ * 12⁻¹ * (ip f) ((an g) h) -/ field_simp
lemma crcr (g g') (f : FS (n + 1)) {h : FS (n + 1)} (b : AS f) (a : AS h) : fp (cr g f) (cr g' h) = ip g g' * fp f h - fp (an g' f) (an g h) := by
  rw [adj _ _ (a.cr _), car]; lin; /-> ⊢ (ip g) g' * (fp f) h - (fp f) ((cr g') ((an g) h)) = (ip g) g' * (fp f) h - (fp ((an g') f)) ((an g) h) -/ rw [fp_comm f (cr _ _), adj _ _ b, fp_comm (an g h)]
lemma an_le (g) {f : FS (n + 1)} (a : AS f) : fp (an g f) (an g f) ≤ ip g g * fp f f := by linarith [crcr g g f a a, fp_pos (cr g f)]
lemma int_spin {Y S : Type} [MeasureSpace Y] [SigmaFinite (volume : Measure Y)] [MeasureSpace S] [Fintype S] [MeasurableSingletonClass S] [IsFiniteMeasure (volume : Measure S)]
    (h : ∀ s : S, volume {s} = 1) {Z : Type} [MeasureSpace Z] {φ : Y × S → Z} (m : MeasurePreserving φ) {F : Z → ℝ} (i : Integrable F) : ∫ z, F z = ∑ s, ∫ y, F (φ (y, s)) := by
  rw [← (fub m i).2, integral_fintype .of_finite]; /-> ⊢ ∑ x, volume.real {x} • ∫ (x_1 : Y), F (φ (x_1, x)) = ∑ s, ∫ (y : Y), F (φ (y, s)) -/ simp [Measure.real, h]
lemma int_XS {F : XS → ℝ} (i : Integrable F) : ∫ z, F z = ∑ s, ∫ y, F (y, s) := int_spin (fun _ => Measure.count_singleton _) (.id _) i
lemma sp_bd (s : Bool) : Bd fun t => if t = s then 1 else 0 := ⟨.of_discrete, 1, by simp, fun t => by change _ ≤ (1 * 1 : ℝ); dsimp only; /-> ⊢ |if t = s then 1 else 0| ≤ 1 * 1 -/ split <;> simp⟩
def sp (g : H1) (s : Bool) : BD XS := ten g (sp_bd s).mk
lemma ip_sp (f g s t) : ip (sp f s) (sp g t) = if s = t then ip f g else 0 := by
  rw [ip_ap, int_XS (ip_hasI _ _).1]; /-> ⊢ ∑ s_1, ∫ (y : Space), ↑(sp f s) (y, s_1) * ↑(sp g t) (y, s_1) = if s = t then (ip f) g else 0 -/ cases s <;> cases t <;> simp [sp, ip_ap]
lemma an_sp (g s) (f : FS (n + 1)) (r) : an (sp g s) f r = ∫ x, g x * f (Fin.cons (x, s) r) := by
  rw [an_ap]; refine (int_XS ((sp g s).bd.mul ((uc f).bd.sl1 r)).int).trans ?_
  --> ⊢ ∑ s_1, ∫ (y : Space), ↑(sp g s) (y, s_1) * ↑(uc f) ((y, s_1), r) = …
  cases s <;> simp [sp] <;> rfl
def Nk (e : ℕ → H1) (m : ℕ) (K : H1 → H1 → ℝ) : ℝ := 2 * ∑ r ∈ range m, K (e r) (e r) - ∑ r ∈ range m, ∑ s ∈ range m, ip (e r) (e s) * K (e r) (e s)
lemma Nk_add (e m K L) : Nk e m (fun a b => K a b + L a b) = Nk e m K + Nk e m L := by simp only [Nk, mul_add, sum_add_distrib]; ring
lemma bessel {T : Type} (f : T → FS (n + 1)) (e m) : PK fun a b => (n + 1) * fp (f a) (f b) - Nk e m fun r s => ∑ t, fp (an (sp r t) (f a)) (an (sp s t) (f b)) := by
  refine ((PK.ip fun a => uc (f a) - ∑ r ∈ range m, ∑ t, ten (sp (e r) t) (an (sp (e r) t) (f a))).cmul (1 / (12 * n.factorial)) (by positivity)).congr fun a b => ?_
  --> a b : T
  --> ⊢ 1 / (12 * ↑n.factorial) * (ip (uc (f a) - ∑ r ∈ range m, ∑ t, (ten (sp (e r) t)) ((an (sp (e r) t)) (f a)))) (uc (f b) - ∑ r ∈ range m, ∑ t, (ten (sp (e r) t)) ((an (sp (e r) t)) (f b))) = …
  have u : ip (uc (f a)) (uc (f b)) = ip (f a) (f b) := by
    rw [ip_ap, ip_ap, ← (fub (.id _) (ip_hasI _ _).1).2, ← (fub mp_cons (ip_hasI _ _).1).2]; /-> ⊢ ∫ (x : Fin n → XS), (fun y => ∫ (x : XS), ↑(uc (f a)) (id (x, y)) * ↑(uc (f b)) (id (x, y))) x = ∫ (x : Fin n → XS), (fun y => ∫ (x : XS), ↑(f a) (Fin.cons (x, y).1 (x, y).2) * ↑(f b) (Fin.cons (x, y).1 (x, y).2)) x -/ rfl
  have v (g h) (f : FS (n + 1)) : ip (ten g h) (uc f) = ip h (an g f) := (ip_con _ _ _).symm
  have w (g h) (f : FS (n + 1)) : ip (uc f) (ten g h) = ip (an g f) h := by rw [ip_comm, v, ip_comm]
  simp only [map_sub, LinearMap.sub_apply, bil_sum]
  --> ⊢ 1 / (12 * ↑n.factorial) * ((ip (uc (f a))) (uc (f b)) - (ip (∑ r ∈ range m, …)) (uc (f b)) - ((ip (uc (f a))) (∑ r ∈ range m, …) - ∑ x ∈ range m, ∑ x_1 ∈ range m, ∑ i, ∑ j, (ip ((ten (sp (e x) i)) ((an (sp (e x) i)) (f a)))) ((ten (sp (e x_1) j)) ((an (sp (e x_1) j)) (f b))))) = …
  simp only [Fintype.sum_bool]; lin
  simp only [u, v, w, ip_ten, ip_sp, Nk, fp_ap, if_true, reduceCtorEq, if_false, zero_mul, add_zero, zero_add, ← mul_add, mul_left_comm (ip (e _) _), ← mul_sum, Nat.factorial_succ]
  push_cast; field_simp; ring
lemma fp_cs {ι} (s : Finset ι) (f : ι → FS n) (a b : ι → ℝ) (ha : ∀ i, 0 ≤ a i) (hb : ∀ i, 0 ≤ b i) (h : ∀ i, fp (f i) (f i) ≤ a i * b i) :
    fp (∑ i ∈ s, f i) (∑ i ∈ s, f i) ≤ (∑ i ∈ s, a i) * ∑ i ∈ s, b i := by
  set F := ∑ i ∈ s, f i with hF
  --> ⊢ (fp F) F ≤ (∑ i ∈ s, a i) * ∑ i ∈ s, b i
  have := sum_sq_le_sum_mul_sum_of_sq_le_mul s (r := fun i => fp F (f i)) (f := a) (g := fun i => b i * fp F F) (fun i _ => ha i) (fun i _ => mul_nonneg (hb i) (fp_pos _)) fun i _ => by
    --> i : ι;  x✝ : i ∈ s  ⊢ (fp F) (f i) ^ 2 ≤ a i * (b i * (fp F) F)
    rw [← mul_assoc]; refine le_trans ?_ (mul_le_mul_of_nonneg_right (h i) (fp_pos _))
    --> ⊢ (fp F) (f i) ^ 2 ≤ (fp (f i)) (f i) * (fp F) F
    simp only [fp_ap]; /-> ⊢ (1 / (12 * ↑n.factorial) * (ip F) (f i)) ^ 2 ≤ 1 / (12 * ↑n.factorial) * (ip (f i)) (f i) * (1 / (12 * ↑n.factorial) * (ip F) F) -/ linarith [mul_le_mul_of_nonneg_left (ip_cs F (f i)) (sq_nonneg (1 / (12 * n.factorial) : ℝ))]
  --> this : (∑ i ∈ s, (fp F) (f i)) ^ 2 ≤ (∑ i ∈ s, a i) * ∑ i ∈ s, b i * (fp F) F
  rw [← map_sum, ← hF, ← sum_mul, ← mul_assoc] at this
  --> this : (fp F) F ^ 2 ≤ ((∑ i ∈ s, a i) * ∑ i ∈ s, b i) * (fp F) F
  have p := mul_nonneg (sum_nonneg (s := s) fun i _ => ha i) (sum_nonneg (s := s) fun i _ => hb i)
  --> p : 0 ≤ (∑ i ∈ s, a i) * ∑ i ∈ s, b i
  by_contra c; /-> c : ¬(fp F) F ≤ (∑ i ∈ s, a i) * ∑ i ∈ s, b i  ⊢ False -/ nlinarith
def zp (f : FS n) (s : Fin n → Bool) : BD (Fin n → Space) := (f.bd.comp (φ := fun (x : Fin n → Space) i => (x i, s i)) (by fun_prop) fun x =>
  (prod_congr rfl fun _ _ => mul_one _).le).mk
lemma zp_ap (f : FS n) (s x) : zp f s x = f fun i => (x i, s i) := rfl
lemma ip_zp (f g : FS n) : ip f g = ∑ s, ip (zp f s) (zp g s) := by
  simp only [ip_ap]
  --> ⊢ ∫ (x : Fin n → XS), ↑f x * ↑g x = ∑ x, ∫ (x_1 : Fin n → Space), ↑(zp f x) x_1 * ↑(zp g x) x_1
  refine int_spin (fun s => ?_) (volume_measurePreserving_arrowProdEquivProdArrow Space Bool (Fin n)).symm (ip_hasI f g).1
  --> s : Fin n → Bool  ⊢ volume {s} = 1
  rw [← Set.univ_pi_singleton, volume_pi_pi]; /-> ⊢ ∏ i, volume {s i} = 1 -/ exact prod_eq_one fun _ _ => Measure.count_singleton _
attribute [irreducible] an cr fp sp

def sg (π : Pm) : ℝ := (π.sign : ℤ)
lemma sg_mul (a b : Pm) : sg (a * b) = sg a * sg b := by simp [sg]
lemma sg_sq (a : Pm) : sg a * sg a = 1 := by rw [← sg_mul]; simp [sg]
abbrev Stab (g : Pm) : Prop := ∀ i, decide ((g i).1 < 3) = decide (i.1 < 3)
lemma stab_act {ψ : Cf → ℝ} (p : Pauli 3 ψ) (g : Pm) (h : Stab g) (x : Cf) : ψ (x ∘ g) = sg g * ψ x := by
  let P (g : Pm) := ∀ x : Cf, ψ (x ∘ g) = sg g * ψ x
  have m {a b} (h : P a) (k : P b) : P (a * b) := fun x => by rw [Equiv.Perm.coe_mul, ← Function.comp_assoc, k, h, sg_mul]; /-> a b : Pm;  h : P a;  k : P b  ⊢ sg b * (sg a * ψ x) = sg a * sg b * ψ x -/ ring
  have s (i j : Fin 5) (h : i.1 < 3 ↔ j.1 < 3) : P (Equiv.swap i j) := fun x => by
    --> i j : Fin 5;  h : ↑i < 3 ↔ ↑j < 3  ⊢ ψ (x ∘ ⇑(Equiv.swap i j)) = sg (Equiv.swap i j) * ψ x
    by_cases e : i = j
    --> e : i = j
    · simp [e, sg]
    --> e : ¬i = j
    · simp [p i j e h, sg, e]
  have : ∀ g : Pm, Stab g → ∃ a : Fin 5, (0 < 3 ↔ a.1 < 3) ∧ ∃ b : Fin 5, (1 < 3 ↔ b.1 < 3) ∧ ∃ c : Fin 5, (3 < 3 ↔ c.1 < 3) ∧ g = Equiv.swap 0 a * Equiv.swap 1 b * Equiv.swap 3 c := by decide +kernel
  obtain ⟨a, ha, b, hb, c, hc, rfl⟩ := this g h
  --> a : Fin 5;  ha : 0 < 3 ↔ ↑a < 3;  b : Fin 5;  hb : 1 < 3 ↔ ↑b < 3;  c : Fin 5;  hc : 3 < 3 ↔ ↑c < 3
  --> h : Stab (Equiv.swap 0 a * Equiv.swap 1 b * Equiv.swap 3 c)
  --> ⊢ ψ (x ∘ ⇑(Equiv.swap 0 a * Equiv.swap 1 b * Equiv.swap 3 c)) = sg (Equiv.swap 0 a * Equiv.swap 1 b * Equiv.swap 3 c) * ψ x
  exact m (m (s _ _ ha) (s _ _ hb)) (s _ _ hc) x
def kap (s : Fin 5 → Bool) (π : Pm) : ℝ := if s = fun i => decide ((π.symm i).1 < 3) then sg π else 0
lemma spinsum {R : Type} [MeasureSpace R] [Wt R] (L K : Pm → BD R) (h : ∀ π g, Stab g → K (π * g) = sg g • K π) :
    ∑ s, ip (∑ π, kap s π • L π) (∑ π, kap s π • K π) = 12 * ∑ π, ip (L π) (K π) := by
  simp only [bil_sum]; rw [sum_comm, mul_sum]; refine sum_congr rfl fun π _ => ?_
  --> π : Pm;  x✝ : π ∈ univ  ⊢ ∑ x, ∑ j, (ip (kap x π • L π)) (kap x j • K j) = 12 * (ip (L π)) (K π)
  rw [Fintype.sum_eq_single (fun i => decide ((π.symm i).1 < 3)) fun s e => by simp only [kap, if_neg e, zero_smul, map_zero, LinearMap.zero_apply, sum_const_zero], ← Equiv.sum_comp (Equiv.mulLeft π)]
  --> ⊢ ∑ i, (ip (kap (fun i => decide (↑((Equiv.symm π) i) < 3)) π • L π)) (kap (fun i => decide (↑((Equiv.symm π) i) < 3)) ((Equiv.mulLeft π) i) • K ((Equiv.mulLeft π) i)) = 12 * (ip (L π)) (K π)
  trans ∑ g : Pm, if Stab g then ip (L π) (K π) else 0
  --> ⊢ … = ∑ g, if Stab g then (ip (L π)) (K π) else 0
  · refine sum_congr rfl fun g _ => ?_
    --> g : Pm;  x✝ : g ∈ univ  ⊢ … (kap … ((Equiv.mulLeft π) g) • K ((Equiv.mulLeft π) g)) = …
    have : ((fun i => decide ((π.symm i).1 < 3)) = fun i => decide (((π * g).symm i).1 < 3)) ↔ Stab g := by
      rw [funext_iff, ← (π * g).forall_congr_right]; simp only [Equiv.symm_apply_apply]; /-> ⊢ (∀ (a : Fin 5), decide (↑((Equiv.symm π) ((π * g) a)) < 3) = decide (↑a < 3)) ↔ Stab g -/ simp only [Equiv.Perm.mul_apply, Equiv.symm_apply_apply, Stab]
    change ip (_ • _) (kap _ (π * g) • K (π * g)) = _
    --> ⊢ … (kap … (π * g) • K (π * g)) = …
    simp only [kap, this, if_true]; split_ifs with e
    --> e : Stab g  ⊢ (ip (sg π • L π)) (sg (π * g) • K (π * g)) = (ip (L π)) (K π)
    · rw [h _ _ e, sg_mul]; lin; /-> ⊢ sg π * sg g * (sg g * (sg π * (ip (L π)) (K π))) = (ip (L π)) (K π) -/ linear_combination (sg g * sg g * ip (L π) (K π)) * sg_sq π + ip (L π) (K π) * sg_sq g
    --> e : ¬Stab g  ⊢ (ip (sg π • L π)) (0 • K (π * g)) = 0
    · simp
  --> ⊢ (∑ g, if Stab g then (ip (L π)) (K π) else 0) = 12 * (ip (L π)) (K π)
  · rw [← sum_filter, sum_const, show #{g : Pm | Stab g} = 12 by decide +kernel]; /-> ⊢ 12 • (ip (L π)) (K π) = 12 * (ip (L π)) (K π) -/ simp
def U1 (ψ : BD Cf) (π : Pm) : BD (Space × (Fin 4 → Space)) := (ψ.bd.comp (emb_mp π).measurable fun p => (emb_w π p).le).mk
def U2 (ψ : BD Cf) (π : Pm) : BD ((Space × Space) × (Fin 3 → Space)) := ((U1 ψ π).bd.comp (φ := fun p : (Space × Space) × (Fin 3 → Space) => (p.1.1, Fin.cons p.1.2 p.2))
  (measurable_fst.fst.prodMk (mp_cons.measurable.comp (measurable_fst.snd.prodMk measurable_snd))) fun p => by simp [wP, w_cons, mul_assoc]).mk
def rdm {X R : Type} [MeasureSpace X] [MeasureSpace R] [Wt X] [Wt R] [SigmaFinite (volume : Measure X)] [SigmaFinite (volume : Measure R)] (c : ℝ) (U : Pm → BD (X × R)) : Bil (BD X) :=
  c • ∑ π, (ip (X := R)).compl₁₂ (con.flip (U π)) (con.flip (U π))
lemma rdm_ap {X R : Type} [MeasureSpace X] [MeasureSpace R] [Wt X] [Wt R] [SigmaFinite (volume : Measure X)] [SigmaFinite (volume : Measure R)] (c : ℝ) (U : Pm → BD (X × R)) (f g) :
    rdm c U f g = c * ∑ π, ip (con f (U π)) (con g (U π)) := by simp [rdm]
attribute [irreducible] rdm
lemma sum_bcons (F : (Fin (n + 1) → Bool) → ℝ) : ∑ s, F s = ∑ a, ∑ s, F (Fin.cons a s) := by
  rw [← (Fin.consEquiv _).sum_comp, Fintype.sum_prod_type]; rfl
structure Repr5 (γ : Bil H1) (D : Bil H2) (Ψ : FS 5) : Prop where
  as : AS Ψ
  one : fp Ψ Ψ = 1
  g : ∀ a b, γ a b = ∑ s, fp (an (sp a s) Ψ) (an (sp b s) Ψ)
  d : ∀ a b c d, D (ten a b) (ten c d) = ∑ s, ∑ t, fp (an (sp b t) (an (sp a s) Ψ)) (an (sp d t) (an (sp c s) Ψ))
  comm : ∀ u v, D u v = D v u
  pos : ∀ u, 0 ≤ D u u
  sw : ∀ u v, D (sw u) (sw v) = D u v
  pd : PK fun u v => D u v
lemma ex_rep (ψ : BD Cf) (p : Pauli 3 ψ.fn) (h : ip ψ ψ = 1) : ∃ Ψ, Repr5 (rdm (1 / 24) (U1 ψ)) (rdm (1 / 6) (U2 ψ)) Ψ := by
  obtain ⟨Ψ, e⟩ : ∃ Ψ : FS 5, ∀ x, Ψ x = ∑ π, kap (Prod.snd ∘ x) π * ψ ((Prod.fst ∘ x) ∘ π) := by
    refine ⟨Bd.mk (f := fun x : Fin 5 → XS => ∑ π, kap (Prod.snd ∘ x) π * ψ ((Prod.fst ∘ x) ∘ π)) (.sum _ fun π => .bmul (ψ.bd.comp (by simp only [Function.comp_def]; fun_prop) fun x => ?_) ?_ ?_), fun _ => rfl⟩
    --> π : Pm;  x : Fin 5 → XS  ⊢ Wt.w ((Prod.fst ∘ x) ∘ ⇑π) ≤ Wt.w x
    · rw [w_perm]; /-> ⊢ Wt.w (Prod.fst ∘ x) ≤ Wt.w x -/ exact (prod_congr rfl fun _ _ => mul_one _).ge
    --> π : Pm  ⊢ Measurable fun x => kap (Prod.snd ∘ x) π
    · exact (Measurable.of_discrete (f := fun s => kap s π)).comp (f := fun (x : Fin 5 → XS) i => (x i).2) (by fun_prop)
    --> π : Pm  ⊢ ∃ C, ∀ (x : Fin 5 → XS), |kap (Prod.snd ∘ x) π| ≤ C
    · obtain ⟨C, c⟩ := Finite.exists_le fun s => |kap s π|; /-> C : ℝ;  c : ∀ (i : Fin 5 → Bool), |kap i π| ≤ C -/ exact ⟨C, fun _ => c _⟩
  have st (π g : Pm) (h : Stab g) (x : Cf) : ψ (x ∘ ⇑(π * g)) = sg g * ψ (x ∘ π) := stab_act p g h (x ∘ π)
  refine ⟨Ψ, ?_, ?_, fun a b => ?_, fun a b c d => ?_, fun u v => by simp only [rdm_ap, ip_comm (con u _)], fun u => ?_, fun u v => ?_, ((PK.sum univ fun π => PK.ip fun u => con u (U2 ψ π)).cmul (1 / 6) (by simp)).congr fun _ _ => (rdm_ap _ _ _ _).symm⟩
  --> ⊢ AS Ψ
  · have k (i j : Fin 5) (h : i ≠ j) (x y) (q : y = x ∘ Equiv.swap i j) : Ψ y = -Ψ x := by
      rw [q, e, e x, ← sum_neg_distrib]; refine Fintype.sum_equiv (Equiv.mulLeft (Equiv.swap i j)) _ _ fun π => ?_
      --> π : Equiv.Perm (Fin 5)
      --> ⊢ kap (Prod.snd ∘ x ∘ ⇑(Equiv.swap i j)) π * ↑ψ ((Prod.fst ∘ x ∘ ⇑(Equiv.swap i j)) ∘ ⇑π) = -(kap (Prod.snd ∘ x) ((Equiv.mulLeft (Equiv.swap i j)) π) * ↑ψ ((Prod.fst ∘ x) ∘ ⇑((Equiv.mulLeft (Equiv.swap i j)) π)))
      rw [← neg_mul]; congr 1
      --> ⊢ kap (Prod.snd ∘ x ∘ ⇑(Equiv.swap i j)) π = -kap (Prod.snd ∘ x) ((Equiv.mulLeft (Equiv.swap i j)) π)
      have : sg (Equiv.swap i j) = -1 := by simp [sg, h]
      simp only [kap, Equiv.coe_mulLeft, sg_mul, this, neg_ite, neg_mul, neg_neg, one_mul, neg_zero]
      --> ⊢ (if Prod.snd ∘ x ∘ ⇑(Equiv.swap i j) = fun i => decide (↑((Equiv.symm π) i) < 3) then sg π else 0) = if Prod.snd ∘ x = fun i_1 => decide (↑((Equiv.symm (Equiv.swap i j * π)) i_1) < 3) then sg π else 0
      exact if_congr (Equiv.eq_comp_symm (Equiv.swap i j) (Prod.snd ∘ x) _).symm rfl rfl
    refine ⟨fun _ _ _ => k 0 1 (by decide) _ _ ?_, fun _ => ⟨fun _ _ _ => k 1 2 (by decide) _ _ ?_, fun _ => ⟨fun _ _ _ => k 2 3 (by decide) _ _ ?_, fun _ => ⟨fun _ _ _ => k 3 4 (by decide) _ _ ?_, fun _ => trivial⟩⟩⟩⟩ <;> funext i <;> fin_cases i <;> rfl
  --> ⊢ (fp Ψ) Ψ = 1
  · let L (π : Pm) : BD Cf := (ψ.bd.comp (mp_perm π).measurable fun x => (w_perm π x).le).mk
    have z (s) : zp Ψ s = ∑ π, kap s π • L π := by ext x; simp only [zp_ap, e, BD.sum_ap]; /-> x : Fin 5 → Space  ⊢ ∑ π, kap (Prod.snd ∘ fun i => (x i, s i)) π * ↑ψ ((Prod.fst ∘ fun i => (x i, s i)) ∘ ⇑π) = ∑ i, ↑(kap s i • L i) x -/ rfl
    have l (π) : ip (L π) (L π) = 1 := by
      rw [← h, ip_ap, ip_ap]; /-> ⊢ ∫ (x : Cf), ↑(L π) x * ↑(L π) x = ∫ (x : Cf), ↑ψ x * ↑ψ x -/ exact (volume_preserving_arrowCongr' π.symm (MeasurableEquiv.refl Space) (.id _)).integral_comp' fun x => ψ x * ψ x
    rw [fp_ap, ip_zp]; simp only [z]; rw [spinsum _ _ fun π g h => BD.ext (st π g h)]; simp only [l]; /-> ⊢ 1 / (12 * ↑(Nat.factorial 5)) * (12 * ∑ x, 1) = 1 -/ norm_num [Fintype.card_perm, Nat.factorial]
  --> a b : H1  ⊢ ((rdm (1 / 24) (U1 ψ)) a) b = ∑ s, (fp ((an (sp a s)) Ψ)) ((an (sp b s)) Ψ)
  · have z (a t s) : zp (an (sp a t) Ψ) s = ∑ π, kap (Fin.cons t s) π • con a (U1 ψ π) := by
      simp only [← map_smul, ← map_sum]; ext x; simp only [zp_ap, an_sp, con_ap, e, Fin.comp_cons, BD.sum_ap]; /-> x : Fin 4 → Space  ⊢ ∫ (x_1 : Space), ↑a x_1 * ∑ x_2, kap (Fin.cons t (Prod.snd ∘ fun i => (x i, s i))) x_2 * ↑ψ (Fin.cons x_1 (Prod.fst ∘ fun i => (x i, s i)) ∘ ⇑x_2) = ∫ (x_1 : Space), ↑a x_1 * ∑ i, ↑(kap (Fin.cons t s) i • U1 ψ i) (x_1, x) -/ rfl
    have := spinsum (fun π => con a (U1 ψ π)) (fun π => con b (U1 ψ π)) fun π g h => by rw [← map_smul]; /-> π g : Pm;  h : Stab g  ⊢ (con b) (U1 ψ (π * g)) = (con b) (sg g • U1 ψ π) -/ exact congrArg _ (BD.ext fun _ => st π g h _)
    --> this : ∑ s, (ip (∑ π, kap s π • (con a) (U1 ψ π))) (∑ π, kap s π • (con b) (U1 ψ π)) = 12 * ∑ π, (ip ((con a) (U1 ψ π))) ((con b) (U1 ψ π))
    rw [sum_bcons] at this
    --> this : ∑ a_1, ∑ s, (ip (∑ π, kap (Fin.cons a_1 s) π • (con a) (U1 ψ π))) (∑ π, kap (Fin.cons a_1 s) π • (con b) (U1 ψ π)) = …
    simp only [fp_ap, ip_zp, z, ← mul_sum, this, rdm_ap]; norm_num [Nat.factorial]; /-> ⊢ 1 / 24 * ∑ π, (ip ((con a) (U1 ψ π))) ((con b) (U1 ψ π)) = 1 / 288 * (12 * ∑ π, (ip ((con a) (U1 ψ π))) ((con b) (U1 ψ π))) -/ ring
  --> a b c d : BD Space
  --> ⊢ ((rdm (1 / 6) (U2 ψ)) ((ten a) b)) ((ten c) d) = ∑ s, ∑ t, (fp ((an (sp b t)) ((an (sp a s)) Ψ))) ((an (sp d t)) ((an (sp c s)) Ψ))
  · have z (a b t u s) : zp (an (sp b u) (an (sp a t) Ψ)) s = ∑ π, kap (Fin.cons t (Fin.cons u s)) π • con (ten a b) (U2 ψ π) := by
      simp only [← map_smul (con _), ← map_sum]; ext x
      --> x : Fin 3 → Space
      --> ⊢ ↑(zp ((an (sp b u)) ((an (sp a t)) Ψ)) s) x = ↑((con ((ten a) b)) (∑ x, kap (Fin.cons t (Fin.cons u s)) x • U2 ψ x)) x
      rw [con_ap, ← (fub (.id _) ((ten a b).bd.mul (Bd.sl1 (BD.bd _) x)).int).2]
      --> ⊢ … = ∫ (x_1 : Space), (fun y => ∫ (x_2 : Space), ↑((ten a) b) (id (x_2, y)) * ↑… (id (x_2, y), x)) x_1
      simp only [zp_ap, an_sp, e, Fin.comp_cons, BD.sum_ap, ← integral_const_mul, ten_ap, id, mul_assoc, mul_left_comm (b _)]; /-> ⊢ ∫ (x_1 : Space) (a_1 : Space), ↑a a_1 * (↑b x_1 * ∑ x_2, kap (Fin.cons t (Fin.cons u (Prod.snd ∘ fun i => (x i, s i)))) x_2 * ↑ψ (Fin.cons a_1 (Fin.cons x_1 (Prod.fst ∘ fun i => (x i, s i))) ∘ ⇑x_2)) = ∫ (x_1 : Space) (x_2 : Space), ↑a x_2 * (↑b x_1 * ∑ i, ↑(kap (Fin.cons t (Fin.cons u s)) i • U2 ψ i) ((x_2, x_1), x)) -/ rfl
    have := spinsum (fun π => con (ten a b) (U2 ψ π)) (fun π => con (ten c d) (U2 ψ π)) fun π g h => by rw [← map_smul]; /-> π g : Pm;  h : Stab g  ⊢ (con ((ten c) d)) (U2 ψ (π * g)) = (con ((ten c) d)) (sg g • U2 ψ π) -/ exact congrArg _ (BD.ext fun _ => st π g h _)
    --> this : ∑ s, (ip (∑ π, kap s π • (con ((ten a) b)) (U2 ψ π))) (∑ π, kap s π • (con ((ten c) d)) (U2 ψ π)) = 12 * ∑ π, (ip ((con ((ten a) b)) (U2 ψ π))) ((con ((ten c) d)) (U2 ψ π))
    rw [sum_bcons] at this; simp only [sum_bcons (n := 3)] at this
    --> this : ∑ x, ∑ a_1, ∑ s, (ip (∑ π, kap (Fin.cons x (Fin.cons a_1 s)) π • (con ((ten a) b)) (U2 ψ π))) (∑ π, kap (Fin.cons x (Fin.cons a_1 s)) π • (con ((ten c) d)) (U2 ψ π)) = …
    simp only [fp_ap, ip_zp, z, ← mul_sum, this, rdm_ap]; norm_num [Nat.factorial]; /-> ⊢ 1 / 6 * ∑ π, (ip ((con ((ten a) b)) (U2 ψ π))) ((con ((ten c) d)) (U2 ψ π)) = 1 / 72 * (12 * ∑ π, (ip ((con ((ten a) b)) (U2 ψ π))) ((con ((ten c) d)) (U2 ψ π))) -/ ring
  --> u : H2  ⊢ 0 ≤ ((rdm (1 / 6) (U2 ψ)) u) u
  · rw [rdm_ap]; /-> ⊢ 0 ≤ 1 / 6 * ∑ π, (ip ((con u) (U2 ψ π))) ((con u) (U2 ψ π)) -/ exact mul_nonneg (by simp) (sum_nonneg fun _ _ => ip_pos _)
  --> u v : H2  ⊢ ((rdm (1 / 6) (U2 ψ)) (sw u)) (sw v) = ((rdm (1 / 6) (U2 ψ)) u) v
  · have this (u π) : con (sw u) (U2 ψ π) = con u (U2 ψ (Equiv.swap 0 1 * π)) := by
      ext r; rw [con_ap, con_ap, Measure.volume_eq_prod, ← integral_prod_swap]; congr 1; funext x; rw [sw_ap]
      --> r : Fin 3 → Space;  x : Space × Space
      --> ⊢ ↑u (x.swap.2, x.swap.1) * ↑(U2 ψ π) (x.swap, r) = ↑u x * ↑(U2 ψ (Equiv.swap 0 1 * π)) (x, r)
      refine congrArg (fun t : Cf => u x * ψ (t ∘ π)) (a₂ := (Fin.cons x.1 (Fin.cons x.2 r) : Cf) ∘ Equiv.swap 0 1) ?_
      --> ⊢ Fin.cons ((x.swap, r).1.1, Fin.cons (x.swap, r).1.2 (x.swap, r).2).1 ((x.swap, r).1.1, Fin.cons (x.swap, r).1.2 (x.swap, r).2).2 = Fin.cons x.1 (Fin.cons x.2 r) ∘ ⇑(Equiv.swap 0 1)
      funext i; /-> i : Fin (4 + 1)  ⊢ Fin.cons … … i = (Fin.cons x.1 (Fin.cons x.2 r) ∘ ⇑(Equiv.swap 0 1)) i -/ fin_cases i <;> rfl
    simp only [rdm_ap, this]; rw [← Equiv.sum_comp (Equiv.mulLeft (Equiv.swap 0 1)) fun π => ip (con u (U2 ψ π)) (con v (U2 ψ π))]; /-> ⊢ 1 / 6 * ∑ x, (ip ((con u) (U2 ψ (Equiv.swap 0 1 * x)))) ((con v) (U2 ψ (Equiv.swap 0 1 * x))) = 1 / 6 * ∑ i, (ip ((con u) (U2 ψ ((Equiv.mulLeft (Equiv.swap 0 1)) i)))) ((con v) (U2 ψ ((Equiv.mulLeft (Equiv.swap 0 1)) i))) -/ rfl
lemma an_an (g h) {f : FS (n + 2)} (a : AS f) : an g (an h f) = -an h (an g f) := by
  ext r; simp only [an_ap, BD.neg_ap, ← integral_const_mul, ← integral_neg]
  --> r : Fin n → XS
  --> ⊢ ∫ (x : XS) (a : XS), ↑g x * (↑h a * ↑f (Fin.cons a (Fin.cons x r))) = ∫ (a : XS) (a_1 : XS), -(↑h a * (↑g a_1 * ↑f (Fin.cons a_1 (Fin.cons a r))))
  rw [integral_integral_swap]
  --> ⊢ ∫ (y : XS) (x : XS), ↑g x * (↑h y * ↑f (Fin.cons y (Fin.cons x r))) = …
  · congr 1; funext x; congr 1; funext y; rw [a.1 x y]; /-> x y : XS  ⊢ ↑g y * (↑h x * -↑f (Fin.cons y (Fin.cons x r))) = -(↑h x * (↑g y * ↑f (Fin.cons y (Fin.cons x r)))) -/ ring
  --> ⊢ Integrable (Function.uncurry fun x a => ↑g x * (↑h a * ↑f (Fin.cons a (Fin.cons x r)))) (volume.prod volume)
  · obtain ⟨C, c⟩ := f.bd.bdd
    --> C : ℝ;  c : ∀ (x : Fin (n + 2) → XS), |↑f x| ≤ C
    simp only [← mul_assoc]
    --> ⊢ Integrable (Function.uncurry fun x a => ↑g x * ↑h a * ↑f (Fin.cons a (Fin.cons x r))) (volume.prod volume)
    exact (g.bd.ten h.bd).int.mul_bdd (f.bd.1.comp (mp_cons.measurable.comp (measurable_snd.prodMk (mp_cons.measurable.comp (measurable_fst.prodMk measurable_const))))).aestronglyMeasurable (.of_forall fun _ => c _)
end
end

/-! ## Positivity conditions -/
section
open MeasureTheory Finset Filter Topology
noncomputable section
namespace Repr5
variable {γ : Bil H1} {D : Bil H2} {Ψ : FS 5} (R : Repr5 γ D Ψ)
include R
lemma gc (a b) : γ a b = γ b a := by simp only [R.g, fp_comm (an (sp a _) Ψ)]
lemma sw4 (a b c d) : D (ten a b) (ten c d) = D (ten b a) (ten d c) := by rw [← R.sw, sw_ten, sw_ten]
lemma pg : PK fun a b => γ a b := ((PK.fp fun a => an (sp a true) Ψ).add (PK.fp fun a => an (sp a false) Ψ)).congr (by simp [R.g])
lemma e1 (g f) : fp (cr g f) Ψ = fp f (an g Ψ) := adj _ _ R.as
lemma e2 (g f) : fp Ψ (cr g f) = fp f (an g Ψ) := by rw [fp_comm, R.e1]
lemma e3 (a b c d) : fp (cr a (an b Ψ)) (cr c (an d Ψ)) = ip a c * fp (an b Ψ) (an d Ψ) - fp (an c (an b Ψ)) (an a (an d Ψ)) := crcr _ _ _ (R.as.an _) (R.as.an _)
lemma gs : PK fun a b : H1 × H1 × ℝ => ip a.1 b.1 * γ a.2.1 b.2.1 + D (ten a.2.1 b.1) (ten a.1 b.2.1) - a.2.2 * γ b.1 b.2.1 - b.2.2 * γ a.1 a.2.1 + a.2.2 * b.2.2 := by
  refine (PK.fp fun a : H1 × H1 × ℝ => ∑ s, cr (sp a.1 s) (an (sp a.2.1 s) Ψ) - a.2.2 • Ψ).congr ?_
  --> ⊢ ∀ (a b : H1 × H1 × ℝ), (fp (∑ s, (cr (sp a.1 s)) ((an (sp a.2.1 s)) Ψ) - a.2.2 • Ψ)) (∑ s, (cr (sp b.1 s)) ((an (sp b.2.1 s)) Ψ) - b.2.2 • Ψ) = …
  rintro ⟨p, q, m⟩ ⟨r, s, k⟩; dsimp only
  --> p q : H1;  m : ℝ;  r s : H1;  k : ℝ
  --> ⊢ (fp (∑ s, (cr (sp p s)) ((an (sp q s)) Ψ) - m • Ψ)) (∑ s_1, (cr (sp r s_1)) ((an (sp s s_1)) Ψ) - k • Ψ) = (ip p) r * (γ q) s + (D ((ten q) r)) ((ten p) s) - m * (γ r) s - k * (γ p) q + m * k
  rw [R.gc r, R.gc p]; simp only [R.g, R.d, Fintype.sum_bool]; lin
  simp only [R.e1, R.e2, R.e3, R.one, ip_sp, an_an (sp p _) (sp s _) R.as, map_neg, if_true, reduceCtorEq, if_false]; ring
lemma gt : PK fun a b : H1 × H1 => 3 / 2 * (ip a.1 b.1 * γ a.2 b.2) - 1 / 2 * D (ten a.2 b.1) (ten a.1 b.2) - D (ten a.2 b.1) (ten b.2 a.1) := by
  let E (s t) (a : H1 × H1) := cr (sp a.1 s) (an (sp a.2 t) Ψ)
  refine (((PK.fp (E true false)).add (PK.fp (E false true))).add ((PK.fp fun a => E true true a - E false false a).cmul (1 / 2) (by simp))).congr ?_
  --> ⊢ ∀ (a b : H1 × H1), (fp (E true false a)) (E true false b) + (fp (E false true a)) (E false true b) + 1 / 2 * (fp (E true true a - E false false a)) (E true true b - E false false b) = …
  rintro ⟨p, q⟩ ⟨r, s⟩
  --> p q r s : H1
  --> ⊢ (fp (E true false (p, q))) (E true false (r, s)) + (fp (E false true (p, q))) (E false true (r, s)) + 1 / 2 * (fp (E true true (p, q) - E false false (p, q))) (E true true (r, s) - E false false (r, s)) = 3 / 2 * ((ip (p, q).1) (r, s).1 * (γ (p, q).2) (r, s).2) - 1 / 2 * (D ((ten (p, q).2) (r, s).1)) ((ten (p, q).1) (r, s).2) - (D ((ten (p, q).2) (r, s).1)) ((ten (r, s).2) (p, q).1)
  simp only [E, R.g, R.d, Fintype.sum_bool]; lin
  simp only [R.e3, ip_sp, an_an (sp p _) (sp s _) R.as, map_neg, if_true, reduceCtorEq, if_false]; ring
lemma qq : PK fun a b : H1 × H1 => 4 * ip a.1 b.1 * ip a.2 b.2 - 2 * ip a.1 b.2 * ip a.2 b.1 - 2 * (ip a.2 b.2 * γ a.1 b.1) - 2 * (ip a.1 b.1 * γ a.2 b.2)
    + ip a.2 b.1 * γ a.1 b.2 + ip a.1 b.2 * γ a.2 b.1 + D (ten a.1 a.2) (ten b.1 b.2) := by
  let E (s t) (a : H1 × H1) := cr (sp a.2 t) (cr (sp a.1 s) Ψ)
  have k (p q r s) : fp (cr q (cr p Ψ)) (cr s (cr r Ψ)) = ip p r * ip q s - ip p s * ip q r - ip q s * fp (an p Ψ) (an r Ψ) - ip p r * fp (an q Ψ) (an s Ψ)
      + ip q r * fp (an p Ψ) (an s Ψ) + ip p s * fp (an q Ψ) (an r Ψ) + fp (an q (an p Ψ)) (an s (an r Ψ)) := by
    rw [crcr _ _ _ (R.as.cr _) (R.as.cr _), crcr _ _ _ R.as R.as, car, car]; lin
    --> ⊢ (ip q) s * ((ip p) r * (fp Ψ) Ψ - (fp ((an r) Ψ)) ((an p) Ψ)) - ((ip q) r * ((ip s) p * (fp Ψ) Ψ - (fp ((cr p) ((an s) Ψ))) Ψ) - ((ip s) p * (fp Ψ) ((cr r) ((an q) Ψ)) - (fp ((cr p) ((an s) Ψ))) ((cr r) ((an q) Ψ)))) = …
    rw [R.e1, R.e2, R.e3, R.one, an_an r s R.as, an_an p q R.as]; lin
    --> ⊢ (ip q) s * ((ip p) r * 1 - (fp ((an r) Ψ)) ((an p) Ψ)) - ((ip q) r * ((ip s) p * 1 - (fp ((an s) Ψ)) ((an p) Ψ)) - ((ip s) p * (fp ((an q) Ψ)) ((an r) Ψ) - ((ip p) r * (fp ((an s) Ψ)) ((an q) Ψ) - - -(fp ((an s) ((an r) Ψ))) ((an q) ((an p) Ψ))))) = …
    simp only [fp_comm (an r Ψ), fp_comm (an s Ψ), fp_comm (an s (an r Ψ)), ip_comm s]; ring
  refine (((PK.fp (E true false)).add (PK.fp (E false true))).add ((PK.fp (E true true)).add (PK.fp (E false false)))).congr fun a b => ?_
  --> a b : H1 × H1
  --> ⊢ (fp (E true false a)) (E true false b) + (fp (E false true a)) (E false true b) + ((fp (E true true a)) (E true true b) + (fp (E false false a)) (E false false b)) = …
  simp only [E, R.g, R.d, Fintype.sum_bool, k, ip_sp, if_true, reduceCtorEq, if_false]; ring
lemma tr (e m) : Nk e m (fun r s => γ r s) ≤ 5 := by
  have := bessel (fun _ : Unit => Ψ) e m 1 (fun _ _ => 1) (fun _ => ()) fun x => by simpa using mul_self_nonneg _
  --> this : 0 ≤ ∑ i ∈ range 1, ∑ j ∈ range 1, 1 * (fun a b => (↑4 + 1) * (fp Ψ) Ψ - Nk e m fun r s => ∑ t, (fp ((an (sp r t)) Ψ)) ((an (sp s t)) Ψ)) () ()
  simp only [← R.g, R.one, sum_range_one] at this; norm_num at this; /-> this : (Nk e m fun r s => (γ r) s) ≤ 5 -/ exact this
lemma np (e m) : PK fun k l => 4 * γ k l - Nk e m fun r s => D (ten k r) (ten l s) := by
  refine ((bessel (fun a => an (sp a true) Ψ) e m).add (bessel (fun a => an (sp a false) Ψ) e m)).congr fun a b => ?_
  --> a b : H1
  --> ⊢ ((↑3 + 1) * (fp ((an (sp a true)) Ψ)) ((an (sp b true)) Ψ) - Nk e m fun r s => ∑ t, (fp ((an (sp r t)) ((an (sp a true)) Ψ))) ((an (sp s t)) ((an (sp b true)) Ψ))) + ((↑3 + 1) * (fp ((an (sp a false)) Ψ)) ((an (sp b false)) Ψ) - Nk e m fun r s => ∑ t, (fp ((an (sp r t)) ((an (sp a false)) Ψ))) ((an (sp s t)) ((an (sp b false)) Ψ))) = 4 * (γ a) b - Nk e m fun r s => (D ((ten a) r)) ((ten b) s)
  simp only [R.g, R.d, Fintype.sum_bool, Nk_add]; push_cast; ring
lemma nh (e m) : PK fun k l => 12 * ip k l - 6 * γ k l - Nk e m fun r s => 2 * ip r k * ip s l - ip r k * γ s l - ip s l * γ r k + 2 * (ip k l * γ r s) - D (ten l r) (ten k s) := by
  refine ((bessel (fun a => cr (sp a true) Ψ) e m).add (bessel (fun a => cr (sp a false) Ψ) e m)).congr fun a b => ?_
  --> a b : H1  ⊢ (long)
  rw [sub_add_sub_comm, ← Nk_add]; congr 1
  --> ⊢ (↑5 + 1) * (fp ((cr (sp a true)) Ψ)) ((cr (sp b true)) Ψ) + (↑5 + 1) * (fp ((cr (sp a false)) Ψ)) ((cr (sp b false)) Ψ) = 12 * (ip a) b - 6 * (γ a) b
  · simp only [R.gc a b]; simp only [R.g, crcr _ _ _ R.as R.as, R.one, ip_sp, if_true, Fintype.sum_bool]; push_cast; /-> ⊢ (5 + 1) * ((ip a) b * 1 - (fp ((an (sp b true)) Ψ)) ((an (sp a true)) Ψ)) + (5 + 1) * ((ip a) b * 1 - (fp ((an (sp b false)) Ψ)) ((an (sp a false)) Ψ)) = 12 * (ip a) b - 6 * ((fp ((an (sp b true)) Ψ)) ((an (sp a true)) Ψ) + (fp ((an (sp b false)) Ψ)) ((an (sp a false)) Ψ)) -/ ring
  --> ⊢ (Nk e m fun a_1 b_1 => ∑ t, (fp ((an (sp a_1 t)) ((cr (sp a true)) Ψ))) ((an (sp b_1 t)) ((cr (sp b true)) Ψ)) + ∑ t, (fp ((an (sp a_1 t)) ((cr (sp a false)) Ψ))) ((an (sp b_1 t)) ((cr (sp b false)) Ψ))) = Nk e m fun r s => 2 * (ip r) a * (ip s) b - (ip r) a * (γ s) b - (ip s) b * (γ r) a + 2 * ((ip a) b * (γ r) s) - (D ((ten b) r)) ((ten a) s)
  · congr 1; funext r s; rw [R.sw4]; simp only [R.g, R.d, Fintype.sum_bool, car]; lin
    --> r s : H1  ⊢ (long)
    simp only [R.e1, R.e2, R.e3, R.one, ip_sp, if_true, reduceCtorEq, if_false]; ring
lemma mono {ι} (s : Finset ι) (l v : ι → H1) : D (∑ a ∈ s, (ten (l a) (v a) + ten (v a) (l a))) (∑ a ∈ s, (ten (l a) (v a) + ten (v a) (l a))) ≤
    4 * (∑ a ∈ s, ip (v a) (v a)) * ∑ a ∈ s, γ (l a) (l a) := by
  let F (t u) (a) := an (sp (v a) u) (an (sp (l a) t) Ψ)
  have k (t u) := fp_cs s (F t u) (fun a => ip (v a) (v a)) (fun a => fp (an (sp (l a) t) Ψ) (an (sp (l a) t) Ψ)) (fun _ => ip_pos _) (fun _ => fp_pos _) fun a => by
    --> t u : Bool;  a : ι
    --> ⊢ (fp (F t u a)) (F t u a) ≤ (ip (v a)) (v a) * (fp ((an (sp (l a) t)) Ψ)) ((an (sp (l a) t)) Ψ)
    simpa only [ip_sp, if_true] using an_le (sp (v a) u) (R.as.an (sp (l a) t))
  --> k : ∀ (t u : Bool), (fp (∑ i ∈ s, F t u i)) (∑ i ∈ s, F t u i) ≤ (∑ i ∈ s, (ip (v i)) (v i)) * ∑ i ∈ s, (fp ((an (sp (l i) t)) Ψ)) ((an (sp (l i) t)) Ψ)
  calc _ = 2 * fp (∑ a ∈ s, (F true false a - F false true a)) (∑ a ∈ s, (F true false a - F false true a)) := by
        simp only [bil_sum, mul_sum]; refine sum_congr rfl fun a _ => sum_congr rfl fun b _ => ?_
        --> a : ι;  x✝¹ : a ∈ s;  b : ι;  x✝ : b ∈ s
        --> ⊢ (D …) ((ten (l b)) (v b) + (ten (v b)) (l b)) = 2 * (fp (F true false a - F false true a)) (F true false b - F false true b)
        lin; simp only [R.d, Fintype.sum_bool, F, an_an (sp (l _) _) (sp (v _) _) R.as]; lin; ring
    _ ≤ _ := by
      have := fp_pos (∑ a ∈ s, F true false a + ∑ a ∈ s, F false true a)
      --> this : 0 ≤ (fp (∑ a ∈ s, F true false a + ∑ a ∈ s, F false true a)) (∑ a ∈ s, F true false a + ∑ a ∈ s, F false true a)
      simp only [sum_sub_distrib, R.g, Fintype.sum_bool, sum_add_distrib, map_sub, map_add, LinearMap.sub_apply, LinearMap.add_apply] at this ⊢
      --> this : 0 ≤ (fp (∑ a ∈ s, F true false a)) (∑ a ∈ s, F true false a) + (fp (∑ a ∈ s, F false true a)) (∑ a ∈ s, F true false a) + ((fp (∑ a ∈ s, F true false a)) (∑ a ∈ s, F false true a) + (fp (∑ a ∈ s, F false true a)) (∑ a ∈ s, F false true a))
      --> ⊢ 2 * ((fp (∑ x ∈ s, F true false x)) (∑ x ∈ s, F true false x) - (fp (∑ x ∈ s, F false true x)) (∑ x ∈ s, F true false x) - ((fp (∑ x ∈ s, F true false x)) (∑ x ∈ s, F false true x) - (fp (∑ x ∈ s, F false true x)) (∑ x ∈ s, F false true x))) ≤ (4 * ∑ a ∈ s, (ip (v a)) (v a)) * (∑ x ∈ s, (fp ((an (sp (l x) true)) Ψ)) ((an (sp (l x) true)) Ψ) + ∑ x ∈ s, (fp ((an (sp (l x) false)) Ψ)) ((an (sp (l x) false)) Ψ))
      linarith [k true false, k false true]
lemma t2 {ι} (s : Finset ι) (l : H1) (v i j : ι → H1) (ρ : ι → ℝ) (hρ : ∀ a, 0 < ρ a) :
    0 ≤ γ l l + 2 * ∑ a ∈ s, D (ten l (v a)) (ten (i a) (j a)) + ∑ a ∈ s, ∑ b ∈ s, ip (v a) (v b) * D (ten (i a) (j a)) (ten (i b) (j b))
      + 4 * ((∑ a ∈ s, ρ a * (ip (i a) (i a) * ip (j a) (j a))) * ∑ b ∈ s, γ (v b) (v b) / ρ b) := by
  let B (t u a) := an (sp (j a) u) (an (sp (i a) t) Ψ)
  have aB (t u a) : AS (B t u a) := (R.as.an _).an _
  let F (t a) := ∑ u, cr (sp (v a) u) (B t u a)
  let c (a b) := ρ a * (ip (i a) (i a) * ip (j a) (j a)) * (γ (v b) (v b) / ρ b)
  have b1 (t u a g) : fp (an g (B t u a)) (an g (B t u a)) ≤ ip (i a) (i a) * ip (j a) (j a) * fp (an g Ψ) (an g Ψ) := by
    simp only [B]; rw [an_an g _ (R.as.an _), an_an g _ R.as]; simp only [map_neg, neg_neg]
    --> ⊢ (fp ((an (sp (j a) u)) ((an (sp (i a) t)) ((an g) Ψ)))) ((an (sp (j a) u)) ((an (sp (i a) t)) ((an g) Ψ))) ≤ …
    have p := an_le (sp (j a) u) ((R.as.an g).an (sp (i a) t)); have q := an_le (sp (i a) t) (R.as.an g)
    --> p : (fp ((an (sp (j a) u)) ((an (sp (i a) t)) ((an g) Ψ)))) ((an (sp (j a) u)) ((an (sp (i a) t)) ((an g) Ψ))) ≤ (ip (sp (j a) u)) (sp (j a) u) * (fp ((an (sp (i a) t)) ((an g) Ψ))) ((an (sp (i a) t)) ((an g) Ψ))
    --> q : (fp ((an (sp (i a) t)) ((an g) Ψ))) ((an (sp (i a) t)) ((an g) Ψ)) ≤ (ip (sp (i a) t)) (sp (i a) t) * (fp ((an g) Ψ)) ((an g) Ψ)
    simp only [ip_sp, if_true] at p q; /-> p : … ≤ (ip (j a)) (j a) * …;  q : … ≤ (ip (i a)) (i a) * (fp ((an g) Ψ)) ((an g) Ψ) -/ linarith [mul_le_mul_of_nonneg_left q (ip_pos (j a))]
  have b2 (a b t u w) : -2 * fp (an (sp (v b) w) (B t u a)) (an (sp (v a) u) (B t w b)) ≤ ρ a / ρ b * (ip (i a) (i a) * ip (j a) (j a) * fp (an (sp (v b) w) Ψ) (an (sp (v b) w) Ψ))
      + ρ b / ρ a * (ip (i b) (i b) * ip (j b) (j b) * fp (an (sp (v a) u) Ψ) (an (sp (v a) u) Ψ)) := by
    have := hρ a; have := hρ b
    --> this✝ : 0 < ρ a;  this : 0 < ρ b
    grw [← b1 t u, ← b1 t w]
    --> ⊢ … ≤ ρ a / ρ b * (fp ((an (sp (v b) w)) (B t u a))) ((an (sp (v b) w)) (B t u a)) + ρ b / ρ a * (fp ((an (sp (v a) u)) (B t w b))) ((an (sp (v a) u)) (B t w b))
    generalize an _ (B t u a) = x; generalize an _ (B t w b) = y
    --> x y : FS 2  ⊢ -2 * (fp x) y ≤ ρ a / ρ b * (fp x) x + ρ b / ρ a * (fp y) y
    have := fp_pos (ρ a • x + ρ b • y); lin at this; rw [fp_comm y x] at this; field_simp; /-> this : 0 ≤ ρ a * (ρ a * (fp x) x + ρ b * (fp x) y) + ρ b * (ρ a * (fp x) y + ρ b * (fp y) y)  ⊢ -(2 * (fp x) y * ρ a * ρ b) ≤ ρ a ^ 2 * (fp x) x + ρ b ^ 2 * (fp y) y -/ linarith
  have b3 (a b) : fp (F true a) (F true b) + fp (F false a) (F false b) ≤ ip (v a) (v b) * D (ten (i a) (j a)) (ten (i b) (j b)) + 2 * c a b + 2 * c b a := by
    have := sum_le_sum fun t (_ : t ∈ univ) => sum_le_sum fun u (_ : u ∈ univ) => sum_le_sum fun w (_ : w ∈ univ) => b2 a b t u w
    --> this : ∑ i, ∑ i_1, ∑ i_2, -2 * (fp ((an (sp (v b) i_2)) (B i i_1 a))) ((an (sp (v a) i_1)) (B i i_2 b)) ≤ ∑ i_1, ∑ i_2, ∑ i_3, (ρ a / ρ b * ((ip (i a)) (i a) * (ip (j a)) (j a) * (fp ((an (sp (v b) i_3)) Ψ)) ((an (sp (v b) i_3)) Ψ)) + ρ b / ρ a * ((ip (i b)) (i b) * (ip (j b)) (j b) * (fp ((an (sp (v a) i_2)) Ψ)) ((an (sp (v a) i_2)) Ψ)))
    simp only [F, c, R.d, R.g, Fintype.sum_bool] at this ⊢; lin
    simp only [crcr _ _ _ (aB _ _ _) (aB _ _ _), ip_sp, if_true, reduceCtorEq, if_false]
    simp only [B] at this ⊢; linear_combination (1 / 2) * this
  have b4 (a) : D (ten l (v a)) (ten (i a) (j a)) = fp (F true a) (an (sp l true) Ψ) + fp (F false a) (an (sp l false) Ψ) := by
    rw [R.comm]; simp only [F, R.d, Fintype.sum_bool]; lin; simp only [adj _ _ (R.as.an _), B]
  have p (t) := fp_pos (an (sp l t) Ψ + ∑ a ∈ s, F t a)
  --> p : ∀ (t : Bool), 0 ≤ (fp ((an (sp l t)) Ψ + ∑ a ∈ s, F t a)) ((an (sp l t)) Ψ + ∑ a ∈ s, F t a)
  simp only [map_add, LinearMap.add_apply, bil_sum, fp_comm (an _ _) (∑ a ∈ s, F _ a)] at p; lin at p
  --> p : ∀ (t : Bool), 0 ≤ (fp ((an (sp l t)) Ψ)) ((an (sp l t)) Ψ) + ∑ d ∈ s, (fp (F t d)) ((an (sp l t)) Ψ) + (∑ d ∈ s, (fp (F t d)) ((an (sp l t)) Ψ) + ∑ i ∈ s, ∑ j ∈ s, (fp (F t i)) (F t j))
  have q := sum_le_sum fun a (_ : a ∈ s) => sum_le_sum fun b (_ : b ∈ s) => b3 a b
  --> q : ∑ i ∈ s, ∑ i_1 ∈ s, ((fp (F true i)) (F true i_1) + (fp (F false i)) (F false i_1)) ≤ ∑ i_1 ∈ s, ∑ i_2 ∈ s, ((ip (v i_1)) (v i_2) * (D ((ten (i i_1)) (j i_1))) ((ten (i i_2)) (j i_2)) + 2 * c i_1 i_2 + 2 * c i_2 i_1)
  simp only [sum_add_distrib, ← mul_sum] at q; rw [sum_comm (f := fun a b => c b a)] at q
  --> q : ∑ x ∈ s, ∑ x_1 ∈ s, (fp (F true x)) (F true x_1) + ∑ x ∈ s, ∑ x_1 ∈ s, (fp (F false x)) (F false x_1) ≤ ∑ x ∈ s, ∑ x_1 ∈ s, (ip (v x)) (v x_1) * (D ((ten (i x)) (j x))) ((ten (i x_1)) (j x_1)) + 2 * ∑ i ∈ s, ∑ i_1 ∈ s, c i i_1 + 2 * ∑ y ∈ s, ∑ x ∈ s, c y x
  rw [sum_mul_sum, R.g l l]; simp only [b4, sum_add_distrib, Fintype.sum_bool]; simp only [c] at q; linarith [p true, p false]
end Repr5
end
end

/-! ## The two-electron inequality -/
section
open MeasureTheory Finset Filter Topology
noncomputable section

def sn (t : ℕ) : ℝ := if t = 0 then 1 else -1
lemma sn_sq (t) : sn t * sn t = 1 := by unfold sn; split <;> simp
def sy (t : ℕ) : H2 →ₗ[ℝ] H2 := .id + sn t • sw
lemma sy_ap (t w) : sy t w = w + sn t • sw w := rfl
attribute [irreducible] sy
lemma sw_sy (t w) : sw (sy t w) = sn t • sy t w := by simp [sy_ap, smul_smul, sn_sq, add_comm]
lemma sy_sw (t w) : sy t (sw w) = sn t • sy t w := by simp [sy_ap, smul_smul, sn_sq, add_comm]
lemma form_sw {m : Space × Space → ℝ} (h : Ok m) (e : ∀ x, m x.swap = m x) (u v : H2) : h.form (sw u) v = h.form u (sw v) := by
  rw [Ok.form_ap, Ok.form_ap, Measure.volume_eq_prod, ← integral_prod_swap]; simp only [e, sw_ap]; /-> ⊢ ∫ (z : Space × Space), m z * (↑u (z.swap.2, z.swap.1) * ↑v z.swap) ∂volume.prod volume = ∫ (x : Space × Space), m x * (↑u x * ↑v (x.2, x.1)) ∂volume.prod volume -/ rfl
lemma ip_sw (u v : H2) : ip (sw u) v = ip u (sw v) := by unfold ip; /-> ⊢ (⋯.form (sw u)) v = (⋯.form u) (sw v) -/ exact form_sw _ (fun _ => rfl) u v
lemma V2_sw (u v : H2) : V2 (sw u) v = V2 u (sw v) := form_sw _ (fun x => by simp [norm_sub_rev]) u v
lemma R2_sw (u v : H2) : R2 (sw u) v = R2 u (sw v) := form_sw _ (fun x => by simp [norm_sub_rev]) u v
lemma R2_comm (u v : H2) : R2 u v = R2 v u := Ok.comm _ _ _
lemma V2_comm (u v : H2) : V2 u v = V2 v u := Ok.comm _ _ _
lemma V2_pos (u : H2) : 0 ≤ V2 u u := by rw [V2, Ok.form_ap]; /-> ⊢ 0 ≤ ∫ (x : Space × Space), 1 / ‖x.1 - x.2‖ * (↑u x * ↑u x) -/ exact integral_nonneg fun _ => mul_nonneg (by positivity) (mul_self_nonneg _)
lemma con_ten (a b c : H1) : con a (ten b c) = ip a b • c := by ext; /-> x✝ : Space  ⊢ ↑((con a) ((ten b) c)) x✝ = ↑((ip a) b • c) x✝ -/ simp [con_ap, ip_ap, ← mul_assoc, integral_mul_const]
lemma baz2 (f u : H2) : 2 * ip u f ≤ V2 f f + R2 u u := by
  refine bazley (r := fun x : Space × Space => ‖x.1 - x.2‖) ok_V ok_R ?_ f u
  --> ⊢ ∀ᵐ (x : Space × Space), 0 < ‖x.1 - x.2‖
  rw [Measure.volume_eq_prod, Measure.ae_prod_iff_ae_ae (measurableSet_lt measurable_const (by fun_prop))]
  --> ⊢ ∀ᵐ (x : Space) (y : Space), 0 < ‖(x, y).1 - (x, y).2‖
  exact .of_forall fun x => by simpa only [norm_sub_rev x] using ae_ne x
def Wf (n : ℕ) (W : ℕ → ℕ → ℕ → ℝ) (w : ℕ → H2) : Bil H2 :=
  ∑ t ∈ range 2, ∑ a ∈ range n, ∑ b ∈ range n, W t a b • (LinearMap.mul ℝ ℝ).compl₁₂ (ip (sy t (w a))) (ip (sy t (w b)))
lemma Wf_ap (n W w F G) : Wf n W w F G = ∑ t ∈ range 2, ∑ a ∈ range n, ∑ b ∈ range n, W t a b * (ip (sy t (w a)) F * ip (sy t (w b)) G) := by
  unfold Wf; lin; /-> ⊢ ∑ x ∈ range 2, ∑ x_1 ∈ range n, ∑ x_2 ∈ range n, W x x_1 x_2 * (((LinearMap.mul ℝ ℝ).compl₁₂ (ip ((sy x) (w x_1))) (ip ((sy x) (w x_2)))) F) G = … -/ rfl
attribute [irreducible] Wf
lemma Wf_ok (n : ℕ) (W U : ℕ → ℕ → ℕ → ℝ) (w : ℕ → H2) (hW : ∀ t, ∀ a < n, ∀ b < n, W t a b = ∑ k ∈ range n, U t a k * U t b k)
    (h : ∀ t < 2, PSD n fun k l => (if k = l then 1 else 0) - R2 (∑ a ∈ range n, U t a k • sy t (w a)) (∑ a ∈ range n, U t a l • sy t (w a))) :
    (∀ F G, Wf n W w F G = Wf n W w G F) ∧ ∀ F, 0 ≤ Wf n W w F F ∧ Wf n W w F F ≤ V2 F F := by
  let u (t k) := ∑ a ∈ range n, U t a k • w a
  have hu (t k) : ∑ a ∈ range n, U t a k • sy t (w a) = sy t (u t k) := by simp [u]
  have e (F G) : Wf n W w F G = ∑ t ∈ range 2, ∑ k ∈ range n, ip (sy t (u t k)) F * ip (sy t (u t k)) G := by
    rw [Wf_ap]; refine sum_congr rfl fun t _ => ?_
    --> t : ℕ;  x✝ : t ∈ range 2
    --> ⊢ ∑ a ∈ range n, ∑ b ∈ range n, W t a b * ((ip ((sy t) (w a))) F * (ip ((sy t) (w b))) G) = …
    simp only [u]; lin; simp only [sum_mul_sum]; symm; rw [sum_comm]; refine sum_congr rfl fun a ha => ?_
    --> a : ℕ;  ha : a ∈ range n
    --> ⊢ ∑ x ∈ range n, ∑ j ∈ range n, U t a x * (ip ((sy t) (w a))) F * (U t j x * (ip ((sy t) (w j))) G) = …
    rw [sum_comm]; refine sum_congr rfl fun b hb => ?_
    --> b : ℕ;  hb : b ∈ range n
    --> ⊢ ∑ x ∈ range n, U t a x * (ip ((sy t) (w a))) F * (U t b x * (ip ((sy t) (w b))) G) = …
    rw [hW t a (mem_range.1 ha) b (mem_range.1 hb), sum_mul]; /-> ⊢ … = ∑ i ∈ range n, U t a i * U t b i * … -/ exact sum_congr rfl fun _ _ => by ring
  simp only [hu] at h; clear_value u
  --> h : ∀ t < 2, PSD n fun k l => (if k = l then 1 else 0) - (R2 ((sy t) (u t k))) ((sy t) (u t l))
  refine ⟨fun F G => by simp only [e, mul_comm], fun F => ⟨by rw [e]; exact sum_nonneg fun _ _ => sum_nonneg fun _ _ => mul_self_nonneg _, ?_⟩⟩
  --> F : H2  ⊢ ((Wf n W w) F) F ≤ (V2 F) F
  have k (t) (ht : t < 2) : ∃ v, ip (sy t v) F = ∑ k ∈ range n, ip (sy t (u t k)) F * ip (sy t (u t k)) F ∧ R2 (sy t v) (sy t v) ≤ ip (sy t v) F := by
    refine ⟨∑ k ∈ range n, ip (sy t (u t k)) F • u t k, by lin, ?_⟩
    --> ⊢ (R2 ((sy t) (∑ k ∈ range n, (ip ((sy t) (u t k))) F • u t k))) ((sy t) (∑ k ∈ range n, (ip ((sy t) (u t k))) F • u t k)) ≤ (ip ((sy t) (∑ k ∈ range n, (ip ((sy t) (u t k))) F • u t k))) F
    have := h t ht fun k => ip (sy t (u t k)) F
    --> this : 0 ≤ ∑ i ∈ range n, ∑ j ∈ range n, (ip ((sy t) (u t i))) F * (fun k l => (if k = l then 1 else 0) - (R2 ((sy t) (u t k))) ((sy t) (u t l))) i j * (ip ((sy t) (u t j))) F
    simp only [mul_sub, sub_mul, sum_sub_distrib, sub_nonneg] at this
    --> this : ∑ x ∈ range n, ∑ x_1 ∈ range n, (ip ((sy t) (u t x))) F * (R2 ((sy t) (u t x))) ((sy t) (u t x_1)) * (ip ((sy t) (u t x_1))) F ≤ ∑ x ∈ range n, ∑ x_1 ∈ range n, ((ip ((sy t) (u t x))) F * if x = x_1 then 1 else 0) * (ip ((sy t) (u t x_1))) F
    rw [map_sum (sy t), bil_sum]; lin
    --> ⊢ ∑ x ∈ range n, ∑ x_1 ∈ range n, (ip ((sy t) (u t x_1))) F * ((ip ((sy t) (u t x))) F * (R2 ((sy t) (u t x))) ((sy t) (u t x_1))) ≤ ∑ x ∈ range n, (ip ((sy t) (u t x))) F * (ip ((sy t) (u t x))) F
    convert this using 2 with k hk k hk
    --> k : ℕ;  hk : k ∈ range n
    --> ⊢ ∑ x ∈ range n, (ip ((sy t) (u t x))) F * ((ip ((sy t) (u t k))) F * (R2 ((sy t) (u t k))) ((sy t) (u t x))) = ∑ x ∈ range n, (ip ((sy t) (u t k))) F * (R2 ((sy t) (u t k))) ((sy t) (u t x)) * (ip ((sy t) (u t x))) F
    · exact sum_congr rfl fun _ _ => by ring
    --> k : ℕ;  hk : k ∈ range n
    --> ⊢ (ip ((sy t) (u t k))) F * (ip ((sy t) (u t k))) F = ∑ x ∈ range n, ((ip ((sy t) (u t k))) F * if k = x then 1 else 0) * (ip ((sy t) (u t x))) F
    · simp [mem_range.1 hk]
  obtain ⟨a, a1, a2⟩ := k 0 (by simp); obtain ⟨b, b1, b2⟩ := k 1 (by simp)
  --> a : H2;  a1 : (ip ((sy 0) a)) F = ∑ k ∈ range n, (ip ((sy 0) (u 0 k))) F * (ip ((sy 0) (u 0 k))) F
  --> a2 : (R2 ((sy 0) a)) ((sy 0) a) ≤ (ip ((sy 0) a)) F;  b : H2
  --> b1 : (ip ((sy 1) b)) F = ∑ k ∈ range n, (ip ((sy 1) (u 1 k))) F * (ip ((sy 1) (u 1 k))) F
  --> b2 : (R2 ((sy 1) b)) ((sy 1) b) ≤ (ip ((sy 1) b)) F
  have z := R2_sw (sy 0 a) (sy 1 b); simp [sw_sy, sn] at z
  --> z : (R2 ((sy 0) a)) ((sy 1) b) = -(R2 ((sy 0) a)) ((sy 1) b)
  have := baz2 F (sy 0 a + sy 1 b); lin at this
  --> this : 2 * ((ip ((sy 0) a)) F + (ip ((sy 1) b)) F) ≤ (V2 F) F + ((R2 ((sy 0) a)) ((sy 0) a) + (R2 ((sy 1) b)) ((sy 0) a) + ((R2 ((sy 0) a)) ((sy 1) b) + (R2 ((sy 1) b)) ((sy 1) b)))
  rw [e, sum_range_succ, sum_range_one]; /-> ⊢ ∑ k ∈ range n, (ip ((sy 0) (u 0 k))) F * (ip ((sy 0) (u 0 k))) F + ∑ k ∈ range n, (ip ((sy 1) (u 1 k))) F * (ip ((sy 1) (u 1 k))) F ≤ (V2 F) F -/ linarith [R2_comm (sy 0 a) (sy 1 b)]

section
variable {X : Type} [MeasureSpace X] {c a b : ℝ} {f g : Pm → X → ℝ}
def Avg (c : ℝ) (f : Pm → X → ℝ) (v : ℝ) : Prop := ∃ a : Pm → ℝ, (∀ π, HasI (f π) (a π)) ∧ v = c * ∑ π, a π
lemma Avg.add (h : Avg c f a) (k : Avg c g b) : Avg c (fun π x => f π x + g π x) (a + b) := by
  obtain ⟨a, h, rfl⟩ := h; obtain ⟨b, k, rfl⟩ := k; /-> a : Pm → ℝ;  h : ∀ (π : Pm), HasI (f π) (a π);  b : Pm → ℝ;  k : ∀ (π : Pm), HasI (g π) (b π)  ⊢ Avg c (fun π x => f π x + g π x) (c * ∑ π, a π + c * ∑ π, b π) -/ exact ⟨_, fun π => (h π).add (k π), by rw [sum_add_distrib, mul_add]⟩
lemma Avg.cmul (h : Avg c f a) (d : ℝ) : Avg c (fun π x => d * f π x) (d * a) := by
  obtain ⟨a, h, rfl⟩ := h; /-> a : Pm → ℝ;  h : ∀ (π : Pm), HasI (f π) (a π)  ⊢ Avg c (fun π x => d * f π x) (d * (c * ∑ π, a π)) -/ exact ⟨_, fun π => (h π).cmul d, by rw [← mul_sum, mul_left_comm]⟩
lemma Avg.sub (h : Avg c f a) (k : Avg c g b) : Avg c (fun π x => f π x - g π x) (a - b) := by simpa [sub_eq_add_neg] using h.add (k.cmul (-1))
lemma Avg.sum {ι} (s : Finset ι) {f : ι → Pm → X → ℝ} {a : ι → ℝ} (h : ∀ i, Avg c (f i) (a i)) : Avg c (fun π x => ∑ i ∈ s, f i π x) (∑ i ∈ s, a i) := by
  choose b h e using h; /-> b : ι → Pm → ℝ;  h : ∀ (i : ι) (π : Pm), HasI (f i π) (b i π);  e : ∀ (i : ι), a i = c * ∑ π, b i π -/ exact ⟨_, fun π => .sum s fun i => h i π, by rw [sum_comm, mul_sum]; /-> ⊢ ∑ i ∈ s, a i = ∑ i ∈ s, c * ∑ x, b i x -/ simp only [e]⟩
lemma Avg.le (h : Avg c f a) (k : Avg c g b) (hc : 0 ≤ c) (l : ∀ π x, f π x ≤ g π x) : a ≤ b := by
  obtain ⟨a, h, rfl⟩ := h; obtain ⟨b, k, rfl⟩ := k; /-> a : Pm → ℝ;  h : ∀ (π : Pm), HasI (f π) (a π);  b : Pm → ℝ;  k : ∀ (π : Pm), HasI (g π) (b π)  ⊢ c * ∑ π, a π ≤ c * ∑ π, b π -/ exact mul_le_mul_of_nonneg_left (sum_le_sum fun π _ => (h π).le (k π) (l π)) hc
end
lemma avg1 (ψ a b) : Avg (1 / 24) (fun π r => ip a (slb π ψ r) * ip b (slb π ψ r)) (rdm (1 / 24) (U1 ψ) a b) :=
  ⟨_, fun π => (ip_hasI (con a (U1 ψ π)) (con b (U1 ψ π))).congr fun r => by simp only [con_ap, ip_ap]; rfl, rdm_ap _ _ _ _⟩
lemma avg2 (ψ a b) : Avg (1 / 6) (fun π r => ip a (sl2 π ψ r) * ip b (sl2 π ψ r)) (rdm (1 / 6) (U2 ψ) a b) :=
  ⟨_, fun π => (ip_hasI (con a (U2 ψ π)) (con b (U2 ψ π))).congr fun r => by simp only [con_ap, ip_ap]; rfl, rdm_ap _ _ _ _⟩
lemma avg3 (ψ a b) : Avg (1 / 6) (fun π r => ip (con a (sl2 π ψ r)) (con b (sl2 π ψ r))) (4 * rdm (1 / 24) (U1 ψ) a b) :=
  ⟨_, fun π => (fub mp_cons (ip_hasI (con a (U1 ψ π)) (con b (U1 ψ π))).1).congr fun r => by simp only [con_ap, ip_ap]; rfl, by simp only [rdm_ap, ip_ap]; /-> ⊢ 4 * (1 / 24 * ∑ x, ∫ (x_1 : Fin 4 → Space), ↑((con a) (U1 ψ x)) x_1 * ↑((con b) (U1 ψ x)) x_1) = 1 / 6 * ∑ π, ∫ (z : Fin (3 + 1) → Space), ↑((con a) (U1 ψ π)) z * ↑((con b) (U1 ψ π)) z -/ ring⟩

def Om (ν : ℝ) (f g : NI Space) : ℝ := Tf f g / ν + ν / 2 * ip (io f) (io g)
lemma pen_le (n) (f : ℕ → NI Space) (u : ℕ → H1) {ν : ℝ} (h : 0 < ν) :
    V2 (∑ k ∈ range n, ten (io (f k)) (u k)) (∑ k ∈ range n, ten (io (f k)) (u k)) ≤ ∑ k ∈ range n, ∑ l ∈ range n, Om ν (f k) (f l) * ip (u k) (u l) := by
  rw [V2, Ok.form_ap]
  --> ⊢ ∫ (x : Space × Space), 1 / ‖x.1 - x.2‖ * (↑… x * ↑… x) ≤ …
  refine (fub (.id _) (ok_V.hasI _ _).1).le (.sum _ fun k => .sum _ fun l => (ip_hasI _ _).cmul _) fun y => ?_
  --> y : Space
  --> ⊢ ∫ (x : Space), 1 / ‖(id (x, y)).1 - (id (x, y)).2‖ * (… (id (x, y)) * … (id (x, y))) ≤ ∑ i ∈ range n, ∑ i_1 ∈ range n, Om ν (f i) (f i_1) * (↑(u i) y * ↑(u i_1) y)
  refine le_trans (le_of_eq ?_) ((hydrogen (∑ k ∈ range n, u k y • f k) y h).trans_eq ?_)
  --> ⊢ … = ((Vf y) (io (∑ k ∈ range n, ↑(u k) y • f k))) (io (∑ k ∈ range n, ↑(u k) y • f k))
  · rw [Vf, Ok.form_ap]; /-> ⊢ … = ∫ (x : Space), 1 / ‖x - y‖ * (↑… x * ↑… x) -/ simp [mul_comm]
  --> ⊢ (Tf (∑ k ∈ range n, ↑(u k) y • f k)) (∑ k ∈ range n, ↑(u k) y • f k) / ν + ν / 2 * (ip (io (∑ k ∈ range n, ↑(u k) y • f k))) (io (∑ k ∈ range n, ↑(u k) y • f k)) = …
  · rw [map_sum io]; simp only [bil_sum, sum_div, mul_sum, ← sum_add_distrib]
    --> ⊢ ∑ x ∈ range n, ∑ x_1 ∈ range n, ((Tf (↑(u x) y • f x)) (↑(u x_1) y • f x_1) / ν + ν / 2 * (ip (io (↑(u x) y • f x))) (io (↑(u x_1) y • f x_1))) = …
    exact sum_congr rfl fun _ _ => sum_congr rfl fun _ _ => by unfold Om; lin; /-> x✝² : x✝³ ∈ range n;  x✝ : x✝¹ ∈ range n  ⊢ ↑(u x✝¹) y * (↑(u x✝³) y * (Tf (f x✝³)) (f x✝¹)) / ν + ν / 2 * (↑(u x✝¹) y * (↑(u x✝³) y * (ip (io (f x✝³))) (io (f x✝¹)))) = ((Tf (f x✝³)) (f x✝¹) / ν + ν / 2 * (ip (io (f x✝³))) (io (f x✝¹))) * (↑(u x✝³) y * ↑(u x✝¹) y) -/ ring
def Op.adj (O : Op) (v : H2) : H2 := ∑ k ∈ range O.n, ten (O.g k) (con (io (O.f k)) v)
lemma Op.adj_ip (O : Op) (t w F) : ip (sy t w) (O.two F) = ip (sy t (O.adj (sy t w))) F := by
  have k (v F) : ip v (O.one F) = ip (O.adj v) F := by
    simp only [Op.one, Op.adj]; lin; /-> ⊢ ∑ x ∈ range O.n, (ip v) ((ten (io (O.f x))) ((con (O.g x)) F)) = ∑ d ∈ range O.n, (ip ((ten (O.g d)) ((con (io (O.f d))) v))) F -/ exact sum_congr rfl fun _ _ => by rw [ip_comm, ← ip_con, ip_comm, ip_con]
  rw [Op.two, map_add, ← ip_sw, sw_sy, sy_ap t (O.adj _)]; lin; /-> ⊢ (ip ((sy t) w)) (O.one F) + sn t * (ip ((sy t) w)) (O.one (sw F)) = (ip (O.adj ((sy t) w))) F + sn t * (ip (sw (O.adj ((sy t) w)))) F -/ rw [k, k, ip_sw]
def L2 (O : Op) (n : ℕ) (W : ℕ → ℕ → ℕ → ℝ) (w : ℕ → H2) (e : ℕ → H1) (m : ℕ) (η ν : ℝ) (γ : Bil H1) (D : Bil H2) : ℝ :=
  ∑ t ∈ range 2, ∑ a ∈ range n, ∑ b ∈ range n, W t a b * D (sy t (w a)) (sy t (w b))
  + 2 * ∑ t ∈ range 2, ∑ a ∈ range n, ∑ b ∈ range n, W t a b * D (sy t (w a)) (sy t (O.adj (sy t (w b))))
  - 2 * (1 + η) * ∑ k ∈ range O.n, ∑ l ∈ range O.n, ∑ r ∈ range m, ∑ s ∈ range m,
    ((V2 - Wf n W w) (ten (io (O.f k)) (e r)) (ten (io (O.f l)) (e s)) * D (ten (O.g k) (e r)) (ten (O.g l) (e s))
    + (V2 - Wf n W w) (ten (io (O.f k)) (e r)) (ten (e s) (io (O.f l))) * D (ten (O.g k) (e r)) (ten (e s) (O.g l)))
  - 4 * (1 + 1 / η) * ∑ k ∈ range O.n, ∑ l ∈ range O.n, Om ν (O.f k) (O.f l) * (4 * γ (O.g k) (O.g l) - Nk e m fun r s => D (ten (O.g k) r) (ten (O.g l) s))
lemma avg_sym (ψ) {P Q : H2 → ℝ} {a b} (h : Avg (1 / 6) (fun π r => P (sl2 π ψ r)) a) (k : Avg (1 / 6) (fun π r => Q (sl2 π ψ r)) b) (l : ∀ F, P F + P (sw F) ≤ Q F + Q (sw F)) : a ≤ b := by
  have e (π r) : sw (sl2 π ψ r) = sl2 (Equiv.swap 0 1 * π) ψ r := by
    ext x; rw [sw_ap]
    --> x : Space × Space  ⊢ ↑(sl2 π ψ r) (x.2, x.1) = ↑(sl2 (Equiv.swap 0 1 * π) ψ r) x
    refine congrArg (fun t : Cf => ψ (t ∘ π)) (a₂ := (Fin.cons x.1 (Fin.cons x.2 r) : Cf) ∘ Equiv.swap 0 1) ?_
    --> ⊢ Fin.cons (((x.2, x.1), r).1.1, Fin.cons ((x.2, x.1), r).1.2 ((x.2, x.1), r).2).1 (((x.2, x.1), r).1.1, Fin.cons ((x.2, x.1), r).1.2 ((x.2, x.1), r).2).2 = Fin.cons x.1 (Fin.cons x.2 r) ∘ ⇑(Equiv.swap 0 1)
    funext i; fin_cases i <;> rfl
  have s {P : H2 → ℝ} {a} (h : Avg (1 / 6) (fun π r => P (sl2 π ψ r)) a) : Avg (1 / 6) (fun π r => P (sw (sl2 π ψ r))) a := by
    obtain ⟨a, h, rfl⟩ := h; simp only [e]
    --> a : Pm → ℝ;  h : ∀ (π : Pm), HasI ((fun π r => P (sl2 π ψ r)) π) (a π)
    --> ⊢ Avg (1 / 6) (fun π r => P (sl2 (Equiv.swap 0 1 * π) ψ r)) (1 / 6 * ∑ π, a π)
    exact ⟨_, fun π => h _, congrArg _ (Equiv.sum_comp (Equiv.mulLeft (Equiv.swap 0 1)) a).symm⟩
  linarith [(h.add (s h)).le (k.add (s k)) (by simp) fun _ _ => l _]
lemma two_le (O : Op) (n W w e m) {η ν : ℝ} (hη : 0 < η) (hν : 0 < ν) (h : (∀ F G, Wf n W w F G = Wf n W w G F) ∧ ∀ F, 0 ≤ Wf n W w F F ∧ Wf n W w F F ≤ V2 F F)
    (ψ Ψ) (R : Repr5 (rdm (1 / 24) (U1 ψ)) (rdm (1 / 6) (U2 ψ)) Ψ) {b} (hb : Avg (1 / 6) (fun π r => O.Q2 (sl2 π ψ r)) b) :
    L2 O n W w e m η ν (rdm (1 / 24) (U1 ψ)) (rdm (1 / 6) (U2 ψ)) ≤ b := by
  unfold L2 Nk
  refine avg_sym ψ (P := fun F => ∑ t ∈ range 2, ∑ a ∈ range n, ∑ b ∈ range n, W t a b * (ip (sy t (w a)) F * ip (sy t (w b)) F)
    + 2 * ∑ t ∈ range 2, ∑ a ∈ range n, ∑ b ∈ range n, W t a b * (ip (sy t (w a)) F * ip (sy t (O.adj (sy t (w b)))) F)
    - 2 * (1 + η) * ∑ k ∈ range O.n, ∑ l ∈ range O.n, ∑ r ∈ range m, ∑ s ∈ range m,
      ((V2 - Wf n W w) (ten (io (O.f k)) (e r)) (ten (io (O.f l)) (e s)) * (ip (ten (O.g k) (e r)) F * ip (ten (O.g l) (e s)) F)
      + (V2 - Wf n W w) (ten (io (O.f k)) (e r)) (ten (e s) (io (O.f l))) * (ip (ten (O.g k) (e r)) F * ip (ten (e s) (O.g l)) F))
    - 4 * (1 + 1 / η) * ∑ k ∈ range O.n, ∑ l ∈ range O.n, Om ν (O.f k) (O.f l) * (ip (con (O.g k) F) (con (O.g l) F) - Nk e m fun r s => ip (ten (O.g k) r) F * ip (ten (O.g l) s) F))
    ((((Avg.sum _ fun _ => .sum _ fun _ => .sum _ fun _ => (avg2 ψ _ _).cmul _).add (.cmul (.sum _ fun _ => .sum _ fun _ => .sum _ fun _ => (avg2 ψ _ _).cmul _) _)).sub
    (.cmul (.sum _ fun _ => .sum _ fun _ => .sum _ fun _ => .sum _ fun _ => ((avg2 ψ _ _).cmul _).add ((avg2 ψ _ _).cmul _)) _)).sub
    (.cmul (.sum _ fun _ => .sum _ fun _ => .cmul ((avg3 ψ _ _).sub (.sub (.cmul (.sum _ fun _ => avg2 ψ _ _) _) (.sum _ fun _ => .sum _ fun _ => (avg2 ψ _ _).cmul _))) _) _)) hb fun F => ?_
  --> F : H2  ⊢ (long)
  simp only [← O.adj_ip, ← Wf_ap]
  obtain ⟨Δ, hΔ⟩ : ∃ Δ, V2 - Wf n W w = Δ := ⟨_, rfl⟩
  have d0 (u v) : Δ u v = V2 u v - Wf n W w u v := by rw [← hΔ]; /-> ⊢ ((V2 - Wf n W w) u) v = (V2 u) v - ((Wf n W w) u) v -/ lin
  have d1 (u v) : Δ u v = Δ v u := by rw [d0, d0, h.1, V2_comm]
  have d2 (u) : 0 ≤ Δ u u := by linarith [d0 u u, (h.2 u).2]
  have d3 (u v) : Δ (sw u) v = Δ u (sw v) := by
    simp only [d0, V2_sw, Wf_ap, ← ip_sw, sw_sy]; lin; /-> ⊢ (V2 u) (sw v) - ∑ x ∈ range 2, ∑ x_1 ∈ range n, ∑ x_2 ∈ range n, W x x_1 x_2 * (sn x * (ip ((sy x) (w x_1))) u * (ip ((sy x) (w x_2))) v) = (V2 u) (sw v) - ∑ x ∈ range 2, ∑ x_1 ∈ range n, ∑ x_2 ∈ range n, W x x_1 x_2 * ((ip ((sy x) (w x_1))) u * (sn x * (ip ((sy x) (w x_2))) v)) -/ simp only [mul_assoc, mul_left_comm (sn _)]
  rw [hΔ]
  let i (F : H2) := ∑ k ∈ range O.n, ∑ r ∈ range m, ip (ten (O.g k) (e r)) F • ten (io (O.f k)) (e r)
  let u (F : H2) (k) := con (O.g k) F - ∑ r ∈ range m, ip (ten (O.g k) (e r)) F • e r
  let o (F : H2) := ∑ k ∈ range O.n, ten (io (O.f k)) (u F k)
  have e1 (F) : O.one F = i F + o F := by simp [i, o, u, Op.one]
  have e2 (F : H2) : ∑ k ∈ range O.n, ∑ l ∈ range O.n, ∑ r ∈ range m, ∑ s ∈ range m,
      (Δ (ten (io (O.f k)) (e r)) (ten (io (O.f l)) (e s)) * (ip (ten (O.g k) (e r)) F * ip (ten (O.g l) (e s)) F)
      + Δ (ten (io (O.f k)) (e r)) (ten (e s) (io (O.f l))) * (ip (ten (O.g k) (e r)) F * ip (ten (e s) (O.g l)) F)) = Δ (i F) (i F) + Δ (i F) (sw (i (sw F))) := by
    simp only [i, map_sum sw, bil_sum, ← sum_add_distrib]
    --> ⊢ … = ∑ x ∈ range O.n, ∑ x_1 ∈ range O.n, ∑ x_2 ∈ range m, ∑ x_3 ∈ range m, ((Δ ((ip ((ten (O.g x)) (e x_2))) F • (ten (io (O.f x))) (e x_2))) ((ip ((ten (O.g x_1)) (e x_3))) F • (ten (io (O.f x_1))) (e x_3)) + (Δ ((ip ((ten (O.g x)) (e x_2))) F • (ten (io (O.f x))) (e x_2))) (sw ((ip ((ten (O.g x_1)) (e x_3))) (sw F) • (ten (io (O.f x_1))) (e x_3))))
    iterate 4 refine sum_congr rfl fun _ _ => ?_
    --> x✝⁶ : x✝⁷ ∈ range O.n;  x✝⁴ : x✝⁵ ∈ range O.n;  x✝² : x✝³ ∈ range m;  x✝ : x✝¹ ∈ range m  ⊢ (long)
    lin; simp only [← ip_sw, sw_ten]; ring
  have e3 (F : H2) (k l) : ip (con (O.g k) F) (con (O.g l) F) - Nk e m (fun r s => ip (ten (O.g k) r) F * ip (ten (O.g l) s) F) = ip (u F k) (u F l) := by
    simp only [u, map_sub, LinearMap.sub_apply, bil_sum, Nk]; lin; simp only [ip_comm (con _ F) (e _), ip_con]
    simp only [mul_comm (ip (ten (O.g l) _) F) (ip (ten (O.g k) _) F), show ∀ r s, ip (ten (O.g l) (e s)) F * (ip (ten (O.g k) (e r)) F * ip (e r) (e s)) = ip (e r) (e s) * (ip (ten (O.g k) (e r)) F * ip (ten (O.g l) (e s)) F) from fun _ _ => by ring]; ring
  simp only [e2, e3]
  have p (F) : V2 (o F) (o F) ≤ _ := pen_le O.n O.f (u F) hν
  --> p : ∀ (F : H2), (V2 (o F)) (o F) ≤ ∑ k ∈ range O.n, ∑ l ∈ range O.n, Om ν (O.f k) (O.f l) * (ip (u F k)) (u F l)
  --> ⊢ (long)
  grw [← p, ← p]
  --> ⊢ ((Wf n W w) F) F + 2 * ((Wf n W w) F) (O.two F) - 2 * (1 + η) * ((Δ (i F)) (i F) + (Δ (i F)) (sw (i (sw F)))) - 4 * (1 + 1 / η) * (V2 (o F)) (o F) + (((Wf n W w) (sw F)) (sw F) + 2 * ((Wf n W w) (sw F)) (O.two (sw F)) - 2 * (1 + η) * ((Δ (i (sw F))) (i (sw F)) + (Δ (i (sw F))) (sw (i (sw (sw F))))) - 4 * (1 + 1 / η) * (V2 (o (sw F))) (o (sw F))) ≤ O.Q2 F + O.Q2 (sw F)
  have e4 : O.two (sw F) = sw (O.two F) := by simp [Op.two, add_comm]
  have e5 : O.two F = (i F + sw (i (sw F))) + (o F + sw (o (sw F))) := by simp only [Op.two, e1, map_add]; /-> ⊢ i F + o F + (sw (i (sw F)) + sw (o (sw F))) = i F + sw (i (sw F)) + (o F + sw (o (sw F))) -/ abel
  have q : Δ (O.two F) (O.two F) ≤ (1 + η) * Δ (i F + sw (i (sw F))) (i F + sw (i (sw F))) + (1 + 1 / η) * (2 * V2 (o F) (o F) + 2 * V2 (o (sw F)) (o (sw F))) := by
    have : Δ (o F + sw (o (sw F))) (o F + sw (o (sw F))) ≤ 2 * V2 (o F) (o F) + 2 * V2 (o (sw F)) (o (sw F)) := by
      rw [d0]; refine (sub_le_self _ (h.2 _).1).trans ?_
      --> ⊢ (V2 (o F + sw (o (sw F)))) (o F + sw (o (sw F))) ≤ 2 * (V2 (o F)) (o F) + 2 * (V2 (o (sw F))) (o (sw F))
      have := V2_pos (o F - sw (o (sw F))); lin at this ⊢; simp only [V2_sw, sw_sw] at this ⊢; /-> this : 0 ≤ (V2 (o F)) (o F) - (V2 (o (sw F))) (sw (o F)) - ((V2 (o F)) (sw (o (sw F))) - (V2 (o (sw F))) (o (sw F)))  ⊢ (V2 (o F)) (o F) + (V2 (o (sw F))) (sw (o F)) + ((V2 (o F)) (sw (o (sw F))) + (V2 (o (sw F))) (o (sw F))) ≤ … -/ linarith
    grw [← this, e5]; generalize i F + _ = a; generalize o F + _ = b
    --> hb : Avg (1 / 6) (fun π r => O.Q2 (sl2 π ψ r)) b✝;  a b : BD (Space × Space)
    --> ⊢ (Δ (a + b)) (a + b) ≤ (1 + η) * (Δ a) a + (1 + 1 / η) * (Δ b) b
    have := d2 (η • a - b); lin at this ⊢; field_simp; /-> this : 0 ≤ η * (η * (Δ a) a - (Δ b) a) - (η * (Δ a) b - (Δ b) b)  ⊢ ((Δ a) a + (Δ b) a + ((Δ a) b + (Δ b) b)) * η ≤ (Δ a) a * η * (1 + η) + (Δ b) b * (η + 1) -/ linarith
  have a := d2 (F + O.two F); have b := d2 (sw F + O.two (sw F)); have c : Δ (O.two (sw F)) (O.two (sw F)) = Δ (O.two F) (O.two F) := by rw [e4, d3, sw_sw]
  --> hb : Avg (1 / 6) (fun π r => O.Q2 (sl2 π ψ r)) b✝;  a : 0 ≤ (Δ (F + O.two F)) (F + O.two F)
  --> b : 0 ≤ (Δ (sw F + O.two (sw F))) (sw F + O.two (sw F))
  lin at a b q; simp only [d3 (i _), sw_sw] at q ⊢
  --> a : 0 ≤ (Δ F) F + (Δ (O.two F)) F + ((Δ F) (O.two F) + (Δ (O.two F)) (O.two F))
  --> b : 0 ≤ (Δ (sw F)) (sw F) + (Δ (O.two (sw F))) (sw F) + ((Δ (sw F)) (O.two (sw F)) + (Δ (O.two (sw F))) (O.two (sw F)))
  --> q : (Δ (O.two F)) (O.two F) ≤ (1 + η) * ((Δ (i F)) (i F) + (Δ (i (sw F))) (sw (i F)) + ((Δ (i F)) (sw (i (sw F))) + (Δ (i (sw F))) (i (sw F)))) + …
  --> ⊢ … + (… - 2 * (1 + η) * ((Δ (i (sw F))) (i (sw F)) + (Δ (i (sw F))) (sw (i F))) - …) ≤ O.Q2 F + O.Q2 (sw F)
  unfold Op.Q2; /-> ⊢ … ≤ (V2 F) F + 2 * (V2 F) (O.two F) + ((V2 (sw F)) (sw F) + 2 * (V2 (sw F)) (O.two (sw F))) -/ linarith [d0 F F, d0 F (O.two F), d0 (sw F) (sw F), d0 (sw F) (O.two (sw F)), d1 F (O.two F), d1 (sw F) (O.two (sw F))]

lemma tot_le (O : Op) (n W w e m) {η ν : ℝ} (hη : 0 < η) (hν : 0 < ν) (h : (∀ F G, Wf n W w F G = Wf n W w G F) ∧ ∀ F, 0 ≤ Wf n W w F F ∧ Wf n W w F F ≤ V2 F F)
    (l ε : ℝ) (M : ℕ) (k : ℕ → ℕ → ℝ) (nc : ℕ → ℕ) (L : ∀ c, Fin (nc c) → H1)
    (h1 : ∀ f, ε * ip (io f) (io f) + ∑ p ∈ range M, ∑ q ∈ range M, k p q * (ip (e p) (io f) * ip (e q) (io f)) + ∑ c ∈ range 2, ∑ a, ip (L c a) (io f) * ip (L c a) (io f) ≤ O.Q1 l f)
    {φ} (s : St φ) : ∃ γ D Ψ, Repr5 γ D Ψ ∧
    ENN + (ε * 5 + ∑ p ∈ range M, ∑ q ∈ range M, k p q * γ (e p) (e q) + ∑ c ∈ range 2, ∑ a, γ (L c a) (L c a)) + 1 / 2 * L2 O n W w e m η ν γ D ≤ O.tot l s.1 := by
  obtain ⟨Ψ, R⟩ := ex_rep (io φ) s.2.1 s.2.2
  --> Ψ : FS 5;  R : Repr5 (rdm (1 / 24) (U1 (io φ))) (rdm (1 / 6) (U2 (io φ))) Ψ
  obtain ⟨a, b, ha, hb, t⟩ := O.split l s
  --> a b : Pm → ℝ;  ha : ∀ (π : Pm), HasI (fun r => O.Q1 l (sln π φ r)) (a π)
  --> hb : ∀ (π : Pm), HasI (fun r => O.Q2 (sl2 π (io φ) r)) (b π)
  --> t : O.tot l ⋯ = ENN + 1 / 24 * ∑ π, a π + 1 / 2 * (1 / 6 * ∑ π, b π)
  refine ⟨_, _, Ψ, R, ?_⟩
  --> ⊢ ENN + (ε * 5 + ∑ p ∈ range M, ∑ q ∈ range M, k p q * ((rdm (1 / 24) (U1 (io φ))) (e p)) (e q) + ∑ c ∈ range 2, ∑ a, ((rdm (1 / 24) (U1 (io φ))) (L c a)) (L c a)) + 1 / 2 * L2 O n W w e m η ν (rdm (1 / 24) (U1 (io φ))) (rdm (1 / 6) (U2 (io φ))) ≤ O.tot l ⋯
  rw [t]; grw [two_le O n W w e m hη hν h _ _ R ⟨b, hb, rfl⟩]
  --> ⊢ … + 1 / 2 * (1 / 6 * ∑ π, b π) ≤ ENN + 1 / 24 * ∑ π, a π + 1 / 2 * (1 / 6 * ∑ π, b π)
  have n : Avg (1 / 24) (fun π r => ip (slb π (io φ) r) (slb π (io φ) r)) 5 := ⟨_, fun π => I_ip π _ _, by rw [s.2.2]; /-> ⊢ 5 = 1 / 24 * ∑ π, 1 -/ norm_num [Fintype.card_perm, Nat.factorial]⟩
  refine add_le_add (add_le_add le_rfl ?_) le_rfl
  --> ⊢ … + … ≤ 1 / 24 * ∑ π, a π
  exact (((n.cmul _).add (.sum _ fun _ => .sum _ fun _ => (avg1 _ _ _).cmul _)).add (.sum _ fun _ => .sum _ fun _ => avg1 _ _ _)).le ⟨a, ha, rfl⟩ (by simp) fun π r => h1 (sln π φ r)
end
end

/-! ## Gaussian integrals -/
section
open MeasureTheory Finset Filter Topology Real
noncomputable section

def F0 (T : ℝ) : ℝ := ∫ u in (0 : ℝ)..1, exp (-T * u ^ 2)
def Lap (σ d t : ℝ) : ℝ := exp (-(t / (1 + σ * t) * d)) / √(1 + σ * t) ^ 3
def CV (σ d : ℝ) : ℝ := 2 / √(π * σ) * F0 (d / σ)
def CR (σ d : ℝ) : ℝ := (σ * exp (-(d / σ)) + (2 * d + σ) * F0 (d / σ)) / √(π * σ)
section
variable {X : Type} [MeasureSpace X] [SFinite (volume : Measure X)] {ρ R : X → ℝ} {σ d Z : ℝ}
lemma cou_gen (mρ : Measurable ρ) (mR : Measurable R) (pρ : ∀ x, 0 ≤ ρ x) (pR : ∀ x, 0 ≤ R x) (hσ : 0 < σ) {L g : ℝ → ℝ} (cg : Continuous g)
    (h : ∀ t > 0, HasI (fun x => ρ x * exp (-(t * R x ^ 2))) (L t)) (e : ∀ u r, 0 < r → r ^ 2 = 1 - u ^ 2 → L (u ^ 2 / (σ * r ^ 2)) = r ^ 3 * g u) :
    ∫ x, 1 / R x * ρ x = 2 / √(π * σ) * ∫ u in (0 : ℝ)..1, g u := by
  let φ (u : ℝ) := u / (√σ * √(1 - u ^ 2))
  have po {u : ℝ} (h : u ∈ Set.Ioo 0 1) : 0 < 1 - u ^ 2 := by nlinarith [h.1, h.2]
  have dφ (u) (h : u ∈ Set.Ioo (0 : ℝ) 1) : HasDerivWithinAt φ (1 / (√σ * √(1 - u ^ 2) ^ 3)) (Set.Ioo 0 1) u := by
    have p := po h
    --> p : 0 < 1 - u ^ 2
    refine (((hasDerivAt_id' u).fun_div ((((hasDerivAt_pow 2 u).const_sub 1).sqrt p.ne').const_mul √σ) (by positivity)).congr_deriv ?_).hasDerivWithinAt
    --> ⊢ (1 * (√σ * √(1 - u ^ 2)) - u * (√σ * (-(↑2 * u ^ (2 - 1)) / (2 * √(1 - u ^ 2))))) / (√σ * √(1 - u ^ 2)) ^ 2 = 1 / (√σ * √(1 - u ^ 2) ^ 3)
    field_simp; rw [sq_sqrt p.le]; norm_num; /-> ⊢ (1 - u ^ 2) * 2 + u * 2 * u = 2 -/ ring
  have inj : Set.InjOn φ (Set.Ioo 0 1) := StrictMonoOn.injOn fun a ha b hb l => by
    --> a : ℝ;  ha : a ∈ Set.Ioo 0 1;  b : ℝ;  hb : b ∈ Set.Ioo 0 1;  l : a < b  ⊢ φ a < φ b
    have := po ha; have := po hb; have := ha.1; have := hb.1
    --> this✝² : 0 < 1 - a ^ 2;  this✝¹ : 0 < 1 - b ^ 2;  this✝ : 0 < a;  this : 0 < b
    exact div_lt_div₀ l (by gcongr) (by positivity) (by positivity)
  have im : φ '' Set.Ioo 0 1 = Set.Ioi 0 := by
    refine Set.Subset.antisymm (Set.image_subset_iff.2 fun u h => ?_) fun t (h : 0 < t) => ?_
    --> u : ℝ;  h : u ∈ Set.Ioo 0 1  ⊢ u ∈ φ ⁻¹' Set.Ioi 0
    · have := po h; have := h.1; change 0 < u / _; /-> this✝ : 0 < 1 - u ^ 2;  this : 0 < u  ⊢ 0 < u / (√σ * √(1 - u ^ 2)) -/ positivity
    --> t : ℝ;  h : 0 < t  ⊢ t ∈ φ '' Set.Ioo 0 1
    · refine ⟨√σ * t / √(1 + σ * t ^ 2), ⟨by positivity, (div_lt_one (by positivity)).2 (lt_sqrt_of_sq_lt (by rw [mul_pow, sq_sqrt hσ.le]; linarith))⟩, ?_⟩
      --> ⊢ φ (√σ * t / √(1 + σ * t ^ 2)) = t
      have : 1 - (√σ * t / √(1 + σ * t ^ 2)) ^ 2 = (1 + σ * t ^ 2)⁻¹ := by rw [div_pow, mul_pow, sq_sqrt hσ.le, sq_sqrt (by positivity)]; field_simp; /-> ⊢ 1 + σ * t ^ 2 - σ * t ^ 2 = 1 -/ ring
      simp only [φ, this, sqrt_inv]; /-> ⊢ √σ * t / √(1 + σ * t ^ 2) / (√σ * (√(1 + σ * t ^ 2))⁻¹) = t -/ field_simp
  let J (t : ℝ) := ∫ x, ρ x * exp (-(t ^ 2 * R x ^ 2))
  have eq : Set.EqOn (fun u => g u / √σ) (fun u => |1 / (√σ * √(1 - u ^ 2) ^ 3)| • J (φ u)) (Set.Ioo 0 1) := fun u hu => by
    --> u : ℝ;  hu : u ∈ Set.Ioo 0 1
    --> ⊢ (fun u => g u / √σ) u = (fun u => |1 / (√σ * √(1 - u ^ 2) ^ 3)| • J (φ u)) u
    have p := po hu; have := hu.1
    --> p : 0 < 1 - u ^ 2;  this : 0 < u
    simp only [J]; rw [(h _ (by positivity)).2, abs_of_pos (by positivity), div_pow, mul_pow, sq_sqrt hσ.le, e _ _ (by positivity) (sq_sqrt p.le), smul_eq_mul]; /-> ⊢ g u / √σ = 1 / (√σ * √(1 - u ^ 2) ^ 3) * (√(1 - u ^ 2) ^ 3 * g u) -/ field_simp
  have iJ : IntegrableOn J (Set.Ioi 0) := by
    rw [← im, integrableOn_image_iff_integrableOn_abs_deriv_smul measurableSet_Ioo dφ inj]
    --> ⊢ IntegrableOn (fun x => |1 / (√σ * √(1 - x ^ 2) ^ 3)| • J (φ x)) (Set.Ioo 0 1) volume
    exact ((cg.div_const _).integrableOn_Icc.mono_set Set.Ioo_subset_Icc_self).congr_fun eq measurableSet_Ioo
  have vJ : ∫ t in Set.Ioi 0, J t = (∫ u in (0 : ℝ)..1, g u) / √σ := by
    rw [← im, integral_image_eq_integral_abs_deriv_smul measurableSet_Ioo dφ inj, ← setIntegral_congr_fun measurableSet_Ioo eq, integral_div, intervalIntegral.integral_of_le zero_le_one, integral_Ioc_eq_integral_Ioo]
  simp only [J] at vJ
  --> vJ : ∫ (t : ℝ) in Set.Ioi 0, ∫ (x : X), ρ x * rexp (-(t ^ 2 * R x ^ 2)) = (∫ (u : ℝ) in 0..1, g u) / √σ
  rw [integral_integral_swap ((integrable_prod_iff (Measurable.aestronglyMeasurable (by fun_prop))).2
    ⟨(ae_restrict_mem measurableSet_Ioi).mono fun t (p : 0 < t) => (h _ (pow_pos p 2)).1, by simpa [abs_of_nonneg (pρ _)] using! iJ⟩)] at vJ
  --> vJ : ∫ (y : X), ∫ (x : ℝ) in Set.Ioi 0, ρ y * rexp (-(x ^ 2 * R y ^ 2)) ∂volume = (∫ (u : ℝ) in 0..1, g u) / √σ
  have k (x) : ∫ t in Set.Ioi 0, ρ x * exp (-(t ^ 2 * R x ^ 2)) = √π / 2 * (1 / R x * ρ x) := by
    simp only [mul_comm _ (R x ^ 2), ← neg_mul]; rw [integral_const_mul, integral_gaussian_Ioi, sqrt_div pi_pos.le, sqrt_sq (pR x)]; /-> ⊢ ρ x * (√π / R x / 2) = √π / 2 * (1 / R x * ρ x) -/ ring
  simp only [k] at vJ; rw [integral_const_mul, eq_div_iff (by positivity)] at vJ
  --> vJ : (√π / 2 * ∫ (a : X), 1 / R a * ρ a) * √σ = ∫ (u : ℝ) in 0..1, g u
  rw [← vJ, sqrt_mul pi_pos.le]; generalize ∫ x, 1 / R x * ρ x = I; /-> I : ℝ  ⊢ I = 2 / (√π * √σ) * (√π / 2 * I * √σ) -/ field_simp
lemma lap_sub (hσ : 0 < σ) {u r : ℝ} (p : 0 < r) (e : r ^ 2 = 1 - u ^ 2) : 1 + σ * (u ^ 2 / (σ * r ^ 2)) = (r ^ 2)⁻¹ ∧ Lap σ d (u ^ 2 / (σ * r ^ 2)) = r ^ 3 * exp (-(d / σ) * u ^ 2) := by
  have : 1 + σ * (u ^ 2 / (σ * r ^ 2)) = (r ^ 2)⁻¹ := by field_simp; /-> ⊢ r ^ 2 + u ^ 2 = 1 -/ linarith
  refine ⟨this, ?_⟩; rw [Lap, this, sqrt_inv, sqrt_sq p.le]; /-> ⊢ rexp (-(u ^ 2 / (σ * r ^ 2) / (r ^ 2)⁻¹ * d)) / r⁻¹ ^ 3 = r ^ 3 * rexp (-(d / σ) * u ^ 2) -/ field_simp
lemma cou_V (mρ : Measurable ρ) (mR : Measurable R) (pρ : ∀ x, 0 ≤ ρ x) (pR : ∀ x, 0 ≤ R x) (hσ : 0 < σ)
    (h : ∀ t > 0, HasI (fun x => ρ x * exp (-(t * R x ^ 2))) (Z * Lap σ d t)) : ∫ x, 1 / R x * ρ x = Z * CV σ d := by
  rw [cou_gen mρ mR pρ pR hσ (g := fun u => Z * exp (-(d / σ) * u ^ 2)) (by fun_prop) h fun u r p e => by rw [(lap_sub hσ p e).2]; /-> u r : ℝ;  p : 0 < r;  e : r ^ 2 = 1 - u ^ 2  ⊢ Z * (r ^ 3 * rexp (-(d / σ) * u ^ 2)) = r ^ 3 * (Z * rexp (-(d / σ) * u ^ 2)) -/ ring,
    intervalIntegral.integral_const_mul, CV, F0, mul_left_comm]
lemma cou_R (mρ : Measurable ρ) (mR : Measurable R) (pρ : ∀ x, 0 ≤ ρ x) (pR : ∀ x, 0 ≤ R x) (hσ : 0 < σ)
    (h : ∀ t > 0, HasI (fun x => ρ x * exp (-(t * R x ^ 2))) (Z * Lap σ d t)) : ∫ x, R x * ρ x = Z * CR σ d := by
  have k (t : ℝ) (p : t > 0) : HasI (fun x => R x ^ 2 * ρ x * exp (-(t * R x ^ 2))) (Z * Lap σ d t * (3 / 2 * σ / (1 + σ * t) + d / (1 + σ * t) ^ 2)) := by
    obtain ⟨a, b⟩ := hasDerivAt_integral_of_dominated_loc_of_deriv_le (μ := volume) (x₀ := t) (F := fun t x => -(ρ x * exp (-(t * R x ^ 2)))) (F' := fun t x => R x ^ 2 * ρ x * exp (-(t * R x ^ 2)))
      (Ioi_mem_nhds (half_lt_self p)) (.of_forall fun _ => Measurable.aestronglyMeasurable (by fun_prop)) (h t p).1.neg (Measurable.aestronglyMeasurable (by fun_prop))
      (.of_forall fun x s (q : t / 2 < s) => by
        --> x : X;  s : ℝ;  q : t / 2 < s
        --> ⊢ ‖R x ^ 2 * ρ x * rexp (-(s * R x ^ 2))‖ ≤ 4 / t * (ρ x * rexp (-(t / 4 * R x ^ 2)))
        have := pρ x
        --> this : 0 ≤ ρ x
        rw [norm_of_nonneg (by positivity)]
        --> ⊢ R x ^ 2 * ρ x * rexp (-(s * R x ^ 2)) ≤ 4 / t * (ρ x * rexp (-(t / 4 * R x ^ 2)))
        calc _ ≤ (4 / t * exp (t / 4 * R x ^ 2)) * ρ x * exp (-(t / 2 * R x ^ 2)) := by
              gcongr; rw [div_mul_eq_mul_div, le_div_iff₀ p]; /-> ⊢ R x ^ 2 * t ≤ 4 * rexp (t / 4 * R x ^ 2) -/ linarith [add_one_le_exp (t / 4 * R x ^ 2)]
          _ = 4 / t * (ρ x * (exp (t / 4 * R x ^ 2) * exp (-(t / 2 * R x ^ 2)))) := by ring
          _ = _ := by rw [← exp_add]; congr 3; /-> ⊢ t / 4 * R x ^ 2 + -(t / 2 * R x ^ 2) = -(t / 4 * R x ^ 2) -/ ring)
      ((h (t / 4) (by positivity)).1.const_mul (4 / t)) (.of_forall fun x s _ => ((((hasDerivAt_id' s).mul_const (R x ^ 2)).fun_neg.exp.const_mul (ρ x)).fun_neg).congr_deriv (by ring))
    --> a : Integrable (fun x => R x ^ 2 * ρ x * rexp (-(t * R x ^ 2))) volume
    --> b : HasDerivAt (fun n => ∫ (a : X), -(ρ a * rexp (-(n * R a ^ 2)))) (∫ (a : X), R a ^ 2 * ρ a * rexp (-(t * R a ^ 2))) t
    have q : 0 < 1 + σ * t := by positivity
    have l := ((hasDerivAt_id' t).const_mul σ).const_add 1
    --> l : HasDerivAt (fun x => 1 + σ * x) (σ * 1) t
    have c := (((((hasDerivAt_id' t).fun_div l q.ne').mul_const d).fun_neg.exp.fun_div ((l.sqrt q.ne').fun_pow 3) (by positivity)).const_mul Z).fun_neg
    --> c : HasDerivAt (fun i => -(Z * (rexp (-(i / (1 + σ * i) * d)) / √(1 + σ * i) ^ 3))) (-(Z * ((rexp (-(t / (1 + σ * t) * d)) * -((1 * (1 + σ * t) - t * (σ * 1)) / (1 + σ * t) ^ 2 * d) * √(1 + σ * t) ^ 3 - rexp (-(t / (1 + σ * t) * d)) * (↑3 * √(1 + σ * t) ^ (3 - 1) * (σ * 1 / (2 * √(1 + σ * t))))) / (√(1 + σ * t) ^ 3) ^ 2))) t
    refine ⟨a, (b.unique (c.congr_of_eventuallyEq ((eventually_gt_nhds p).mono fun s q => by simp only [integral_neg, (h s q).2, Lap]))).trans ?_⟩
    --> ⊢ -(Z * ((rexp (-(t / (1 + σ * t) * d)) * -((1 * (1 + σ * t) - t * (σ * 1)) / (1 + σ * t) ^ 2 * d) * √(1 + σ * t) ^ 3 - rexp (-(t / (1 + σ * t) * d)) * (↑3 * √(1 + σ * t) ^ (3 - 1) * (σ * 1 / (2 * √(1 + σ * t))))) / (√(1 + σ * t) ^ 3) ^ 2)) = Z * Lap σ d t * …
    rw [Lap]; generalize exp _ = E
    --> E : ℝ
    --> ⊢ -(Z * ((E * … * √(1 + σ * t) ^ 3 - E * …) / (√(1 + σ * t) ^ 3) ^ 2)) = Z * (E / √(1 + σ * t) ^ 3) * …
    have r := sqrt_pos.2 q; have e := sq_sqrt q.le; generalize √(1 + σ * t) = s at r e ⊢
    --> s : ℝ;  r : 0 < s;  e : s ^ 2 = 1 + σ * t
    --> ⊢ -(Z * ((… * s ^ 3 - E * (↑3 * s ^ (3 - 1) * (σ * 1 / (2 * s)))) / (s ^ 3) ^ 2)) = Z * (E / s ^ 3) * …
    rw [show 1 * (1 + σ * t) - t * (σ * 1) = 1 by ring, ← e]; norm_num; field_simp; /-> ⊢ -(Z * E * (-(d * 2) - s ^ 2 * 3 * σ)) = Z * E * (s ^ 2 * 3 * σ + d * 2) -/ ring
  have e (x) : R x * ρ x = 1 / R x * (R x ^ 2 * ρ x) := by
    by_cases z : R x = 0
    --> z : R x = 0
    · simp [z]
    --> z : ¬R x = 0
    · field_simp
  simp only [e]
  --> ⊢ ∫ (x : X), 1 / R x * (R x ^ 2 * ρ x) = Z * CR σ d
  rw [cou_gen (by fun_prop) mR (fun x => mul_nonneg (sq_nonneg _) (pρ x)) pR hσ
    (g := fun u => Z * (d + σ / 2) * exp (-(d / σ) * u ^ 2) + Z * (σ - 3 / 2 * σ * u ^ 2 - 2 * d * u ^ 2 + d * u ^ 4) * exp (-(d / σ) * u ^ 2)) (by fun_prop) k
    fun u r p e => by rw [(lap_sub hσ p e).2, (lap_sub (d := d) hσ p e).1, inv_pow, div_inv_eq_mul, div_inv_eq_mul, e]; /-> u r : ℝ;  p : 0 < r;  e : r ^ 2 = 1 - u ^ 2  ⊢ Z * (r ^ 3 * rexp (-(d / σ) * u ^ 2)) * (3 / 2 * σ * (1 - u ^ 2) + d * (1 - u ^ 2) ^ 2) = r ^ 3 * (Z * (d + σ / 2) * rexp (-(d / σ) * u ^ 2) + Z * (σ - 3 / 2 * σ * u ^ 2 - 2 * d * u ^ 2 + d * u ^ 4) * rexp (-(d / σ) * u ^ 2)) -/ ring,
    intervalIntegral.integral_add (Continuous.intervalIntegrable (by fun_prop) _ _) (Continuous.intervalIntegrable (by fun_prop) _ _), intervalIntegral.integral_const_mul, ← F0,
    intervalIntegral.integral_eq_sub_of_hasDerivAt (fun u _ => ((((hasDerivAt_id' u).fun_sub ((hasDerivAt_pow 3 u).div_const 2)).fun_mul ((hasDerivAt_pow 2 u).const_mul (-(d / σ))).exp).const_mul (Z * σ)).congr_deriv
      (by norm_num; field_simp; ring)) (Continuous.intervalIntegrable (by fun_prop) _ _), CR]
  --> ⊢ 2 / √(π * σ) * (Z * (d + σ / 2) * F0 (d / σ) + (Z * σ * ((1 - 1 ^ 3 / 2) * rexp (-(d / σ) * 1 ^ 2)) - Z * σ * ((0 - 0 ^ 3 / 2) * rexp (-(d / σ) * 0 ^ 2)))) = Z * ((σ * rexp (-(d / σ)) + (2 * d + σ) * F0 (d / σ)) / √(π * σ))
  norm_num; /-> ⊢ 2 / √(π * σ) * (Z * (d + σ / 2) * F0 (d / σ) + Z * σ * (1 / 2 * rexp (-(d / σ)))) = … -/ ring
end

section
variable {E : Type} [NormedAddCommGroup E] [NormedSpace ℝ E] [FiniteDimensional ℝ E] [MeasureSpace E] [BorelSpace E] [Wt E]
structure PD (Q : Bil E) : Prop where
  comm : ∀ x y, Q x y = Q y x
  pos : ∀ x ≠ 0, 0 < Q x x
  w : ∀ x : E, exp (-(5 * ‖x‖)) ≤ Wt.w x
def Ga (Q : Bil E) (s x : E) : ℝ := exp (-Q (x - s) (x - s))
def EB (P : E → ℝ) : Prop := Continuous P ∧ ∃ C k, 0 ≤ C ∧ 0 ≤ k ∧ ∀ x, |P x| ≤ C * exp (k * ‖x‖)
lemma EB.const (c : ℝ) : EB fun _ : E => c := ⟨continuous_const, |c|, 0, by simp⟩
lemma EB.mul {P R : E → ℝ} (h : EB P) (k : EB R) : EB fun x => P x * R x := by
  obtain ⟨a, C, c, _, _, h⟩ := h; obtain ⟨b, D, d, _, _, k⟩ := k
  --> a : Continuous[PseudoMetricSpace.toUniformSpace.toTopologicalSpace, _] P;  C c : ℝ;  left✝³ : 0 ≤ C
  --> left✝² : 0 ≤ c;  h : ∀ (x : E), |P x| ≤ C * rexp (c * ‖x‖)
  --> b : Continuous[PseudoMetricSpace.toUniformSpace.toTopologicalSpace, _] R;  D d : ℝ;  left✝¹ : 0 ≤ D
  --> left✝ : 0 ≤ d;  k : ∀ (x : E), |R x| ≤ D * rexp (d * ‖x‖)
  refine ⟨a.mul b, C * D, c + d, by positivity, by positivity, fun x => ?_⟩
  --> x : E  ⊢ |(fun x => P x * R x) x| ≤ C * D * rexp ((c + d) * ‖x‖)
  rw [abs_mul, add_mul, exp_add, mul_mul_mul_comm]; /-> ⊢ |P x| * |R x| ≤ C * rexp (c * ‖x‖) * (D * rexp (d * ‖x‖)) -/ exact mul_le_mul (h x) (k x) (abs_nonneg _) (by positivity)
lemma EB.aff (l : E →ₗ[ℝ] ℝ) (s : E) : EB fun x => l (x - s) := by
  refine ⟨l.continuous_of_finiteDimensional.comp (continuous_sub_right s), ‖l.toContinuousLinearMap‖ * exp ‖s‖, 1, by positivity, by simp, fun x => (l.toContinuousLinearMap.le_opNorm _).trans ?_⟩
  --> x : E
  --> ⊢ ‖LinearMap.toContinuousLinearMap l‖ * ‖x - s‖ ≤ ‖LinearMap.toContinuousLinearMap l‖ * rexp ‖s‖ * rexp (1 * ‖x‖)
  rw [mul_assoc, ← exp_add]; gcongr; /-> ⊢ ‖x - s‖ ≤ rexp (‖s‖ + 1 * ‖x‖) -/ linarith [add_one_le_exp (‖s‖ + 1 * ‖x‖), norm_sub_le x s]
lemma bil_clm (Q : Bil E) : ∃ L : E →L[ℝ] E →L[ℝ] ℝ, ∀ x y, Q x y = L x y :=
  ⟨LinearMap.toContinuousLinearMap (LinearMap.toContinuousLinearMap.toLinearMap ∘ₗ Q), fun _ _ => rfl⟩
variable {Q : Bil E}
lemma Ga_sm (Q : Bil E) (s) : ContDiff ℝ (⊤ : ℕ∞) (Ga Q s) := by obtain ⟨L, e⟩ := bil_clm Q; unfold Ga; simp only [e]; /-> L : E →L[ℝ] E →L[ℝ] ℝ;  e : ∀ (x y : E), (Q x) y = (L x) y  ⊢ ContDiff ℝ ↑⊤ fun x => rexp (-(L (x - s)) (x - s)) -/ fun_prop
lemma PD.bd (h : PD Q) (s) {P} (p : EB P) : Bd fun x => P x * Ga Q s x := by
  obtain ⟨c, hc, l⟩ : ∃ c > 0, ∀ x, c * ‖x‖ ^ 2 ≤ Q x x := by
    obtain ⟨L, e⟩ := bil_clm Q
    --> L : E →L[ℝ] E →L[ℝ] ℝ;  e : ∀ (x y : E), (Q x) y = (L x) y
    obtain ⟨c, hc, l⟩ := (isCompact_sphere (0 : E) 1).exists_forall_le' (f := fun x => Q x x) (a := 0) (by simp only [e]; fun_prop) fun x m => h.pos x (by rintro rfl; /-> m : 0 ∈ Metric.sphere 0 1  ⊢ False -/ simp at m)
    --> c : ℝ;  hc : 0 < c;  l : ∀ b ∈ Metric.sphere 0 1, c ≤ (Q b) b
    refine ⟨c, hc, fun x => ?_⟩
    --> x : E
    by_cases z : x = 0
    --> z : x = 0
    · simp [z]
    --> z : ¬x = 0
    have := l (‖x‖⁻¹ • x) (by simp [norm_smul, z]); have n := norm_pos_iff.2 z
    --> this : c ≤ (Q (‖x‖⁻¹ • x)) (‖x‖⁻¹ • x);  n : 0 < ‖x‖
    lin at this; field_simp at this; /-> this : c * ‖x‖ ^ 2 ≤ (Q x) x -/ linarith
  obtain ⟨a, C, k, hC, hk, p⟩ := p
  --> a : Continuous[PseudoMetricSpace.toUniformSpace.toTopologicalSpace, _] P;  C k : ℝ;  hC : 0 ≤ C
  --> hk : 0 ≤ k;  p : ∀ (x : E), |P x| ≤ C * rexp (k * ‖x‖)
  refine ⟨(a.mul (Ga_sm Q s).continuous).measurable, C * exp ((k + 5) * ‖s‖ + (k + 5) ^ 2 / (4 * c)), by positivity, fun x => ?_⟩
  --> x : E  ⊢ |(fun x => P x * Ga Q s x) x| ≤ C * rexp ((k + 5) * ‖s‖ + (k + 5) ^ 2 / (4 * c)) * Wt.w x
  dsimp only; rw [abs_mul, Ga, abs_exp]; grw [p x, ← h.w x]; rw [mul_assoc, mul_assoc, ← exp_add, ← exp_add]
  --> ⊢ C * rexp (k * ‖x‖ + -(Q (x - s)) (x - s)) ≤ C * rexp ((k + 5) * ‖s‖ + (k + 5) ^ 2 / (4 * c) + -(5 * ‖x‖))
  refine mul_le_mul_of_nonneg_left (exp_le_exp.2 ?_) hC
  --> ⊢ k * ‖x‖ + -(Q (x - s)) (x - s) ≤ (k + 5) * ‖s‖ + (k + 5) ^ 2 / (4 * c) + -(5 * ‖x‖)
  have : (k + 5) * ‖x - s‖ - c * ‖x - s‖ ^ 2 ≤ (k + 5) ^ 2 / (4 * c) := by rw [le_div_iff₀ (by positivity)]; /-> ⊢ ((k + 5) * ‖x - s‖ - c * ‖x - s‖ ^ 2) * (4 * c) ≤ (k + 5) ^ 2 -/ linarith [sq_nonneg (k + 5 - 2 * c * ‖x - s‖)]
  linarith [l (x - s), mul_le_mul_of_nonneg_left (norm_sub_norm_le x s) (by positivity : 0 ≤ k + 5)]
lemma PD.dv (h : PD Q) (s v) : dv v (Ga Q s) = fun x => -2 * Q v (x - s) * Ga Q s x := by
  obtain ⟨L, e⟩ := bil_clm Q; ext x
  --> L : E →L[ℝ] E →L[ℝ] ℝ;  e : ∀ (x y : E), (Q x) y = (L x) y;  x : E
  --> ⊢ _root_.dv v (Ga Q s) x = -2 * (Q v) (x - s) * Ga Q s x
  have a := (hasFDerivAt_id (𝕜 := ℝ) x).sub_const s
  --> a : HasFDerivAt (fun x => id x - s) (ContinuousLinearMap.id ℝ E) x
  have b := ((L.hasFDerivAt.comp x a).clm_apply a).fun_neg.exp
  --> b : HasFDerivAt (fun x => rexp (-((⇑L ∘ fun x => id x - s) x) (id x - s))) (rexp (-((⇑L ∘ fun x => id x - s) x) (id x - s)) • -((⇑L ∘ fun x => id x - s) x ∘SL ContinuousLinearMap.id ℝ E + (L ∘SL ContinuousLinearMap.id ℝ E).flip (id x - s))) x
  have c := h.comm v (x - s)
  --> c : (Q v) (x - s) = (Q (x - s)) v
  unfold _root_.dv Ga; simp only [e] at c ⊢; erw [b.fderiv]; simp [-map_sub, c]; /-> c : (L v) (x - s) = (L (x - s)) v  ⊢ -(rexp (-(L (x - s)) (x - s)) * (L (x - s)) v) + -(rexp (-(L (x - s)) (x - s)) * (L (x - s)) v) = -(2 * (L (x - s)) v * rexp (-(L (x - s)) (x - s))) -/ ring
lemma PD.nice (h : PD Q) (s) : Nice (Ga Q s) :=
  ⟨Ga_sm Q s, by simpa using h.bd s (.const 1), fun v => by rw [h.dv]; /-> ⊢ Bd fun x => -2 * (Q v) (x - s) * Ga Q s x -/ exact h.bd s ((EB.const _).mul (.aff _ _))⟩
lemma PD.ibp [(volume : Measure E).IsAddHaarMeasure] (h : PD Q) (s u) {P} (p : EB P) (df : Differentiable ℝ P) (c) (e : ∀ x, fderiv ℝ P x u = c) :
    HasI (fun x => P x * (-2 * Q u (x - s) * Ga Q s x)) (-c * ∫ x, Ga Q s x) := by
  have i : Integrable fun x => P x * (-2 * Q u (x - s) * Ga Q s x) := by simpa only [mul_assoc] using (h.bd s (p.mul ((EB.const (-2)).mul (.aff (Q u) s)))).int
  have d (x) : fderiv ℝ (Ga Q s) x u = _ := congrFun (h.dv s u) x
  --> d : ∀ (x : E), (fderiv ℝ (Ga Q s) x) u = -2 * (Q u) (x - s) * Ga Q s x
  have := integral_mul_fderiv_eq_neg_fderiv_mul_of_integrable (μ := volume) (f := P) (g := Ga Q s) (v := u) (by simp only [e]; /-> ⊢ Integrable (fun x => c * Ga Q s x) volume -/ exact (h.bd s (.const c)).int)
    (by simpa only [d] using i) (h.bd s p).int (fun x _ => df x) fun x _ => (h.nice s).df x
  --> this : ∫ (x : E), P x * (fderiv ℝ (Ga Q s) x) u = -∫ (x : E), (fderiv ℝ P x) u * Ga Q s x
  simp only [d, e] at this; /-> this : ∫ (x : E), P x * (-2 * (Q u) (x - s) * Ga Q s x) = -∫ (x : E), c * Ga Q s x -/ exact ⟨i, by rw [this, integral_const_mul, neg_mul]⟩
lemma ga_pair [(volume : Measure E).IsAddHaarMeasure] {A B C : Bil E} (a : PD A) (b : PD B) (c : PD C) (e : ∀ x y, C x y = A x y + B x y) (s t m : E) (hm : ∀ v, A v (s - m) = B v (m - t)) :
    (∀ x, Ga A s x * Ga B t x = exp (-A (s - t) (s - m)) * Ga C m x) ∧ ∀ v u, (∀ x, C x u = B x v) →
    ∫ x, dv v (Ga A s) x * dv v (Ga B t) x = exp (-A (s - t) (s - m)) * (∫ x, Ga C m x) * (2 * A v u - 4 * A v (s - m) ^ 2) := by
  have p (x) : Ga A s x * Ga B t x = exp (-A (s - t) (s - m)) * Ga C m x := by
    simp only [Ga, ← exp_add, e]; congr 1
    --> ⊢ -(A (x - s)) (x - s) + -(B (x - t)) (x - t) = -(A (s - t)) (s - m) + -((A (x - m)) (x - m) + (B (x - m)) (x - m))
    have h1 := hm x; have h2 := hm m; have h3 := hm t; lin at h1 h2 h3 ⊢
    --> h1 : (A x) s - (A x) m = (B x) m - (B x) t;  h2 : (A m) s - (A m) m = (B m) m - (B m) t
    --> h3 : (A t) s - (A t) m = (B t) m - (B t) t
    --> ⊢ -((A x) x - (A s) x - ((A x) s - (A s) s)) + -((B x) x - (B t) x - ((B x) t - (B t) t)) = -((A s) s - (A t) s - ((A s) m - (A t) m)) + -((A x) x - (A m) x - ((A x) m - (A m) m) + ((B x) x - (B m) x - ((B x) m - (B m) m)))
    linarith [a.comm x s, a.comm x m, a.comm s m, b.comm x t, b.comm x m, b.comm t m]
  refine ⟨p, fun v u hu => ?_⟩
  --> v u : E;  hu : ∀ (x : E), (C x) u = (B x) v
  have l (x) : HasFDerivAt (fun x => A v (x - s)) _ x := (A v).toContinuousLinearMap.hasFDerivAt.comp x ((hasFDerivAt_id x).sub_const s)
  --> l : ∀ (x : E), HasFDerivAt (fun x => (A v) (x - s)) (LinearMap.toContinuousLinearMap (A v) ∘SL ContinuousLinearMap.id ℝ E) x
  have i1 := c.ibp m u (.aff (A v) s) (fun x => (l x).differentiableAt) (A v u) fun x => by rw [(l x).fderiv]; /-> x : E  ⊢ (LinearMap.toContinuousLinearMap (A v) ∘SL ContinuousLinearMap.id ℝ E) u = (A v) u -/ rfl
  --> i1 : HasI (fun x => (A v) (x - s) * (-2 * (C u) (x - m) * Ga C m x)) (-(A v) u * ∫ (x : E), Ga C m x)
  have i2 := c.ibp m (v - u) (.const 1) (by fun_prop) 0 (by simp)
  --> i2 : HasI (fun x => 1 * (-2 * (C (v - u)) (x - m) * Ga C m x)) (-0 * ∫ (x : E), Ga C m x)
  have i3 : HasI (Ga C m) _ := ⟨(c.nice m).bd.int, rfl⟩
  --> i3 : HasI (Ga C m) (∫ (x : E), Ga C m x)
  refine (((((i1.cmul (-2)).add (i2.cmul (-2 * A v (s - m)))).add (i3.cmul (-4 * A v (s - m) ^ 2))).cmul (exp (-A (s - t) (s - m)))).congr fun x => ?_).2.trans (by ring)
  --> x : E
  --> ⊢ rexp (-(A (s - t)) (s - m)) * (-2 * ((A v) (x - s) * (-2 * (C u) (x - m) * Ga C m x)) + -2 * (A v) (s - m) * (1 * (-2 * (C (v - u)) (x - m) * Ga C m x)) + -4 * (A v) (s - m) ^ 2 * Ga C m x) = dv v (Ga A s) x * dv v (Ga B t) x
  simp only [a.dv, b.dv]; rw [mul_mul_mul_comm (-2 * A v (x - s)), p, map_sub C, LinearMap.sub_apply, c.comm u, hu, b.comm (x - m), e,
    show B v (x - t) = B v (x - m) + A v (s - m) by rw [hm]; lin; ring, show A v (x - s) = A v (x - m) - A v (s - m) by lin; ring]; /-> ⊢ rexp (-(A (s - t)) (s - m)) * (-2 * (((A v) (x - m) - (A v) (s - m)) * (-2 * (B v) (x - m) * Ga C m x)) + -2 * (A v) (s - m) * (1 * (-2 * ((A v) (x - m) + (B v) (x - m) - (B v) (x - m)) * Ga C m x)) + -4 * (A v) (s - m) ^ 2 * Ga C m x) = -2 * ((A v) (x - m) - (A v) (s - m)) * (-2 * ((B v) (x - m) + (A v) (s - m))) * (rexp (-(A (s - t)) (s - m)) * Ga C m x) -/ ring
end

def Nd (v d : ℝ) : ℝ := exp (-(d / (2 * v))) / √(2 * π * v) ^ 3
def Ng (v : ℝ) (c x : Space) : ℝ := Nd v (‖x - c‖ ^ 2)
lemma Ng_nice {v : ℝ} (h : 0 < v) (c) : Nice (Ng v c) := by
  have p : PD ((2 * v)⁻¹ • innerₗ Space) := ⟨fun x y => by simp [real_inner_comm], fun x z => by have := norm_pos_iff.2 z; simp; positivity, fun x => exp_le_exp.2 (by linarith [norm_nonneg x])⟩
  convert (p.nice c).cmul (√(2 * π * v) ^ 3)⁻¹ using 2 with x
  --> x : Space  ⊢ Ng v c x = (√(2 * π * v) ^ 3)⁻¹ * Ga ((2 * v)⁻¹ • innerₗ Space) c x
  simp only [Ng, Nd, Ga, LinearMap.smul_apply, innerₗ_apply_apply, real_inner_self_eq_norm_sq, smul_eq_mul, div_eq_inv_mul]
lemma int_g3 {a : ℝ} (h : 0 < a) : ∫ x : Space, exp (-a * ‖x‖ ^ 2) = √(π / a) ^ 3 := …  -- left out, as it's much like another proof
lemma Ng_int {v : ℝ} (h : 0 < v) (c) : HasI (Ng v c) 1 := by
  refine ⟨(Ng_nice h c).bd.int, (integral_sub_right_eq_self (fun x : Space => Nd v (‖x‖ ^ 2)) c).trans ?_⟩
  --> ⊢ ∫ (x : Space), Nd v (‖x‖ ^ 2) ∂volume = 1
  simp only [Nd]; rw [integral_div]; simp only [div_eq_inv_mul _ (2 * v), ← neg_mul]
  --> ⊢ (∫ (a : Space), rexp (-(2 * v)⁻¹ * ‖a‖ ^ 2) ∂volume) / √(2 * π * v) ^ 3 = 1
  rw [int_g3 (by positivity), show π / (2 * v)⁻¹ = 2 * π * v by field_simp, div_self (by positivity)]
lemma Ng_mul {v w : ℝ} (h : 0 < v) (k : 0 < w) (a b x : Space) : Ng v a x * Ng w b x = Nd (v + w) (‖a - b‖ ^ 2) * Ng (v * w / (v + w)) ((v + w)⁻¹ • (w • a + v • b)) x := by
  simp only [Ng, Nd]; rw [div_mul_div_comm, div_mul_div_comm, ← exp_add, ← exp_add, ← mul_pow, ← mul_pow, ← sqrt_mul (by positivity), ← sqrt_mul (by positivity)]
  --> ⊢ rexp (-(‖x - a‖ ^ 2 / (2 * v)) + -(‖x - b‖ ^ 2 / (2 * w))) / √(2 * π * v * (2 * π * w)) ^ 3 = rexp (-(‖a - b‖ ^ 2 / (2 * (v + w))) + -(‖x - (v + w)⁻¹ • (w • a + v • b)‖ ^ 2 / (2 * (v * w / (v + w))))) / √(2 * π * (v + w) * (2 * π * (v * w / (v + w)))) ^ 3
  congr 2
  --> ⊢ -(‖x - a‖ ^ 2 / (2 * v)) + -(‖x - b‖ ^ 2 / (2 * w)) = -(‖a - b‖ ^ 2 / (2 * (v + w))) + …
  · simp only [nsq]; simp; field_simp; ring
  --> ⊢ √(2 * π * v * (2 * π * w)) = √(2 * π * (v + w) * (2 * π * (v * w / (v + w))))
  · congr 1; /-> ⊢ 2 * π * v * (2 * π * w) = 2 * π * (v + w) * (2 * π * (v * w / (v + w))) -/ field_simp
lemma Ng_ov {v w : ℝ} (h : 0 < v) (k : 0 < w) (a b) : HasI (fun x => Ng v a x * Ng w b x) (Nd (v + w) (‖a - b‖ ^ 2)) := by
  simp only [Ng_mul h k]; /-> ⊢ HasI (fun x => Nd (v + w) (‖a - b‖ ^ 2) * Ng (v * w / (v + w)) ((v + w)⁻¹ • (w • a + v • b)) x) (Nd (v + w) (‖a - b‖ ^ 2)) -/ simpa only [mul_one] using (Ng_int (v := v * w / (v + w)) (by positivity) _).cmul (Nd (v + w) (‖a - b‖ ^ 2))
lemma Ng_lap {v t : ℝ} (h : 0 < v) (k : 0 < t) (a b) : HasI (fun x => Ng v a x * exp (-(t * ‖x - b‖ ^ 2))) (Lap (2 * v) (‖a - b‖ ^ 2) t) := by
  convert (Ng_ov h (w := 1 / (2 * t)) (by positivity) a b).cmul (√(2 * π * (1 / (2 * t))) ^ 3) using 1
  --> ⊢ … = fun x => √(2 * π * (1 / (2 * t))) ^ 3 * (Ng v a x * Ng (1 / (2 * t)) b x)
  · funext x; simp only [Ng, Nd]; /-> x : Space  ⊢ rexp (-(‖x - a‖ ^ 2 / (2 * v))) / √(2 * π * v) ^ 3 * rexp (-(t * ‖x - b‖ ^ 2)) = √(2 * π * (1 / (2 * t))) ^ 3 * (rexp (-(‖x - a‖ ^ 2 / (2 * v))) / √(2 * π * v) ^ 3 * (rexp (-(‖x - b‖ ^ 2 / (2 * (1 / (2 * t))))) / √(2 * π * (1 / (2 * t))) ^ 3)) -/ field_simp
  --> ⊢ Lap (2 * v) (‖a - b‖ ^ 2) t = √(2 * π * (1 / (2 * t))) ^ 3 * Nd (v + 1 / (2 * t)) (‖a - b‖ ^ 2)
  · rw [Nd, show 2 * π * (v + 1 / (2 * t)) = 2 * π * (1 / (2 * t)) * (1 + 2 * v * t) by field_simp; ring, sqrt_mul' _ (y := 1 + 2 * v * t) (by positivity), Lap,
      show 2 * (v + 1 / (2 * t)) = (1 + 2 * v * t) / t by field_simp; ring]; /-> ⊢ rexp (-(t / (1 + 2 * v * t) * ‖a - b‖ ^ 2)) / √(1 + 2 * v * t) ^ 3 = √(2 * π * (1 / (2 * t))) ^ 3 * (rexp (-(‖a - b‖ ^ 2 / ((1 + 2 * v * t) / t))) / (√(2 * π * (1 / (2 * t))) * √(1 + 2 * v * t)) ^ 3) -/ field_simp
lemma Ng_pos (v c x) : 0 ≤ Ng v c x := by unfold Ng Nd; /-> ⊢ 0 ≤ rexp (-(‖x - c‖ ^ 2 / (2 * v))) / √(2 * π * v) ^ 3 -/ positivity
@[fun_prop] lemma Ng_cont (v c) : Continuous (Ng v c) := by unfold Ng Nd; /-> ⊢ Continuous fun x => rexp (-(‖x - c‖ ^ 2 / (2 * v))) / √(2 * π * v) ^ 3 -/ fun_prop
lemma Ng_1 {v : ℝ} (h : 0 < v) (a b) : ∫ x, 1 / ‖x - b‖ * Ng v a x = CV (2 * v) (‖a - b‖ ^ 2) ∧ ∫ x, ‖x - b‖ * Ng v a x = CR (2 * v) (‖a - b‖ ^ 2) := by
  rw [← one_mul (CV _ _), ← one_mul (CR _ _)]
  --> ⊢ … = 1 * CV (2 * v) (‖a - b‖ ^ 2) ∧ ∫ (x : Space), ‖x - b‖ * Ng v a x = 1 * CR (2 * v) (‖a - b‖ ^ 2)
  constructor <;> [apply cou_V; apply cou_R] <;> first | fun_prop | exact Ng_pos _ _ | (intros; positivity) | (intro t k; rw [one_mul]; exact Ng_lap h k a b)
lemma Ng_2 {v w : ℝ} (h : 0 < v) (k : 0 < w) (a b) : ∫ x : Space × Space, 1 / ‖x.1 - x.2‖ * (Ng v a x.1 * Ng w b x.2) = CV (2 * v + 2 * w) (‖a - b‖ ^ 2) ∧
    ∫ x : Space × Space, ‖x.1 - x.2‖ * (Ng v a x.1 * Ng w b x.2) = CR (2 * v + 2 * w) (‖a - b‖ ^ 2) := by
  have l (t : ℝ) (p : t > 0) : HasI (fun x : Space × Space => Ng v a x.1 * Ng w b x.2 * exp (-(t * ‖x.1 - x.2‖ ^ 2))) (1 * Lap (2 * v + 2 * w) (‖a - b‖ ^ 2) t) := by
    have i : Integrable fun x : Space × Space => Ng v a x.1 * Ng w b x.2 * exp (-(t * ‖x.1 - x.2‖ ^ 2)) :=
      ((Ng_nice h a).bd.ten (Ng_nice k b).bd).int.mul_bdd (c := 1) (Continuous.aestronglyMeasurable (by fun_prop)) (.of_forall fun x => by simp; /-> x : Space × Space  ⊢ 0 ≤ t * ‖x.1 - x.2‖ ^ 2 -/ positivity)
    refine ⟨i, (fub (.id _) i).2.symm.trans ?_⟩
    --> ⊢ ∫ (x : Space), (fun y => ∫ (x : Space), Ng v a (id (x, y)).1 * Ng w b (id (x, y)).2 * rexp (-(t * ‖(id (x, y)).1 - (id (x, y)).2‖ ^ 2))) x = 1 * Lap (2 * v + 2 * w) (‖a - b‖ ^ 2) t
    refine (((Ng_lap k (t := t / (1 + 2 * v * t)) (by positivity) b a).cmul (√(1 + 2 * v * t) ^ 3)⁻¹).congr fun y => ?_).2.trans ?_
    --> y : Space  ⊢ (√(1 + 2 * v * t) ^ 3)⁻¹ * (Ng w b y * rexp (-(t / (1 + 2 * v * t) * ‖y - a‖ ^ 2))) = …
    · simp only [id, mul_right_comm _ (Ng w b y)]; rw [integral_mul_const, (Ng_lap h p a y).2, Lap, norm_sub_rev]; /-> ⊢ (√(1 + 2 * v * t) ^ 3)⁻¹ * (Ng w b y * rexp (-(t / (1 + 2 * v * t) * ‖a - y‖ ^ 2))) = rexp (-(t / (1 + 2 * v * t) * ‖a - y‖ ^ 2)) / √(1 + 2 * v * t) ^ 3 * Ng w b y -/ ring
    --> ⊢ (√(1 + 2 * v * t) ^ 3)⁻¹ * Lap (2 * w) (‖b - a‖ ^ 2) (t / (1 + 2 * v * t)) = …
    · rw [Lap, Lap, show 1 + 2 * w * (t / (1 + 2 * v * t)) = (1 + (2 * v + 2 * w) * t) / (1 + 2 * v * t) by field_simp; ring, sqrt_div (by positivity), norm_sub_rev]; /-> ⊢ (√(1 + 2 * v * t) ^ 3)⁻¹ * (rexp (-(t / (1 + 2 * v * t) / ((1 + (2 * v + 2 * w) * t) / (1 + 2 * v * t)) * ‖a - b‖ ^ 2)) / (√(1 + (2 * v + 2 * w) * t) / √(1 + 2 * v * t)) ^ 3) = 1 * (rexp (-(t / (1 + (2 * v + 2 * w) * t) * ‖a - b‖ ^ 2)) / √(1 + (2 * v + 2 * w) * t) ^ 3) -/ field_simp
  rw [← one_mul (CV _ _), ← one_mul (CR _ _)]
  --> ⊢ … = 1 * CV (2 * v + 2 * w) (‖a - b‖ ^ 2) ∧ … = 1 * CR (2 * v + 2 * w) (‖a - b‖ ^ 2)
  have m1 : Measurable fun x : Space × Space => Ng v a x.1 * Ng w b x.2 := by fun_prop
  have m2 : Measurable fun x : Space × Space => ‖x.1 - x.2‖ := by fun_prop
  exact ⟨cou_V m1 m2 (fun _ => mul_nonneg (Ng_pos _ _ _) (Ng_pos _ _ _)) (fun _ => norm_nonneg _) (by positivity) l,
    cou_R m1 m2 (fun _ => mul_nonneg (Ng_pos _ _ _) (Ng_pos _ _ _)) (fun _ => norm_nonneg _) (by positivity) l⟩
end
end

/-! ## Correlated Gaussians -/
section
open MeasureTheory Finset Filter Topology Real Matrix
noncomputable section
abbrev M5 := Matrix (Fin 5) (Fin 5) ℝ
def mv (A : M5) : Cf →ₗ[ℝ] Cf := LinearMap.pi fun i => ∑ j, A i j • LinearMap.proj j
lemma mv_ap (A x i) : mv A x i = ∑ j, A i j • x j := by simp [mv]
lemma mv_mul (A B x) : mv (A * B) x = mv A (mv B x) := by
  funext i; simp only [mv_ap, Matrix.mul_apply, sum_smul, smul_sum, mul_smul]; /-> i : Fin 5  ⊢ ∑ j, ∑ x_1, A i x_1 • B x_1 j • x j = ∑ x_1, ∑ x_2, A i x_1 • B x_1 x_2 • x x_2 -/ exact sum_comm
def Qm (A : M5) : Bil Cf := ∑ i, (innerₗ Space).compl₁₂ (LinearMap.proj i) (LinearMap.proj i ∘ₗ mv A)
lemma Qm_ap (A x y) : Qm A x y = ∑ i, inner ℝ (x i) (mv A y i) := by simp [Qm]
attribute [irreducible] mv Qm
lemma Qm_sum (A x y) : Qm A x y = ∑ i, ∑ j, A i j * inner ℝ (x i) (y j) := by simp only [Qm_ap, mv_ap, inner_sum, inner_smul_right]
lemma Qm_add (A B x y) : Qm (A + B) x y = Qm A x y + Qm B x y := by simp only [Qm_sum, Matrix.add_apply, add_mul, sum_add_distrib]
open MatrixOrder in
lemma pd_fac {n} {A : Matrix (Fin n) (Fin n) ℝ} (h : A.PosDef) : ∃ B : Matrix (Fin n) (Fin n) ℝ, A = Bᵀ * B ∧ B.det ≠ 0 := by
  obtain ⟨B, e⟩ := CStarAlgebra.nonneg_iff_eq_star_mul_self.1 h.posSemidef.nonneg
  --> B : Matrix (Fin n) (Fin n) ℝ;  e : A = star B * B
  exact ⟨B, e, fun z => h.det_pos.ne' (by simp [e, z])⟩
lemma mv_det (B : M5) : LinearMap.det (mv B) = B.det ^ 3 := by
  let b := (Pi.basis fun _ : Fin 5 => (EuclideanSpace.basisFun (Fin 3) ℝ).toBasis).reindex (Equiv.sigmaEquivProd _ _)
  have : LinearMap.toMatrix b b (mv B) = blockDiagonal fun _ : Fin 3 => B := by
    ext ⟨i, k⟩ ⟨j, l⟩; /-> i : Fin 5;  k : Fin 3;  j : Fin 5;  l : Fin 3  ⊢ (LinearMap.toMatrix b b) (mv B) (i, k) (j, l) = blockDiagonal (fun x => B) (i, k) (j, l) -/ simp [LinearMap.toMatrix_apply, b, mv_ap, blockDiagonal_apply, Pi.single_apply]
  --> this : (LinearMap.toMatrix b b) (mv B) = blockDiagonal fun x => B
  rw [← LinearMap.det_toMatrix b, this]; /-> ⊢ (blockDiagonal fun x => B).det = det B ^ 3 -/ simp
lemma Qm_fac (B : M5) (x) : Qm (Bᵀ * B) x x = ∑ i, ‖mv B x i‖ ^ 2 := by
  rw [Qm_ap, mv_mul]; simp only [← real_inner_self_eq_norm_sq, mv_ap Bᵀ, inner_sum]; rw [sum_comm]
  --> ⊢ ∑ y, ∑ x_1, inner ℝ (x x_1) (Bᵀ x_1 y • (mv B) x y) = ∑ x_1, inner ℝ ((mv B) x x_1) ((mv B) x x_1)
  refine sum_congr rfl fun i _ => ?_
  --> i : Fin 5;  x✝ : i ∈ univ
  --> ⊢ ∑ x_1, inner ℝ (x x_1) (Bᵀ x_1 i • (mv B) x i) = inner ℝ ((mv B) x i) ((mv B) x i)
  nth_rw 2 [mv_ap]; /-> ⊢ ∑ x_1, inner ℝ (x x_1) (Bᵀ x_1 i • (mv B) x i) = inner ℝ (∑ j, B i j • x j) ((mv B) x i) -/ simp only [sum_inner, inner_smul_right, real_inner_smul_left, transpose_apply]
lemma Qm_pd {A : M5} (h : A.PosDef) : PD (Qm A) := by
  refine ⟨fun x y => ?_, fun x z => ?_, fun x => ?_⟩
  --> x y : Cf  ⊢ ((Qm A) x) y = ((Qm A) y) x
  · rw [Qm_sum, Qm_sum, sum_comm]; /-> ⊢ ∑ y_1, ∑ x_1, A x_1 y_1 * inner ℝ (x x_1) (y y_1) = ∑ i, ∑ j, A i j * inner ℝ (y i) (x j) -/ exact sum_congr rfl fun i _ => sum_congr rfl fun j _ => by rw [← h.1.apply i j, real_inner_comm]; /-> i : Fin 5;  x✝¹ : i ∈ univ;  j : Fin 5;  x✝ : j ∈ univ  ⊢ A j i * inner ℝ (y i) (x j) = star (A j i) * inner ℝ (y i) (x j) -/ rfl
  --> x : Cf;  z : x ≠ 0  ⊢ 0 < ((Qm A) x) x
  · obtain ⟨B, rfl, d⟩ := pd_fac h
    --> B : Matrix (Fin 5) (Fin 5) ℝ;  d : B.det ≠ 0;  h : (Bᵀ * B).PosDef  ⊢ 0 < ((Qm (Bᵀ * B)) x) x
    obtain ⟨i, hi⟩ : ∃ i, mv B x i ≠ 0 := by
      by_contra! c; apply z
      --> c : ∀ (i : Fin 5), (mv B) x i = 0  ⊢ x = 0
      have := mv_mul B⁻¹ B x; rw [show mv B x = 0 from funext c, nonsing_inv_mul _ d.isUnit, map_zero] at this
      --> this : (mv 1) x = 0
      funext i; /-> i : Fin 5  ⊢ x i = 0 i -/ simpa [mv_ap, Matrix.one_apply] using congrFun this i
    rw [Qm_fac]; /-> ⊢ 0 < ∑ i, ‖(mv B) x i‖ ^ 2 -/ exact sum_pos' (fun _ _ => sq_nonneg _) ⟨i, mem_univ _, by positivity⟩
  --> x : Cf  ⊢ rexp (-(5 * ‖x‖)) ≤ Wt.w x
  · simp only [wN, wS, ← exp_sum, exp_le_exp, Fin.sum_univ_five]; have := norm_le_pi_norm x; /-> this : ∀ (i : Fin 5), ‖x i‖ ≤ ‖x‖  ⊢ -(5 * ‖x‖) ≤ -‖x 0‖ + -‖x 1‖ + -‖x 2‖ + -‖x 3‖ + -‖x 4‖ -/ linarith [this 0, this 1, this 2, this 3, this 4]
lemma Qm_int {A : M5} (h : A.PosDef) (m) : HasI (Ga (Qm A) m) (√π ^ 15 / √A.det ^ 3) := by
  refine ⟨((Qm_pd h).nice m).bd.int, (integral_sub_right_eq_self (fun x => exp (-Qm A x x)) m).trans ?_⟩
  --> ⊢ ∫ (x : Cf), rexp (-((Qm A) x) x) ∂volume = √π ^ 15 / √(det A) ^ 3
  obtain ⟨B, rfl, d⟩ := pd_fac h
  --> B : Matrix (Fin 5) (Fin 5) ℝ;  d : B.det ≠ 0;  h : (Bᵀ * B).PosDef
  --> ⊢ ∫ (x : Cf), rexp (-((Qm (Bᵀ * B)) x) x) ∂volume = √π ^ 15 / √(Bᵀ * B).det ^ 3
  simp only [Qm_fac]
  --> ⊢ ∫ (x : Cf), rexp (-∑ i, ‖(mv B) x i‖ ^ 2) ∂volume = √π ^ 15 / √(Bᵀ * B).det ^ 3
  rw [← integral_map (f := fun x : Cf => exp (-∑ i, ‖x i‖ ^ 2)) (mv B).continuous_of_finiteDimensional.aemeasurable (Continuous.aestronglyMeasurable (by fun_prop)),
    Measure.map_linearMap_addHaar_eq_smul_addHaar _ (by rw [mv_det]; positivity), integral_smul_measure]
  --> ⊢ (ENNReal.ofReal |(LinearMap.det (mv B))⁻¹|).toReal • ∫ (x : Cf), rexp (-∑ i, ‖x i‖ ^ 2) ∂volume = √π ^ 15 / √(Bᵀ * B).det ^ 3
  simp only [← sum_neg_distrib, exp_sum]
  --> ⊢ … • ∫ (x : Cf), ∏ x_1, rexp (-‖x x_1‖ ^ 2) ∂volume = √π ^ 15 / √(Bᵀ * B).det ^ 3
  have := int_g3 one_pos; simp only [neg_mul, one_mul, div_one] at this
  --> this : ∫ (x : Space), rexp (-‖x‖ ^ 2) = √π ^ 3
  rw [integral_fintype_prod_volume_eq_prod (fun _ (x : Space) => exp (-‖x‖ ^ 2)), this]; simp [mv_det, sqrt_mul_self_eq_abs]; /-> ⊢ (|B.det| ^ 3)⁻¹ * (√π ^ 3) ^ 5 = √π ^ 15 / |B.det| ^ 3 -/ ring
lemma Qm_cou {C : M5} (h : C.PosDef) (m : Cf) (w u : Fin 5 → ℝ) (e : C *ᵥ u = w) (z : w ≠ 0) (c : Space) :
    ∫ x : Cf, 1 / ‖∑ i, w i • x i - c‖ * Ga (Qm C) m x = √π ^ 15 / √C.det ^ 3 * CV (w ⬝ᵥ u) (‖∑ i, w i • m i - c‖ ^ 2) := by
  have hσ : 0 < w ⬝ᵥ u := by
    have := h.dotProduct_mulVec_pos (x := u) (by rintro rfl; simp [← e] at z); /-> this : 0 < star u ⬝ᵥ C *ᵥ u -/ rwa [e, star_trivial, dotProduct_comm] at this
  refine cou_V (Ga_sm _ _).continuous.measurable (by fun_prop) (fun _ => (exp_pos _).le) (fun _ => norm_nonneg _) hσ fun t p => ?_
  --> t : ℝ;  p : t > 0
  --> ⊢ HasI (fun x => Ga (Qm C) m x * rexp (-(t * ‖∑ i, w i • x i - c‖ ^ 2))) (√π ^ 15 / √(det C) ^ 3 * Lap (w ⬝ᵥ u) (‖∑ i, w i • m i - c‖ ^ 2) t)
  have pd : (C + t • vecMulVec w w).PosDef := h.add_posSemidef ((posSemidef_vecMulVec_self_star w).smul p.le)
  have de : (C + t • vecMulVec w w).det = C.det * (1 + w ⬝ᵥ u * t) := by
    rw [show C + t • vecMulVec w w = C * (1 + vecMulVec (t • u) w) by rw [mul_add, mul_one, mul_vecMulVec, mulVec_smul, e, smul_vecMulVec],
      det_mul, vecMulVec_eq Unit, det_one_add_replicateCol_mul_replicateRow]; /-> ⊢ det C * (1 + w ⬝ᵥ t • u) = det C * (1 + w ⬝ᵥ u * t) -/ simp [mul_comm]
  obtain ⟨W, hW⟩ : ∃ W : Cf →ₗ[ℝ] Space, ∀ x, ∑ i, w i • x i = W x := ⟨∑ i, w i • LinearMap.proj i, by simp⟩
  have q1 (x y) : Qm (t • vecMulVec w w) x y = t * inner ℝ (W x) (W y) := by
    simp only [← hW, Qm_sum]; simp only [sum_inner]; simp only [inner_sum, mul_sum]; /-> ⊢ ∑ i, ∑ j, (t • vecMulVec w w) i j * inner ℝ (x i) (y j) = ∑ x_1, ∑ i, t * inner ℝ (w x_1 • x x_1) (w i • y i) -/ exact sum_congr rfl fun _ _ => sum_congr rfl fun _ _ => by simp [vecMulVec_apply, inner_smul_right, real_inner_smul_left]; /-> x✝³ : Fin 5;  x✝² : x✝³ ∈ univ;  x✝¹ : Fin 5;  x✝ : x✝¹ ∈ univ  ⊢ t * (w x✝³ * w x✝¹) * inner ℝ (x x✝³) (y x✝¹) = t * (w x✝¹ * (w x✝³ * inner ℝ (x x✝³) (y x✝¹))) -/ ring
  let U : Cf := fun i => u i • (W m - c)
  have q2 (x) : Qm C x U = inner ℝ (W x) (W m - c) := by
    rw [Qm_ap, ← hW x, sum_inner]; refine sum_congr rfl fun i _ => ?_
    --> i : Fin 5;  x✝ : i ∈ univ  ⊢ inner ℝ (x i) ((mv C) U i) = inner ℝ (w i • x i) (W m - c)
    simp only [mv_ap, U, smul_smul, ← sum_smul, inner_smul_right, real_inner_smul_left, ← e]; /-> ⊢ (∑ i_1, C i i_1 * u i_1) * inner ℝ (x i) (W m - c) = (C *ᵥ u) i * inner ℝ (x i) (W m - c) -/ rfl
  have q3 : W U = (w ⬝ᵥ u) • (W m - c) := by rw [← hW U]; simp only [U, smul_smul, ← sum_smul]; /-> ⊢ (∑ i, w i * u i) • (W m - c) = (w ⬝ᵥ u) • (W m - c) -/ rfl
  clear_value U; simp only [hW]; generalize w ⬝ᵥ u = σ at *
  --> σ : ℝ;  hσ : 0 < σ;  de : det (C + t • vecMulVec w w) = det C * (1 + σ * t);  q3 : W U = σ • (W m - c)
  --> ⊢ HasI (fun x => Ga (Qm C) m x * rexp (-(t * ‖W x - c‖ ^ 2))) (√π ^ 15 / √(det C) ^ 3 * Lap σ (‖W m - c‖ ^ 2) t)
  convert (Qm_int pd (m - (t / (1 + σ * t)) • U)).cmul (exp (-(t / (1 + σ * t) * ‖W m - c‖ ^ 2))) using 1
  --> ⊢ … = fun x => rexp (-(t / (1 + σ * t) * ‖W m - c‖ ^ 2)) * Ga (Qm (C + t • vecMulVec w w)) (m - (t / (1 + σ * t)) • U) x
  · funext x; simp only [Ga, ← exp_add]; congr 1
    --> x : Cf
    --> ⊢ -((Qm C) (x - m)) (x - m) + -(t * ‖W x - c‖ ^ 2) = -(t / (1 + σ * t) * ‖W m - c‖ ^ 2) + -((Qm (C + t • vecMulVec w w)) (x - (m - (t / (1 + σ * t)) • U))) (x - (m - (t / (1 + σ * t)) • U))
    rw [show W x - c = W (x - m) + (W m - c) by simp, sub_sub_eq_add_sub, add_sub_right_comm]; generalize x - m = y; generalize W m - c = d at *
    --> y : Cf;  d : Space;  q2 : ∀ (x : Cf), ((Qm C) x) U = inner ℝ (W x) d;  q3 : W U = σ • d
    --> ⊢ -((Qm C) y) y + -(t * ‖W y + d‖ ^ 2) = -(t / (1 + σ * t) * ‖d‖ ^ 2) + -((Qm (C + t • vecMulVec w w)) (y + (t / (1 + σ * t)) • U)) (y + (t / (1 + σ * t)) • U)
    rw [Qm_add, q1]; lin; rw [(Qm_pd h).comm U y]; simp only [q2, q3, ← real_inner_self_eq_norm_sq, inner_add_left, inner_add_right, inner_smul_right, real_inner_smul_left, real_inner_comm d]
    --> ⊢ -((Qm C) y) y + -(t * (inner ℝ (W y) (W y) + inner ℝ d (W y) + (inner ℝ d (W y) + inner ℝ d d))) = -(t / (1 + σ * t) * inner ℝ d d) + -(((Qm C) y) y + t / (1 + σ * t) * inner ℝ d (W y) + t / (1 + σ * t) * (inner ℝ d (W y) + t / (1 + σ * t) * (σ * inner ℝ d d)) + t * (inner ℝ (W y) (W y) + t / (1 + σ * t) * (σ * inner ℝ d (W y)) + t / (1 + σ * t) * (σ * (inner ℝ d (W y) + t / (1 + σ * t) * (σ * inner ℝ d d)))))
    field_simp; /-> ⊢ (-((Qm C) y) y + …) * (1 + t * σ) ^ 2 = -(t * inner ℝ d d * (1 + t * σ)) + -((1 + t * σ) * (((Qm C) y) y * (1 + t * σ) + t * inner ℝ d (W y)) + t * (inner ℝ d (W y) * (1 + t * σ) + t * inner ℝ d d * σ) + t * ((1 + t * σ) * (inner ℝ (W y) (W y) * (1 + t * σ) + t * inner ℝ d (W y) * σ) + t * σ * (inner ℝ d (W y) * (1 + t * σ) + t * inner ℝ d d * σ))) -/ ring
  --> ⊢ √π ^ 15 / √(det C) ^ 3 * Lap σ (‖W m - c‖ ^ 2) t = rexp (-(t / (1 + σ * t) * ‖W m - c‖ ^ 2)) * (√π ^ 15 / √(det (C + t • vecMulVec w w)) ^ 3)
  · rw [de, sqrt_mul h.det_pos.le, Lap]; /-> ⊢ √π ^ 15 / √(det C) ^ 3 * (… / √(1 + σ * t) ^ 3) = rexp (-(t / (1 + σ * t) * ‖W m - c‖ ^ 2)) * (√π ^ 15 / (√(det C) * √(1 + σ * t)) ^ 3) -/ ring
def ecg {A : M5} (h : A.PosDef) (s : Cf) : NI Cf := ((Qm_pd h).nice s).ni
lemma ecg_el {A B : M5} (a : A.PosDef) (b : B.PosDef) (s t : Cf) (I : M5) (hI : (A + B) * I = 1) (m q : Cf) (hm : m = s - mv (I * B) (s - t)) (hq : q = mv A (s - m))
    (S : ℝ) (hS : S = √π ^ 15 * (exp (-∑ i, inner ℝ (s i - t i) (q i)) / √(A + B).det ^ 3)) :
    ip (io (ecg a s)) (io (ecg b t)) = S ∧ En (ecg a s) (ecg b t) = S * (ENN + ∑ i, (3 * (A * (I * B)) i i - 2 * ‖q i‖ ^ 2
      - ∑ n ∈ range 3, Zn n * CV (I i i) (‖m i - Rn n‖ ^ 2) + ∑ j ∈ Iio i, CV (I i i - I i j - (I j i - I j j)) (‖m i - m j‖ ^ 2))) := by
  have c := a.add b
  --> c : (A + B).PosDef
  have k (x v) : Qm (A + B) x (mv (I * B) v) = Qm B x v := by rw [Qm_ap, ← mv_mul, ← mul_assoc, hI, one_mul, Qm_ap]
  obtain ⟨p, T⟩ := ga_pair (Qm_pd a) (Qm_pd b) (Qm_pd c) (Qm_add A B) s t m fun v => by
    --> v : Cf  ⊢ ((Qm A) v) (s - m) = ((Qm B) v) (m - t)
    have := k v (s - t); rw [show mv (I * B) (s - t) = s - m by simp [hm], Qm_add] at this; lin at this ⊢; /-> this : ((Qm A) v) s - ((Qm A) v) m + (((Qm B) v) s - ((Qm B) v) m) = ((Qm B) v) s - ((Qm B) v) t  ⊢ ((Qm A) v) s - ((Qm A) v) m = ((Qm B) v) m - ((Qm B) v) t -/ linarith
  --> p : ∀ (x : Cf), Ga (Qm A) s x * Ga (Qm B) t x = rexp (-((Qm A) (s - t)) (s - m)) * Ga (Qm (A + B)) m x
  --> T : ∀ (v u : Cf), (∀ (x : Cf), ((Qm (A + B)) x) u = ((Qm B) x) v) → ∫ (x : Cf), dv v (Ga (Qm A) s) x * dv v (Ga (Qm B) t) x = (rexp (-((Qm A) (s - t)) (s - m)) * ∫ (x : Cf), Ga (Qm (A + B)) m x) * (2 * ((Qm A) v) u - 4 * ((Qm A) v) (s - m) ^ 2)
  have e : exp (-Qm A (s - t) (s - m)) * (√π ^ 15 / √(A + B).det ^ 3) = S := by rw [hS, Qm_ap, hq]; simp only [Pi.sub_apply]; /-> ⊢ rexp (-∑ x, inner ℝ (s x - t x) ((mv A) (s - m) x)) * (√π ^ 15 / √(det (A + B)) ^ 3) = √π ^ 15 * (rexp (-∑ x, inner ℝ (s x - t x) ((mv A) (s - m) x)) / √(det (A + B)) ^ 3) -/ ring
  have o : ip (io (ecg a s)) (io (ecg b t)) = S := by simp only [ip_ap, ecg, Nice.io_ni, p, integral_const_mul, (Qm_int c m).2, e]
  have V (w : Fin 5 → ℝ) (z : w ≠ 0) (y) : ∫ x : Cf, 1 / ‖∑ i, w i • x i - y‖ * (io (ecg a s) x * io (ecg b t) x) = S * CV (w ⬝ᵥ I *ᵥ w) (‖∑ i, w i • m i - y‖ ^ 2) := by
    simp only [ecg, Nice.io_ni, p, mul_left_comm _ (exp _)]
    --> ⊢ ∫ (x : Cf), rexp (-((Qm A) (s - t)) (s - m)) * (1 / ‖∑ i, w i • x i - y‖ * Ga (Qm (A + B)) m x) = …
    rw [integral_const_mul, Qm_cou c m w (I *ᵥ w) (by rw [mulVec_mulVec, hI, one_mulVec]) z, ← mul_assoc, e]
  refine ⟨o, ?_⟩
  --> ⊢ (En (ecg a s)) (ecg b t) = S * (ENN + ∑ i, (3 * (A * (I * B)) i i - 2 * ‖q i‖ ^ 2 - ∑ n ∈ range 3, Zn n * CV (I i i) (‖m i - Rn n‖ ^ 2) + ∑ j < i, CV (I i i - I i j - (I j i - I j j)) (‖m i - m j‖ ^ 2)))
  rw [En_ap, o, mul_add, mul_comm ENN, add_comm, mul_sum]; congr 1; refine sum_congr rfl fun i _ => ?_
  --> i : Fin 5;  x✝ : i ∈ univ
  --> ⊢ hk i (ecg a s) (ecg b t) + ∑ j < i, (⋯.form (io (ecg a s))) (io (ecg b t)) = S * …
  rw [mul_add, mul_sub, mul_sum, mul_sum, hk]; refine congrArg₂ _ (congrArg₂ _ ?_ (sum_congr rfl fun n _ => ?_)) (sum_congr rfl fun j l => ?_)
  --> ⊢ Tk i (ecg a s) (ecg b t) = S * (3 * (A * (I * B)) i i - 2 * ‖q i‖ ^ 2)
  · have z (k y) : Qm A (Pi.single i (ax k)) y = mv A y i k := by
      rw [Qm_ap, Fintype.sum_eq_single i fun j e => by simp [e]]; /-> ⊢ inner ℝ (Pi.single i (ax k) i) ((mv A) y i) = ((mv A) y i).ofLp k -/ simp [ax, EuclideanSpace.inner_single_left]
    simp only [Tk, ip_ap, dd_ap, ecg, Nice.io_ni, fun v => T v _ (k · v), (Qm_int c m).2, e]
    --> ⊢ 1 / 2 * ∑ k, S * (2 * ((Qm A) (Pi.single i (ax k))) ((mv (I * B)) (Pi.single i (ax k))) - 4 * ((Qm A) (Pi.single i (ax k))) (s - m) ^ 2) = …
    simp only [z, ← hq, ← mv_mul]; simp [mv_ap, Pi.single_apply, ax, Fin.sum_univ_three, nsq]; /-> ⊢ 2⁻¹ * (S * (2 * (A * (I * B)) i i - 4 * (q i).ofLp 0 ^ 2) + S * (2 * (A * (I * B)) i i - 4 * (q i).ofLp 1 ^ 2) + S * (2 * (A * (I * B)) i i - 4 * (q i).ofLp 2 ^ 2)) = S * (3 * (A * (I * B)) i i - 2 * ((q i).ofLp 0 ^ 2 + (q i).ofLp 1 ^ 2 + (q i).ofLp 2 ^ 2)) -/ ring
  --> n : ℕ;  x✝ : n ∈ range 3
  --> ⊢ Zn n * (⋯.form (io (ecg a s))) (io (ecg b t)) = S * (Zn n * CV (I i i) (‖m i - Rn n‖ ^ 2))
  · rw [mul_left_comm, Ok.form_ap]; congr 1; /-> ⊢ ∫ (x : Cf), 1 / ‖x i - Rn n‖ * (↑(io (ecg a s)) x * ↑(io (ecg b t)) x) = S * CV (I i i) (‖m i - Rn n‖ ^ 2) -/ simpa [Pi.single_apply] using V (Pi.single i 1) (by simp) (Rn n)
  --> j : Fin 5;  l : j ∈ Iio i
  --> ⊢ (⋯.form (io (ecg a s))) (io (ecg b t)) = S * CV (I i i - I i j - (I j i - I j j)) (‖m i - m j‖ ^ 2)
  · have := V (Pi.single i 1 - Pi.single j 1) (fun z => by simpa [(mem_Iio.1 l).ne] using congrFun z j) 0
    --> this : ∫ (x : Cf), 1 / ‖∑ i_1, (Pi.single i 1 - Pi.single j 1) i_1 • x i_1 - 0‖ * (↑(io (ecg a s)) x * ↑(io (ecg b t)) x) = S * CV ((Pi.single i 1 - Pi.single j 1) ⬝ᵥ I *ᵥ (Pi.single i 1 - Pi.single j 1)) (‖∑ i_1, (Pi.single i 1 - Pi.single j 1) i_1 • m i_1 - 0‖ ^ 2)
    rw [sub_dotProduct] at this
    --> this : … = S * CV (Pi.single i 1 ⬝ᵥ … - Pi.single j 1 ⬝ᵥ I *ᵥ (Pi.single i 1 - Pi.single j 1)) …
    rw [Ok.form_ap]; /-> ⊢ ∫ (x : Cf), 1 / ‖x i - x j‖ * (↑(io (ecg a s)) x * ↑(io (ecg b t)) x) = … -/ simpa [Pi.single_apply, sub_smul, mulVec_sub] using this
lemma En_perm (τ : Pm) (f g f' g' : NI Cf) (hf : ∀ x, io f' x = io f (x ∘ τ)) (hg : ∀ x, io g' x = io g (x ∘ τ)) : ip (io f') (io g') = ip (io f) (io g) ∧ En f' g' = En f g := by
  have I (F : Cf → ℝ) : ∫ x : Cf, F (x ∘ τ) = ∫ x, F x := (volume_preserving_arrowCongr' τ.symm (MeasurableEquiv.refl Space) (.id _)).integral_comp' F
  have o : ip (io f') (io g') = ip (io f) (io g) := by simp only [ip_ap, hf, hg]; /-> ⊢ ∫ (x : Cf), ↑(io f) (x ∘ ⇑τ) * ↑(io g) (x ∘ ⇑τ) = ∫ (x : Cf), ↑(io f) x * ↑(io g) x -/ exact I fun x => io f x * io g x
  have d (f f' : NI Cf) (h : ∀ x, io f' x = io f (x ∘ τ)) (i v x) : dd (Pi.single (τ i) v) f' x = dd (Pi.single i v) f (x ∘ τ) := by
    let L : Cf →L[ℝ] Cf := ContinuousLinearMap.pi fun i => ContinuousLinearMap.proj (τ i)
    have : HasFDerivAt (fun x => io f (x ∘ τ)) _ x := (f.nice.df _).hasFDerivAt.comp x L.hasFDerivAt
    --> this : HasFDerivAt (fun x => ↑(io f) (x ∘ ⇑τ)) (fderiv ℝ (↑(io f)) (x ∘ ⇑τ) ∘SL L) x
    rw [dd_ap, funext h, dv, this.fderiv]; refine congrArg (fderiv ℝ (io f).fn (x ∘ τ)) (funext fun j => ?_); /-> j : Fin 5  ⊢ ↑L (Pi.single (τ i) v) j = Pi.single i v j -/ simp [L, Pi.single_apply]
  refine ⟨o, ?_⟩
  --> ⊢ (En f') g' = (En f) g
  simp only [En_ap, o, sum_add_distrib]; congr 2
  --> ⊢ ∑ x, hk x f' g' = ∑ x, hk x f g
  · rw [← Equiv.sum_comp τ]; refine sum_congr rfl fun i _ => ?_
    --> i : Fin 5;  x✝ : i ∈ univ  ⊢ hk (τ i) f' g' = hk i f g
    simp only [hk, Tk, ip_ap, Ok.form_ap, d _ _ hf, d _ _ hg, hf, hg]
    exact congrArg₂ _ (congrArg _ (sum_congr rfl fun _ _ => Eq.trans (by rfl) (I _))) (sum_congr rfl fun _ _ => congrArg _ (Eq.trans (by rfl) (I _)))
  --> ⊢ ∑ x, ∑ j < x, (⋯.form (io f')) (io g') = ∑ x, ∑ j < x, (⋯.form (io f)) (io g)
  · have s (f g) : ∑ i, ∑ j ∈ Iio i, (ok_ee i j).form f g = (∑ i, ∑ j, (ok_ee i j).form f g) / 2 := by
      have a (i j) : (ok_ee i j).form f g = (if j < i then (ok_ee i j).form f g else 0) + if i < j then (ok_ee j i).form f g else 0 := by
        rcases lt_trichotomy i j with h | rfl | h
        --> h : i < j
        · simp only [h, h.not_gt, if_true, if_false, zero_add, Ok.form_ap, fun x : Cf => norm_sub_rev (x i)]
        --> ⊢ (⋯.form f) g = (if i < i then (⋯.form f) g else 0) + if i < i then (⋯.form f) g else 0
        · simp only [Ok.form_ap]; /-> ⊢ ∫ (x : Cf), 1 / ‖x i - x i‖ * (↑f x * ↑g x) = (if i < i then ∫ (x : Cf), 1 / ‖x i - x i‖ * (↑f x * ↑g x) else 0) + if i < i then ∫ (x : Cf), 1 / ‖x i - x i‖ * (↑f x * ↑g x) else 0 -/ simp
        --> h : j < i
        · simp only [h, h.not_gt, if_true, if_false, add_zero]
      conv_rhs => enter [1, 2, i, 2, j]; rw [a]
      --> ⊢ ∑ i, ∑ j < i, (⋯.form f) g = (∑ i, ∑ j, ((if j < i then (⋯.form f) g else 0) + if i < j then (⋯.form f) g else 0)) / 2
      simp only [sum_add_distrib]; rw [sum_comm (f := fun i j => if i < j then _ else _)]; simp only [← sum_filter, filter_gt_eq_Iio]; /-> ⊢ ∑ i, ∑ j < i, (⋯.form f) g = (∑ i, ∑ j < i, (⋯.form f) g + ∑ i, ∑ j < i, (⋯.form f) g) / 2 -/ ring
    rw [s, s, ← Equiv.sum_comp τ]; congr 1; refine sum_congr rfl fun i _ => ?_
    --> i : Fin 5;  x✝ : i ∈ univ  ⊢ ∑ j, (⋯.form (io f')) (io g') = ∑ j, (⋯.form (io f)) (io g)
    rw [← Equiv.sum_comp τ]; refine sum_congr rfl fun j _ => ?_
    --> j : Fin 5;  x✝ : j ∈ univ  ⊢ (⋯.form (io f')) (io g') = (⋯.form (io f)) (io g)
    simp only [Ok.form_ap, hf, hg]; /-> ⊢ ∫ (x : Cf), 1 / ‖x (τ i) - x (τ j)‖ * (↑(io f) (x ∘ ⇑τ) * ↑(io g) (x ∘ ⇑τ)) = ∫ (x : Cf), 1 / ‖x i - x j‖ * (↑(io f) x * ↑(io g) x) -/ exact Eq.trans (by rfl) (I _)
def pmN (τ : Pm) (f : NI Cf) : NI Cf := Nice.ni (f := fun x => io f (x ∘ τ)) (by
  --> ⊢ Nice fun x => ↑(io f) (x ∘ ⇑τ)
  let L : Cf →L[ℝ] Cf := ContinuousLinearMap.pi fun i => ContinuousLinearMap.proj (τ i)
  refine ⟨f.nice.sm.comp L.contDiff, f.nice.bd.comp (mp_perm τ).measurable fun x => (w_perm τ x).le, fun v => ?_⟩
  --> v : Cf  ⊢ Bd (dv v fun x => ↑(io f) (x ∘ ⇑τ))
  convert (f.nice.d (v ∘ τ)).comp (mp_perm τ).measurable fun x => (w_perm τ x).le using 2 with x
  --> x : Cf  ⊢ dv v (fun x => ↑(io f) (x ∘ ⇑τ)) x = dv (v ∘ ⇑τ) (↑(io f)) (x ∘ ⇑τ)
  have : HasFDerivAt (fun x => io f (x ∘ τ)) _ x := (f.nice.df _).hasFDerivAt.comp x L.hasFDerivAt
  --> this : HasFDerivAt (fun x => ↑(io f) (x ∘ ⇑τ)) (fderiv ℝ (↑(io f)) (x ∘ ⇑τ) ∘SL L) x
  rw [dv, this.fderiv]; /-> ⊢ (fderiv ℝ (↑(io f)) (x ∘ ⇑τ) ∘SL L) v = dv (v ∘ ⇑τ) (↑(io f)) (x ∘ ⇑τ) -/ rfl)
lemma pmN_ap (p f x) : io (pmN p f) x = io f (x ∘ p) := rfl
lemma upper_sym (f : NI Cf) {U : ℝ}
    (e : ∑ g with Stab g, sg g * (En (pmN g f) f - U * ip (io (pmN g f)) (io f)) < 0) : (∃ g, St g) ∧ E0 ≤ U := by
  obtain ⟨F, hF⟩ : ∃ F, F = ∑ g with Stab g, sg g • pmN g f := ⟨_, rfl⟩
  have a (g : Pm) (h : Stab g) (x) : io F x = io (sg g • F) (x ∘ g) := by
    simp only [hF, map_sum, map_smul, BD.sum_ap, BD.smul_ap, pmN_ap, mul_sum]; symm
    --> ⊢ ∑ i with Stab i, sg g * (sg i * ↑(io f) ((x ∘ ⇑g) ∘ ⇑i)) = ∑ i with Stab i, sg i * ↑(io f) (x ∘ ⇑i)
    refine sum_equiv (Equiv.mulLeft g) (fun k => ?_) fun k _ => ?_
    --> k : Pm  ⊢ k ∈ {g | Stab g} ↔ (Equiv.mulLeft g) k ∈ {g | Stab g}
    · simp only [mem_filter, mem_univ, true_and]; /-> ⊢ Stab k ↔ Stab ((Equiv.mulLeft g) k) -/ exact forall_congr' fun i => (h (k i)).symm.congr_left
    --> k : Pm;  x✝ : k ∈ {g | Stab g}
    --> ⊢ sg g * (sg k * ↑(io f) ((x ∘ ⇑g) ∘ ⇑k)) = sg ((Equiv.mulLeft g) k) * ↑(io f) (x ∘ ⇑((Equiv.mulLeft g) k))
    · simp only [Equiv.coe_mulLeft, sg_mul, mul_assoc]; /-> ⊢ sg g * (sg k * ↑(io f) ((x ∘ ⇑g) ∘ ⇑k)) = sg g * (sg k * ↑(io f) (x ∘ ⇑(g * k))) -/ rfl
  have b (B : Bil (NI Cf)) (h : ∀ g, Stab g → B F (pmN g f) = B (sg g • F) f) : B F F = 12 * ∑ g with Stab g, sg g * B (pmN g f) f := by
    nth_rw 2 [hF]; rw [map_sum, sum_congr rfl (g := fun _ => B F f), sum_const, show #{g : Pm | Stab g} = 12 by decide +kernel, hF]
    --> ⊢ 12 • (B (∑ g with Stab g, sg g • pmN g f)) f = 12 * ∑ g with Stab g, sg g * (B (pmN g f)) f
    · lin; /-> ⊢ 12 • ∑ x with Stab x, sg x * (B (pmN x f)) f = 12 * ∑ x with Stab x, sg x * (B (pmN x f)) f -/ simp
    --> ⊢ ∀ x ∈ {g | Stab g}, (B F) (sg x • pmN x f) = (B F) f
    · intro g m; rw [map_smul, h g (mem_filter.1 m).2]; lin; /-> g : Pm;  m : g ∈ {g | Stab g}  ⊢ sg g * (sg g * (B F) f) = (B F) f -/ rw [← mul_assoc, sg_sq, one_mul]
  have c (g h) := En_perm g _ f F (pmN g f) (a g h) fun _ => rfl
  --> c : ∀ (g : Pm), Stab g → (ip (io F)) (io (pmN g f)) = (ip (io (sg g • F))) (io f) ∧ (En F) (pmN g f) = (En (sg g • F)) f
  have b1 := b (ip.compl₁₂ io io) fun g h => (c g h).1
  --> b1 : ((LinearMap.compl₁₂ ip io io) F) F = 12 * ∑ g with Stab g, sg g * ((LinearMap.compl₁₂ ip io io) (pmN g f)) f
  simp only [LinearMap.compl₁₂_apply] at b1
  --> b1 : (ip (io F)) (io F) = 12 * ∑ g with Stab g, sg g * (ip (io (pmN g f))) (io f)
  simp only [mul_sub, sum_sub_distrib, mul_left_comm _ U, ← mul_sum] at e
  --> e : ∑ x with Stab x, sg x * (En (pmN x f)) f - U * ∑ i with Stab i, sg i * (ip (io (pmN i f))) (io f) < 0
  refine upper_of F (fun i j z h x => ?_) (by rw [b1, b En fun g h => (c g h).2]; /-> ⊢ 12 * ∑ g with Stab g, sg g * (En (pmN g f)) f < U * (12 * ∑ g with Stab g, sg g * (ip (io (pmN g f))) (io f)) -/ linarith)
  --> i j : Fin 5;  z : i ≠ j;  h : ↑i < 3 ↔ ↑j < 3;  x : Fin 5 → Space
  --> ⊢ ↑(io F) (x ∘ ⇑(Equiv.swap i j)) = -↑(io F) x
  rw [a (Equiv.swap i j) (fun k => by rw [Equiv.swap_apply_def]; split_ifs <;> simp [*]) x]; /-> ⊢ ↑(io F) (x ∘ ⇑(Equiv.swap i j)) = -↑(io (sg (Equiv.swap i j) • F)) (x ∘ ⇑(Equiv.swap i j)) -/ simp [sg, z]
end
end

/-! ## Fourier multipliers -/
section
open MeasureTheory Finset Filter Topology Real
noncomputable section

def LCs : Submodule ℝ (Space → ℂ) where
  carrier := {f | MemLp f 2 volume}
  add_mem' := MemLp.add
  zero_mem' := MemLp.zero
  smul_mem' c _ h := MemLp.const_smul h c
def LC : Type := LCs
instance : AddCommGroup LC := inferInstanceAs (AddCommGroup LCs)
instance : Module ℝ LC := inferInstanceAs (Module ℝ LCs)
def LC.f (F : LC) : Space → ℂ := F.1
@[simp] lemma LC.add_ap (F G : LC) (p) : (F + G).f p = F.f p + G.f p := rfl
@[simp] lemma LC.smul_ap (c : ℝ) (G : LC) (p) : (c • G).f p = c • G.f p := rfl
lemma LC.int (F G : LC) : Integrable fun p => inner ℝ (F.f p) (G.f p) := by
  have a : MemLp F.f 2 volume := F.2; have b : MemLp G.f 2 volume := G.2
  exact (a.norm.integrable_mul b.norm).mono' (a.1.inner b.1) (.of_forall fun _ => norm_inner_le_norm _ _)
def BM (m : Space → ℝ) : Prop := Continuous m ∧ ∃ C, ∀ p, |m p| ≤ C
lemma BM.const (c : ℝ) : BM fun _ => c := ⟨continuous_const, _, fun _ => le_rfl⟩
lemma BM.add {m n} (h : BM m) (k : BM n) : BM fun p => m p + n p := by
  obtain ⟨a, C, h⟩ := h; obtain ⟨b, D, k⟩ := k; exact ⟨a.add b, C + D, fun p => (abs_add_le _ _).trans (add_le_add (h p) (k p))⟩
lemma BM.mul {m n} (h : BM m) (k : BM n) : BM fun p => m p * n p := by
  obtain ⟨a, C, h⟩ := h; obtain ⟨b, D, k⟩ := k; exact ⟨a.mul b, C * D, fun p => norm_mul_le_of_le (a₁ := m p) (h p) (k p)⟩
lemma BM.sum (n) {m : ℕ → Space → ℝ} (h : ∀ j, BM (m j)) : BM fun p => ∑ j ∈ range n, m j p := by
  induction n with
  --> ⊢ BM fun p => ∑ j ∈ range 0, m j p
  | zero => exact .const _
  --> ih : BM fun p => ∑ j ∈ range n, m j p  ⊢ BM fun p => ∑ j ∈ range (n + 1), m j p
  | succ n ih => simpa only [sum_range_succ] using ih.add (h n)
lemma BM.int {m} (h : BM m) (F G : LC) : Integrable fun p => m p * inner ℝ (F.f p) (G.f p) := by
  obtain ⟨a, C, h⟩ := h; /-> a : Continuous m;  C : ℝ;  h : ∀ (p : Space), |m p| ≤ C -/ exact (F.int G).bdd_mul a.aestronglyMeasurable (.of_forall h)
def BM.form {m} (h : BM m) : Bil LC := LinearMap.mk₂ ℝ (fun F G => ∫ p, m p * inner ℝ (F.f p) (G.f p))
  (fun a b c => by simp only [LC.add_ap, inner_add_left, mul_add]; /-> ⊢ ∫ (p : Space), m p * inner ℝ (a.f p) (c.f p) + m p * inner ℝ (b.f p) (c.f p) = (∫ (p : Space), m p * inner ℝ (a.f p) (c.f p)) + ∫ (p : Space), m p * inner ℝ (b.f p) (c.f p) -/ exact integral_add (h.int _ _) (h.int _ _))
  (fun c a b => by simp only [LC.smul_ap, real_inner_smul_left, smul_eq_mul, mul_left_comm _ c, integral_const_mul])
  (fun a b c => by simp only [LC.add_ap, inner_add_right, mul_add]; /-> ⊢ ∫ (p : Space), m p * inner ℝ (a.f p) (b.f p) + m p * inner ℝ (a.f p) (c.f p) = (∫ (p : Space), m p * inner ℝ (a.f p) (b.f p)) + ∫ (p : Space), m p * inner ℝ (a.f p) (c.f p) -/ exact integral_add (h.int _ _) (h.int _ _))
  (fun c a b => by simp only [LC.smul_ap, inner_smul_right, smul_eq_mul, mul_left_comm _ c, integral_const_mul])
lemma BM.hasI {m} (h : BM m) (F G : LC) : HasI (fun p => m p * inner ℝ (F.f p) (G.f p)) (h.form F G) := ⟨h.int F G, rfl⟩
lemma BM.comm {m} (h : BM m) (F G : LC) : h.form F G = h.form G F := by simp only [← (h.hasI _ _).2, real_inner_comm (F.f _)]
attribute [irreducible] BM.form
def lp2 : Bil LC := (BM.const 1).form
lemma lp2_hasI (F G : LC) : HasI (fun p => inner ℝ (F.f p) (G.f p)) (lp2 F G) := ((BM.const 1).hasI F G).congr fun _ => one_mul _
lemma HasI.eq {X : Type} [MeasureSpace X] {f g : X → ℝ} {a b} (h : HasI f a) (k : HasI g b) (e : ∀ x, f x = g x) : a = b := (h.congr e).2.symm.trans k.2

open FourierTransform in
lemma planch {f : Space → ℂ} (h1 : Integrable f) (h2 : MemLp f 2 volume) : (𝓕 (h2.toLp f) : Lp ℂ 2 (volume : Measure Space)) =ᵐ[volume] 𝓕 f := …  -- left out, as it's proved elsewhere
lemma BD.l2 (f : H1) : MemLp (fun x => (f x : ℂ)) 2 volume := ((memLp_two_iff_integrable_sq f.bd.int.1).2 f.bd.sq.int).ofReal
def KK (p : Space) : ℝ := 2 * π ^ 2 * ‖p‖ ^ 2
def cs (d p : Space) : ℝ := cos (2 * π * inner ℝ d p)
def ph (c p : Space) : ℂ := Complex.exp ((-2 * π * inner ℝ c p : ℝ) * Complex.I)
lemma ph_norm (c p) : ‖ph c p‖ = 1 := Complex.norm_exp_ofReal_mul_I _
lemma ph_int (f : H1) (p) : Integrable fun x => f x • ph x p :=
  f.bd.int.smul_bdd 1 (Continuous.aestronglyMeasurable (by unfold ph; fun_prop)) (.of_forall fun _ => (ph_norm _ _).le)
open FourierTransform in
lemma ft_eq (f : Space → ℝ) : 𝓕 (fun x => (f x : ℂ)) = fun p => ∫ x, f x • ph x p := by
  funext p; rw [Real.fourier_eq']; congr 1; funext x; rw [Complex.real_smul, smul_eq_mul, mul_comm]; /-> p x : Space  ⊢ ↑(f x) * Complex.exp (↑(-2 * π * inner ℝ x p) * Complex.I) = ↑(f x) * ph x p -/ rfl
def ft : H1 →ₗ[ℝ] LC := ⟨⟨fun f => ⟨fun p => ∫ x, f x • ph x p, ft_eq f.fn ▸ (Lp.memLp _).ae_eq (planch f.bd.int.ofReal f.l2)⟩,
  fun f g => Subtype.ext (funext fun p => by simp only [BD.add_ap, add_smul]; /-> ⊢ ∫ (x : Space), ↑f x • ph x p + ↑g x • ph x p = ↑(⟨fun p => ∫ (x : Space), ↑f x • ph x p, ⋯⟩ + ⟨fun p => ∫ (x : Space), ↑g x • ph x p, ⋯⟩) p -/ exact integral_add (ph_int f p) (ph_int g p))⟩,
  fun c f => Subtype.ext (funext fun p => by simp only [BD.smul_ap, mul_smul]; /-> ⊢ ∫ (x : Space), c • ↑f x • ph x p = ↑((RingHom.id ℝ) c • ⟨fun p => ∫ (x : Space), ↑f x • ph x p, ⋯⟩) p -/ exact integral_smul _ _)⟩
lemma ft_ap (f : H1) (p) : (ft f).f p = ∫ x, f x • ph x p := rfl
attribute [irreducible] ft
lemma ft_ip (f g : H1) : lp2 (ft f) (ft g) = ip f g := by
  have := (LinearMap.norm_map_iff_inner_map_map (𝕜 := ℝ) ((Lp.fourierTransformₗᵢ Space ℂ).toLinearIsometry.toLinearMap.restrictScalars ℝ)).1 (Lp.fourierTransformₗᵢ Space ℂ).norm_map (f.l2.toLp _) (g.l2.toLp _)
  --> this : inner ℝ ((↑ℝ (Lp.fourierTransformₗᵢ Space ℂ).toLinearIsometry.toLinearMap) (MemLp.toLp (fun x => ↑(↑f x)) ⋯)) ((↑ℝ (Lp.fourierTransformₗᵢ Space ℂ).toLinearIsometry.toLinearMap) (MemLp.toLp (fun x => ↑(↑g x)) ⋯)) = inner ℝ (MemLp.toLp (fun x => ↑(↑f x)) ⋯) (MemLp.toLp (fun x => ↑(↑g x)) ⋯)
  rw [L2.inner_def, L2.inner_def] at this
  --> this : ∫ (a : Space), inner ℝ (↑↑… a) (↑↑… a) ∂volume = ∫ (a : Space), inner ℝ (↑↑(MemLp.toLp (fun x => ↑(↑f x)) ⋯) a) (↑↑(MemLp.toLp (fun x => ↑(↑g x)) ⋯) a)
  rw [← (lp2_hasI _ _).2, ip_ap]
  --> ⊢ ∫ (x : Space), (fun p => inner ℝ ((ft f).f p) ((ft g).f p)) x = ∫ (x : Space), ↑f x * ↑g x
  refine (integral_congr_ae ?_).trans (this.trans (integral_congr_ae ?_))
  --> ⊢ … =ᵐ[volume] fun a => inner ℝ (↑↑((↑ℝ (Lp.fourierTransformₗᵢ Space ℂ).toLinearIsometry.toLinearMap) (MemLp.toLp (fun x => ↑(↑f x)) ⋯)) a) (↑↑((↑ℝ (Lp.fourierTransformₗᵢ Space ℂ).toLinearIsometry.toLinearMap) (MemLp.toLp (fun x => ↑(↑g x)) ⋯)) a)
  · filter_upwards [planch f.bd.int.ofReal f.l2, planch g.bd.int.ofReal g.l2] with p a b
    --> p : Space
    --> a : ↑↑(FourierTransform.fourier (MemLp.toLp (fun x => ↑(↑f x)) ⋯)) p = FourierTransform.fourier (fun x => ↑(↑f x)) p
    --> b : ↑↑(FourierTransform.fourier (MemLp.toLp (fun x => ↑(↑g x)) ⋯)) p = FourierTransform.fourier (fun x => ↑(↑g x)) p
    --> ⊢ inner ℝ ((ft f).f p) ((ft g).f p) = inner ℝ (… p) (… p)
    rw [ft_ap, ft_ap]; /-> ⊢ inner ℝ (∫ (x : Space), ↑f x • ph x p) (∫ (x : Space), ↑g x • ph x p) = … -/ exact congrArg₂ _ (a.trans (congrFun (ft_eq _) p)).symm (b.trans (congrFun (ft_eq _) p)).symm
  --> ⊢ (fun a => inner ℝ (↑↑(MemLp.toLp (fun x => ↑(↑f x)) ⋯) a) (↑↑(MemLp.toLp (fun x => ↑(↑g x)) ⋯) a)) =ᵐ[volume] fun x => ↑f x * ↑g x
  · filter_upwards [f.l2.coeFn_toLp, g.l2.coeFn_toLp] with p a b
    --> p : Space;  a : ↑↑(MemLp.toLp (fun x => ↑(↑f x)) ⋯) p = ↑(↑f p)
    --> b : ↑↑(MemLp.toLp (fun x => ↑(↑g x)) ⋯) p = ↑(↑g p)
    --> ⊢ inner ℝ (↑↑(MemLp.toLp (fun x => ↑(↑f x)) ⋯) p) (↑↑(MemLp.toLp (fun x => ↑(↑g x)) ⋯) p) = ↑f p * ↑g p
    rw [a, b]; /-> ⊢ inner ℝ ↑(↑f p) ↑(↑g p) = ↑f p * ↑g p -/ simp [mul_comm]
lemma ft_dd (f : NI Space) (v p) : (ft (dd v f)).f p = (2 * π * inner ℝ v p) • (Complex.I * (ft (io f)).f p) := by
  have d (x) : HasFDerivAt (fun x => ph x p) _ x := ((Complex.ofRealCLM.hasFDerivAt.comp x (((hasFDerivAt_id x).inner ℝ (hasFDerivAt_const p x)).const_mul (-2 * π))).mul_const Complex.I).cexp
  --> d : ∀ (x : Space), HasFDerivAt (fun x => ph x p) (Complex.exp ((⇑Complex.ofRealCLM ∘ fun y => -2 * π * inner ℝ (id y) p) x * Complex.I) • Complex.I • Complex.ofRealCLM ∘SL ((-2 * π) • fderivInnerCLM ℝ (id x, p) ∘SL (ContinuousLinearMap.id ℝ Space).prod 0)) x
  have e (x) : io f x • fderiv ℝ (fun x => ph x p) x v = -(2 * π * inner ℝ v p) • (Complex.I * (io f x • ph x p)) := by rw [(d x).fderiv]; simp [ph]; /-> ⊢ ↑(↑(io f) x) * (Complex.exp (-(2 * ↑π * ↑(inner ℝ x p) * Complex.I)) * (Complex.I * (2 * ↑π * ↑(inner ℝ v p)))) = 2 * ↑π * ↑(inner ℝ v p) * (Complex.I * (↑(↑(io f) x) * Complex.exp (-(2 * ↑π * ↑(inner ℝ x p) * Complex.I)))) -/ ring
  have := integral_smul_fderiv_eq_neg_fderiv_smul_of_integrable (μ := volume) (f := (io f).fn) (g := fun x => ph x p) (v := v) (ph_int (dd v f) p)
    (by simp only [e]; exact ((ph_int (io f) p).const_mul Complex.I).smul (-(2 * π * inner ℝ v p) : ℝ)) (ph_int _ p) (fun x _ => f.nice.df x) fun x _ => (d x).differentiableAt
  --> this : ∫ (x : Space), ↑(io f) x • (fderiv ℝ (fun x => ph x p) x) v = -∫ (x : Space), (fderiv ℝ (↑(io f)) x) v • ph x p
  simp only [e] at this; rw [integral_smul, integral_const_mul, neg_smul, neg_inj] at this
  --> this : (2 * π * inner ℝ v p) • (Complex.I * ∫ (a : Space), ↑(io f) a • ph a p) = …
  rw [ft_ap, ft_ap]; /-> ⊢ ∫ (x : Space), ↑((dd v) f) x • ph x p = (2 * π * inner ℝ v p) • (Complex.I * ∫ (x : Space), ↑(io f) x • ph x p) -/ exact this.symm
lemma ft_T (f g : NI Space) : HasI (fun p => KK p * inner ℝ ((ft (io f)).f p) ((ft (io g)).f p)) (Tf f g) := by
  simp only [Tf_ap, ← ft_ip]; refine ((HasI.sum _ fun k => lp2_hasI _ _).cmul _).congr fun p => ?_
  --> p : Space  ⊢ 1 / 2 * ∑ i, inner ℝ ((ft ((dd (ax i)) f)).f p) ((ft ((dd (ax i)) g)).f p) = …
  simp only [ft_dd, real_inner_smul_left, inner_smul_right, KK, nsq, Fin.sum_univ_three, ax, EuclideanSpace.inner_single_left]; simp; ring
lemma bm_cs (d) : BM (cs d) := ⟨by unfold cs; fun_prop, 1, fun _ => abs_cos_le_one _⟩
lemma KK_pos (p) : 0 ≤ KK p := by unfold KK; positivity
lemma bm_exp {w : ℝ} (h : 0 < w) : BM fun p => exp (-(w * KK p)) := ⟨by unfold KK; fun_prop, 1, fun p => by simpa using mul_nonneg h.le (KK_pos p)⟩
def Af : Bil H1 := (bm_cs sv).form.compl₁₂ ft ft
lemma Af_hasI (f g : H1) : HasI (fun p => cs sv p * inner ℝ ((ft f).f p) ((ft g).f p)) (Af f g) := (bm_cs sv).hasI _ _
lemma Af_comm (f g) : Af f g = Af g f := (bm_cs sv).comm _ _
lemma ph_add (a b p) : ph (a + b) p = ph b p * ph a p := by simp only [ph, ← Complex.exp_add, inner_add_left]; congr 1; push_cast; /-> ⊢ -2 * ↑π * (↑(inner ℝ a p) + ↑(inner ℝ b p)) * Complex.I = -2 * ↑π * ↑(inner ℝ b p) * Complex.I + -2 * ↑π * ↑(inner ℝ a p) * Complex.I -/ ring
lemma ft_shift (f : Space → ℝ) (c p) : ∫ x, f x • ph x p = ph c p * ∫ x, f (x + c) • ph x p := by
  rw [← integral_add_right_eq_self _ c, ← integral_const_mul]; /-> ⊢ ∫ (x : Space), f (x + c) • ph (x + c) p ∂volume = ∫ (a : Space), ph c p * f (a + c) • ph a p -/ simp only [ph_add, mul_smul_comm]
lemma Af_eq (f : H1) : ∫ x, f x * f (x + sv) = Af f f := by
  have b : Bd fun x => f (x + sv) := by
    obtain ⟨m, C, c, h⟩ := f.bd
    --> m : Measurable ↑f;  C : ℝ;  c : 0 ≤ C;  h : ∀ (x : Space), |↑f x| ≤ C * Wt.w x
    refine ⟨m.comp (measurable_add_const _), C * exp ‖sv‖, by positivity, fun x => (h _).trans ?_⟩
    --> x : Space  ⊢ C * Wt.w (x + sv) ≤ C * rexp ‖sv‖ * Wt.w x
    rw [wS, wS, mul_assoc, ← exp_add]; gcongr; /-> ⊢ -‖x + sv‖ ≤ ‖sv‖ + -‖x‖ -/ linarith [norm_le_add_norm_add x sv]
  refine (ip_ap f b.mk).symm.trans ((ft_ip _ _).symm.trans ((lp2_hasI _ _).eq (Af_hasI f f) fun p => ?_))
  --> p : Space  ⊢ inner ℝ ((ft f).f p) ((ft b.mk).f p) = cs sv p * inner ℝ ((ft f).f p) ((ft f).f p)
  rw [ft_ap f, ft_shift _ sv, ft_ap, Bd.mk_ap]; generalize ∫ x, f (x + sv) • ph x p = z
  --> z : ℂ  ⊢ inner ℝ (ph sv p * z) z = cs sv p * inner ℝ (ph sv p * z) (ph sv p * z)
  rw [real_inner_self_eq_norm_sq, norm_mul, ph_norm, one_mul, Complex.sq_norm, Complex.inner, map_mul, mul_left_comm, Complex.mul_conj, Complex.re_mul_ofReal, Complex.conj_re, ph, Complex.exp_ofReal_mul_I_re]
  --> ⊢ cos (-2 * π * inner ℝ sv p) * Complex.normSq z = cs sv p * Complex.normSq z
  simp [cs]
lemma ph_inner (a b p) : inner ℝ (ph a p) (ph b p) = cs (a - b) p := by
  simp only [Complex.inner, Complex.mul_re, Complex.conj_re, Complex.conj_im, ph, Complex.exp_ofReal_mul_I_re, Complex.exp_ofReal_mul_I_im, cs, inner_sub_left, mul_sub, cos_sub, neg_mul, cos_neg, sin_neg]; /-> ⊢ cos (2 * π * inner ℝ b p) * cos (2 * π * inner ℝ a p) - -(sin (2 * π * inner ℝ b p) * - -sin (2 * π * inner ℝ a p)) = cos (2 * π * inner ℝ a p) * cos (2 * π * inner ℝ b p) + sin (2 * π * inner ℝ a p) * sin (2 * π * inner ℝ b p) -/ ring
lemma g3_ph {a : ℝ} (h : 0 < a) (p) : Integrable (fun x : Space => exp (-a * ‖x‖ ^ 2) • ph x p) ∧ ∫ x : Space, exp (-a * ‖x‖ ^ 2) • ph x p = (√(π / a) ^ 3 * exp (-(π ^ 2 * ‖p‖ ^ 2 / a)) : ℝ) := by
  have e (x : Space) : exp (-a * ‖x‖ ^ 2) • ph x p = Complex.exp (-a * ‖x‖ ^ 2 + (-2 * π * Complex.I) * inner ℝ p x) := by
    rw [ph, Complex.real_smul, Complex.ofReal_exp, ← Complex.exp_add, real_inner_comm]; congr 1; push_cast; /-> ⊢ -↑a * ↑‖x‖ ^ 2 + -2 * ↑π * ↑(inner ℝ p x) * Complex.I = -↑a * ↑‖x‖ ^ 2 + -2 * ↑π * Complex.I * ↑(inner ℝ p x) -/ ring
  simp only [e]; refine ⟨GaussianFourier.integrable_cexp_neg_mul_sq_norm_add (b := a) h _ _, ?_⟩
  --> ⊢ ∫ (x : Space), Complex.exp (-↑a * ↑‖x‖ ^ 2 + -2 * ↑π * Complex.I * ↑(inner ℝ p x)) = …
  rw [GaussianFourier.integral_cexp_neg_mul_sq_norm_add (b := a) h, sqrt_eq_rpow, ← rpow_natCast, ← rpow_mul (by positivity), Complex.ofReal_mul, Complex.ofReal_cpow (by positivity)]
  --> ⊢ (↑π / ↑a) ^ (↑(Module.finrank ℝ Space) / 2) * Complex.exp ((-2 * ↑π * Complex.I) ^ 2 * ↑‖p‖ ^ 2 / (4 * ↑a)) = ↑(π / a) ^ ↑(1 / 2 * ↑3) * ↑(rexp (-(π ^ 2 * ‖p‖ ^ 2 / a)))
  push_cast; congr 2
  --> ⊢ ↑(Module.finrank ℝ Space) / 2 = 1 / 2 * 3
  · norm_num
  --> ⊢ (-2 * ↑π * Complex.I) ^ 2 * ↑‖p‖ ^ 2 / (4 * ↑a) = -(↑π ^ 2 * ↑‖p‖ ^ 2 / ↑a)
  · rw [mul_pow, Complex.I_sq]; /-> ⊢ (-2 * ↑π) ^ 2 * -1 * ↑‖p‖ ^ 2 / (4 * ↑a) = -(↑π ^ 2 * ↑‖p‖ ^ 2 / ↑a) -/ ring
def GN {v : ℝ} (h : 0 < v) (c : Space) : NI Space := (Ng_nice h c).ni
lemma ft_GN {v : ℝ} (h : 0 < v) (c p) : (ft (io (GN h c))).f p = exp (-(v * KK p)) • ph c p := by
  have e (x) : io (GN h c) (x + c) = (√(2 * π * v) ^ 3)⁻¹ * exp (-(2 * v)⁻¹ * ‖x‖ ^ 2) := by simp only [GN, Nice.io_ni, Ng, Nd, add_sub_cancel_right, div_eq_inv_mul, neg_mul]
  rw [ft_ap, ft_shift _ c]; simp only [e, mul_smul]
  --> ⊢ ph c p * ∫ (x : Space), (√(2 * π * v) ^ 3)⁻¹ • rexp (-(2 * v)⁻¹ * ‖x‖ ^ 2) • ph x p = rexp (-(v * KK p)) • ph c p
  rw [integral_smul, (g3_ph (by positivity) p).2, show π / (2 * v)⁻¹ = 2 * π * v by field_simp, Complex.real_smul, Complex.real_smul, ← Complex.ofReal_mul, mul_comm, KK]; congr 2; /-> ⊢ (√(2 * π * v) ^ 3)⁻¹ * (√(2 * π * v) ^ 3 * rexp (-(π ^ 2 * ‖p‖ ^ 2 / (2 * v)⁻¹))) = rexp (-(v * (2 * π ^ 2 * ‖p‖ ^ 2))) -/ field_simp
def NdK (k : ℕ) (v d : ℝ) : ℝ := if k = 0 then Nd v d else if k = 1 then Nd v d * ((3 * v - d) / (2 * v ^ 2)) else Nd v d * ((15 * v ^ 2 - 10 * v * d + d ^ 2) / (4 * v ^ 4))
lemma lap_step {ρ : Space → ℝ} (m : Continuous ρ) {L : ℝ → ℝ} (h : ∀ v > 0, HasI (fun p => ρ p * exp (-(v * KK p))) (L v)) {t l : ℝ} (p : 0 < t) (c : HasDerivAt L (-l) t) :
    HasI (fun p => KK p * ρ p * exp (-(t * KK p))) l := by
  have k : Continuous KK := by unfold KK; /-> ⊢ Continuous fun p => 2 * π ^ 2 * ‖p‖ ^ 2 -/ fun_prop
  obtain ⟨a, b⟩ := hasDerivAt_integral_of_dominated_loc_of_deriv_le (μ := volume) (x₀ := t) (F := fun t x => -(ρ x * exp (-(t * KK x)))) (F' := fun t x => KK x * ρ x * exp (-(t * KK x)))
    (Ioi_mem_nhds (half_lt_self p)) (.of_forall fun _ => Continuous.aestronglyMeasurable (by fun_prop)) (h t p).1.neg (Continuous.aestronglyMeasurable (by fun_prop))
    (bound := fun x => 4 / t * ‖ρ x * exp (-(t / 4 * KK x))‖) (.of_forall fun x s (q : t / 2 < s) => by
      --> x : Space;  s : ℝ;  q : t / 2 < s
      --> ⊢ ‖KK x * ρ x * rexp (-(s * KK x))‖ ≤ 4 / t * ‖ρ x * rexp (-(t / 4 * KK x))‖
      have := KK_pos x
      --> this : 0 ≤ KK x
      simp only [norm_mul, norm_eq_abs, abs_exp, abs_of_nonneg this]
      --> ⊢ KK x * |ρ x| * rexp (-(s * KK x)) ≤ 4 / t * (|ρ x| * rexp (-(t / 4 * KK x)))
      calc _ ≤ (4 / t * exp (t / 4 * KK x)) * |ρ x| * exp (-(t / 2 * KK x)) := by
            gcongr; rw [div_mul_eq_mul_div, le_div_iff₀ p]; /-> ⊢ KK x * t ≤ 4 * rexp (t / 4 * KK x) -/ linarith [add_one_le_exp (t / 4 * KK x)]
        _ = 4 / t * (|ρ x| * (exp (t / 4 * KK x) * exp (-(t / 2 * KK x)))) := by ring
        _ = _ := by rw [← exp_add]; congr 3; /-> ⊢ t / 4 * KK x + -(t / 2 * KK x) = -(t / 4 * KK x) -/ ring)
    ((h (t / 4) (by positivity)).1.norm.const_mul (4 / t)) (.of_forall fun x s _ => ((((hasDerivAt_id' s).mul_const (KK x)).fun_neg.exp.const_mul (ρ x)).fun_neg).congr_deriv (by ring))
  --> a : Integrable (fun x => KK x * ρ x * rexp (-(t * KK x))) volume
  --> b : HasDerivAt (fun n => ∫ (a : Space), -(ρ a * rexp (-(n * KK a)))) (∫ (a : Space), KK a * ρ a * rexp (-(t * KK a))) t
  exact ⟨a, (b.unique (c.fun_neg.congr_of_eventuallyEq ((eventually_gt_nhds p).mono fun s q => by simp only [integral_neg, (h s q).2]))).trans (neg_neg _)⟩
lemma mom {k : ℕ} (hk : k < 3) {v : ℝ} (h : 0 < v) (d) : HasI (fun p => KK p ^ k * cs d p * exp (-(v * KK p))) (NdK k v (‖d‖ ^ 2)) := by
  have a (v : ℝ) (h : v > 0) : HasI (fun p => cs d p * exp (-(v * KK p))) (Nd v (‖d‖ ^ 2)) := by
    obtain ⟨i, e⟩ := g3_ph (a := 2 * π ^ 2 * v) (by positivity) d
    --> i : Integrable (fun x => rexp (-(2 * π ^ 2 * v) * ‖x‖ ^ 2) • ph x d) volume
    --> e : ∫ (x : Space), rexp (-(2 * π ^ 2 * v) * ‖x‖ ^ 2) • ph x d = ↑(√(π / (2 * π ^ 2 * v)) ^ 3 * rexp (-(π ^ 2 * ‖d‖ ^ 2 / (2 * π ^ 2 * v))))
    refine HasI.congr ⟨i.re, ?_⟩ fun p => ?_
    --> ⊢ ∫ (x : Space), RCLike.re (rexp (-(2 * π ^ 2 * v) * ‖x‖ ^ 2) • ph x d) = Nd v (‖d‖ ^ 2)
    · rw [integral_re i, e, RCLike.re_to_complex, Complex.ofReal_re, show π / (2 * π ^ 2 * v) = (2 * π * v)⁻¹ by field_simp, sqrt_inv, Nd]; /-> ⊢ (√(2 * π * v))⁻¹ ^ 3 * rexp (-(π ^ 2 * ‖d‖ ^ 2 / (2 * π ^ 2 * v))) = rexp (-(‖d‖ ^ 2 / (2 * v))) / √(2 * π * v) ^ 3 -/ field_simp
    --> p : Space  ⊢ RCLike.re (rexp (-(2 * π ^ 2 * v) * ‖p‖ ^ 2) • ph p d) = cs d p * rexp (-(v * KK p))
    · rw [RCLike.re_to_complex, Complex.smul_re, ph, Complex.exp_ofReal_mul_I_re, real_inner_comm]; simp only [neg_mul, cos_neg, cs, KK, smul_eq_mul]; /-> ⊢ rexp (-(2 * π ^ 2 * v * ‖p‖ ^ 2)) * cos (2 * π * inner ℝ d p) = cos (2 * π * inner ℝ d p) * rexp (-(v * (2 * π ^ 2 * ‖p‖ ^ 2))) -/ ring_nf
  have D (d : ℝ) {v : ℝ} (h : 0 < v) : HasDerivAt (fun v => Nd v d) (-(Nd v d * ((3 * v - d) / (2 * v ^ 2)))) v := by
    refine ((((hasDerivAt_const v d).fun_div ((hasDerivAt_id' v).const_mul 2) (by positivity)).fun_neg.exp).fun_div ((((hasDerivAt_id' v).const_mul (2 * π)).sqrt (by positivity)).fun_pow 3) (by positivity)).congr_deriv ?_
    --> ⊢ (rexp (-(d / (2 * v))) * -((0 * (2 * v) - d * (2 * 1)) / (2 * v) ^ 2) * √(2 * π * v) ^ 3 - rexp (-(d / (2 * v))) * (↑3 * √(2 * π * v) ^ (3 - 1) * (2 * π * 1 / (2 * √(2 * π * v))))) / (√(2 * π * v) ^ 3) ^ 2 = -…
    have q : 0 < 2 * π * v := by positivity
    rw [Nd]; generalize exp _ = E
    --> E : ℝ
    --> ⊢ (E * … * √(2 * π * v) ^ 3 - E * …) / (√(2 * π * v) ^ 3) ^ 2 = -(E / √(2 * π * v) ^ 3 * ((3 * v - d) / (2 * v ^ 2)))
    have r := sqrt_pos.2 q; have e := sq_sqrt q.le; generalize √(2 * π * v) = s at r e ⊢
    --> s : ℝ;  r : 0 < s;  e : s ^ 2 = 2 * π * v
    --> ⊢ (… * s ^ 3 - E * (↑3 * s ^ (3 - 1) * (2 * π * 1 / (2 * s)))) / (s ^ 3) ^ 2 = -(E / s ^ 3 * ((3 * v - d) / (2 * v ^ 2)))
    rw [show π = s ^ 2 / (2 * v) by rw [e]; field_simp]; norm_num; field_simp; /-> ⊢ E * (d - v * 3) = -(E * (v * 3 - d)) -/ ring
  have b (v : ℝ) (h : v > 0) := lap_step (bm_cs d).1 a h (D _ h)
  --> b : ∀ v > 0, HasI (fun p => KK p * cs d p * rexp (-(v * KK p))) (Nd v (‖d‖ ^ 2) * ((3 * v - ‖d‖ ^ 2) / (2 * v ^ 2)))
  interval_cases k
  --> hk : 0 < 3  ⊢ HasI (fun p => KK p ^ 0 * cs d p * rexp (-(v * KK p))) (NdK 0 v (‖d‖ ^ 2))
  · simpa [NdK] using a v h
  --> hk : 1 < 3  ⊢ HasI (fun p => KK p ^ 1 * cs d p * rexp (-(v * KK p))) (NdK 1 v (‖d‖ ^ 2))
  · simpa [NdK] using b v h
  --> hk : 2 < 3  ⊢ HasI (fun p => KK p ^ 2 * cs d p * rexp (-(v * KK p))) (NdK 2 v (‖d‖ ^ 2))
  · refine (lap_step (by unfold KK cs; fun_prop) b h (((D _ h).fun_mul ((((hasDerivAt_id' v).const_mul 3).sub_const _).fun_div ((hasDerivAt_pow 2 v).const_mul 2) (by positivity))).congr_deriv ?_)).congr fun p => by ring
    --> ⊢ -(Nd v (‖d‖ ^ 2) * ((3 * v - ‖d‖ ^ 2) / (2 * v ^ 2))) * ((3 * v - ‖d‖ ^ 2) / (2 * v ^ 2)) + Nd v (‖d‖ ^ 2) * ((3 * 1 * (2 * v ^ 2) - (3 * v - ‖d‖ ^ 2) * (2 * (↑2 * v ^ (2 - 1)))) / (2 * v ^ 2) ^ 2) = -NdK 2 v (‖d‖ ^ 2)
    norm_num [NdK]; field_simp; /-> ⊢ Nd v (‖d‖ ^ 2) * (-(3 * v - ‖d‖ ^ 2) ^ 2 + v * 2 * (3 * v - (3 * v - ‖d‖ ^ 2) * 2)) * 4 = -(Nd v (‖d‖ ^ 2) * 2 ^ 2 * (v * (v * 15 - ‖d‖ ^ 2 * 10) + ‖d‖ ^ 4)) -/ ring
def shf (s : ℝ) : Space := !₂[0, s, 0]
lemma cs_mul (d p) (s : ℝ) : cs sv p * cs (d + shf s) p = (cs (d + shf (s + 1.5)) p + cs (d + shf (s - 1.5)) p) / 2 := by
  rw [show d + shf (s + 1.5) = d + shf s + sv by ext i; fin_cases i <;> simp [shf, sv, add_assoc], show d + shf (s - 1.5) = d + shf s - sv by ext i; /-> i : Fin 3  ⊢ (d + shf (s - 1.5)).ofLp i = (d + shf s - sv).ofLp i -/ fin_cases i <;> simp [shf, sv, add_sub_assoc]]
  --> ⊢ cs sv p * cs (d + shf s) p = (cs (d + shf s + sv) p + cs (d + shf s - sv) p) / 2
  generalize d + shf s = e; simp only [cs, inner_add_left, inner_sub_left, mul_add, mul_sub, cos_add, cos_sub]; /-> e : Space  ⊢ cos (2 * π * inner ℝ sv p) * cos (2 * π * inner ℝ e p) = (cos (2 * π * inner ℝ e p) * cos (2 * π * inner ℝ sv p) - sin (2 * π * inner ℝ e p) * sin (2 * π * inner ℝ sv p) + (cos (2 * π * inner ℝ e p) * cos (2 * π * inner ℝ sv p) + sin (2 * π * inner ℝ e p) * sin (2 * π * inner ℝ sv p))) / 2 -/ ring
@[simp] lemma shf_zero : shf 0 = 0 := by ext i; /-> i : Fin 3  ⊢ (shf 0).ofLp i = WithLp.ofLp 0 i -/ fin_cases i <;> rfl
lemma ft_fub (f : H1) {m : Space → ℝ} (i : Integrable m) {G : Space → ℂ} (c : AEStronglyMeasurable G volume) (C) (b : ∀ p, ‖G p‖ ≤ C) :
    HasI (fun p => m p * inner ℝ (G p) ((ft f).f p)) (∫ x, f x * ∫ p, m p * inner ℝ (G p) (ph x p)) := by
  have j : Integrable (fun z : Space × Space => f z.1 * (m z.2 * inner ℝ (G z.2) (ph z.1 z.2))) (volume.prod volume) := by
    simp only [← mul_assoc]
    --> ⊢ Integrable (fun z => ↑f z.1 * m z.2 * inner ℝ (G z.2) (ph z.1 z.2)) (volume.prod volume)
    exact (f.bd.int.mul_prod i).mul_bdd (c := C) (c.comp_snd.inner (Continuous.aestronglyMeasurable (by unfold ph; fun_prop))) (.of_forall fun z => (norm_inner_le_norm _ _).trans (by rw [ph_norm, mul_one]; /-> z : Space × Space  ⊢ ‖G z.2‖ ≤ C -/ exact b _))
  simp only [ft_ap, ← integral_inner (𝕜 := ℝ) (ph_int f _), inner_smul_right, ← integral_const_mul, mul_left_comm (m _)]
  --> ⊢ HasI (fun p => ∫ (a : Space), ↑f a * (m p * inner ℝ (G p) (ph a p))) (∫ (x : Space) (a : Space), ↑f x * (m a * inner ℝ (G a) (ph x a)))
  exact ⟨j.integral_prod_right, (integral_integral_swap j).symm⟩
lemma ft_bdd (f : H1) (p) : ‖(ft f).f p‖ ≤ ∫ x, ‖f x‖ := by
  rw [ft_ap]; refine (norm_integral_le_integral_norm _).trans ?_; /-> ⊢ ∫ (a : Space), ‖↑f a • ph a p‖ ≤ ∫ (x : Space), ‖↑f x‖ -/ simp only [norm_smul, ph_norm, mul_one, le_rfl]
lemma atom_l2 {v : ℝ} (h : 0 < v) (c) (j : ℕ) : MemLp (fun p => (KK p ^ (j % 2) * cs sv p ^ (j / 2) * exp (-(v * KK p))) • ph c p) 2 volume := by
  have k : Continuous fun p => (KK p ^ (j % 2) * cs sv p ^ (j / 2) * exp (-(v * KK p))) • ph c p := by unfold KK cs ph; /-> ⊢ Continuous fun p => ((2 * π ^ 2 * ‖p‖ ^ 2) ^ (j % 2) * cos (2 * π * inner ℝ sv p) ^ (j / 2) * rexp (-(v * (2 * π ^ 2 * ‖p‖ ^ 2)))) • Complex.exp (↑(-2 * π * inner ℝ c p) * Complex.I) -/ fun_prop
  rw [memLp_two_iff_integrable_sq_norm k.aestronglyMeasurable]
  --> ⊢ Integrable (fun x => ‖(KK x ^ (j % 2) * cs sv x ^ (j / 2) * rexp (-(v * KK x))) • ph c x‖ ^ 2) volume
  refine ((mom (k := j % 2 * 2) (by omega) (add_pos h h) 0).1.mul_bdd (c := 1) ((bm_cs sv).1.pow (j / 2 * 2)).aestronglyMeasurable (.of_forall fun p => ?_)).congr (.of_forall fun p => ?_)
  --> p : Space  ⊢ ‖(cs sv ^ (j / 2 * 2)) p‖ ≤ 1
  · simpa using pow_le_one₀ (n := j / 2 * 2) (abs_nonneg (cs sv p)) (abs_cos_le_one _)
  --> p : Space
  --> ⊢ (fun x => KK x ^ (j % 2 * 2) * cs 0 x * rexp (-((v + v) * KK x)) * (cs sv ^ (j / 2 * 2)) x) p = … p
  · simp only [norm_smul, ph_norm, mul_one, norm_eq_abs, sq_abs, add_mul, neg_add, exp_add, show cs 0 p = 1 by simp [cs], Pi.pow_apply]; /-> ⊢ KK p ^ (j % 2 * 2) * (rexp (-(v * KK p)) * rexp (-(v * KK p))) * cs sv p ^ (j / 2 * 2) = (KK p ^ (j % 2) * cs sv p ^ (j / 2) * rexp (-(v * KK p))) ^ 2 -/ ring
def atom {v : ℝ} (h : 0 < v) (c : Space) (j : ℕ) : LC := ⟨_, atom_l2 h c j⟩
lemma atom_ap {v : ℝ} (h : 0 < v) (c j p) : (atom h c j).f p = (KK p ^ (j % 2) * cs sv p ^ (j / 2) * exp (-(v * KK p))) • ph c p := rfl
lemma atom0 {v : ℝ} (h : 0 < v) (c) : atom h c 0 = ft (io (GN h c)) := Subtype.ext (funext fun p => show LC.f _ p = LC.f _ p by rw [atom_ap, ft_GN]; /-> ⊢ (KK p ^ (0 % 2) * cs sv p ^ (0 / 2) * rexp (-(v * KK p))) • ph c p = rexp (-(v * KK p)) • ph c p -/ simp)
lemma atom1 {v : ℝ} (h : 0 < v) (c e) : lp2 (atom h c 1) (ft (io e)) = Tf (GN h c) e :=
  (lp2_hasI _ _).eq (ft_T _ _) fun p => by simp only [atom_ap, ft_GN, real_inner_smul_left]; norm_num only; /-> ⊢ KK p ^ 1 * cs sv p ^ 0 * rexp (-(v * KK p)) * inner ℝ (ph c p) ((ft (io e)).f p) = KK p * (rexp (-(v * KK p)) * inner ℝ (ph c p) ((ft (io e)).f p)) -/ ring
lemma atom2 {v : ℝ} (h : 0 < v) (c e) : lp2 (atom h c 2) (ft e) = Af (io (GN h c)) e :=
  (lp2_hasI _ _).eq (Af_hasI _ _) fun p => by simp only [atom_ap, ft_GN, real_inner_smul_left]; norm_num only; /-> ⊢ KK p ^ 0 * cs sv p ^ 1 * rexp (-(v * KK p)) * inner ℝ (ph c p) ((ft e).f p) = cs sv p * (rexp (-(v * KK p)) * inner ℝ (ph c p) ((ft e).f p)) -/ ring
lemma cs_ge (p) : 1 - 9 / 4 * KK p ≤ cs sv p := by
  refine le_trans ?_ one_sub_sq_div_two_le_cos
  --> ⊢ 1 - 9 / 4 * KK p ≤ 1 - (2 * π * inner ℝ sv p) ^ 2 / 2
  have : inner ℝ sv p = 1.5 * p 1 := by simp [sv, PiLp.inner_apply, Fin.sum_univ_three, mul_comm]
  rw [this, KK, nsq]; /-> ⊢ 1 - 9 / 4 * (2 * π ^ 2 * (p.ofLp 0 ^ 2 + p.ofLp 1 ^ 2 + p.ofLp 2 ^ 2)) ≤ 1 - (2 * π * (1.5 * p.ofLp 1)) ^ 2 / 2 -/ linarith [sq_nonneg (π * p 0), sq_nonneg (π * p 2)]
lemma sym_dual {m n} (h : BM m) (k : BM n) (a b l : ℝ) (e : ∀ p, 0 < m p ∧ 0 < n p ∧ 1 / m p + 1 / n p ≤ a * KK p + b + l * cs sv p) (f : NI Space) (X Y : LC) :
    (2 * lp2 X (ft (io f)) - h.form X X) + (2 * lp2 Y (ft (io f)) - k.form Y Y) ≤ a * Tf f f + b * ip (io f) (io f) + l * Af (io f) (io f) := by
  rw [← ft_ip]
  --> ⊢ … ≤ a * (Tf f) f + b * (lp2 (ft (io f))) (ft (io f)) + l * (Af (io f)) (io f)
  refine ((((lp2_hasI _ _).cmul 2).sub (h.hasI _ _)).add (((lp2_hasI _ _).cmul 2).sub (k.hasI _ _))).le ((((ft_T f f).cmul a).add ((lp2_hasI _ _).cmul b)).add ((Af_hasI _ _).cmul l)) fun p => ?_
  --> p : Space
  --> ⊢ 2 * inner ℝ (X.f p) ((ft (io f)).f p) - m p * inner ℝ (X.f p) (X.f p) + (2 * inner ℝ (Y.f p) ((ft (io f)).f p) - n p * inner ℝ (Y.f p) (Y.f p)) ≤ a * (KK p * inner ℝ ((ft (io f)).f p) ((ft (io f)).f p)) + b * inner ℝ ((ft (io f)).f p) ((ft (io f)).f p) + l * (cs sv p * inner ℝ ((ft (io f)).f p) ((ft (io f)).f p))
  generalize (ft (io f)).f p = z
  --> z : ℂ
  --> ⊢ 2 * inner ℝ (X.f p) z - m p * inner ℝ (X.f p) (X.f p) + (2 * inner ℝ (Y.f p) z - n p * inner ℝ (Y.f p) (Y.f p)) ≤ a * (KK p * inner ℝ z z) + b * inner ℝ z z + l * (cs sv p * inner ℝ z z)
  have q {r : ℝ} (h : 0 < r) (x : ℂ) : 2 * inner ℝ x z - r * inner ℝ x x ≤ 1 / r * inner ℝ z z := by
    have := real_inner_self_nonneg (x := r • x - z)
    --> this : 0 ≤ inner ℝ (r • x - z) (r • x - z)
    rw [real_inner_sub_sub_self] at this; simp only [real_inner_smul_left, inner_smul_right] at this; field_simp; /-> this : 0 ≤ r * (r * inner ℝ x x) - 2 * (r * inner ℝ x z) + inner ℝ z z  ⊢ r * (2 * inner ℝ x z - r * inner ℝ x x) ≤ inner ℝ z z -/ linarith
  linarith [q (e p).1 (X.f p), q (e p).2.1 (Y.f p), mul_le_mul_of_nonneg_right (e p).2.2 (real_inner_self_nonneg (x := z))]
end
end

/-! ## The Poincare inequality on boxes -/
section
open MeasureTheory Finset Filter Topology Real
noncomputable section

section
variable {X Y : Type} [MeasurableSpace X] [MeasurableSpace Y] {f g : X → ℝ}
def BB (f : X → ℝ) : Prop := Measurable f ∧ ∃ C, ∀ x, ‖f x‖ ≤ C
lemma BB.int (h : BB f) {μ : Measure X} [IsFiniteMeasure μ] : Integrable f μ := by
  obtain ⟨m, C, h⟩ := h; exact .of_bound m.aestronglyMeasurable C (.of_forall h)
lemma BB.comp (h : BB f) (φ : Y → X) (m : Measurable φ := by fun_prop) : BB fun y => f (φ y) := ⟨h.1.comp m, h.2.imp fun _ h _ => h _⟩
lemma BB.mul (h : BB f) (k : BB g) : BB fun x => f x * g x := by
  obtain ⟨a, C, h⟩ := h; obtain ⟨b, D, k⟩ := k; exact ⟨a.mul b, C * D, fun p => norm_mul_le_of_le (h p) (k p)⟩
lemma BB.sub (h : BB f) (k : BB g) : BB fun x => f x - g x := by
  obtain ⟨a, C, h⟩ := h; obtain ⟨b, D, k⟩ := k; exact ⟨a.sub b, C + D, fun p => norm_sub_le_of_le (h p) (k p)⟩
lemma BB.const (c : ℝ) : BB fun _ : X => c := ⟨measurable_const, _, fun _ => le_rfl⟩
lemma BB.avg {f : X × Y → ℝ} (h : BB f) (ν : Measure Y) [IsFiniteMeasure ν] : BB fun x => ∫ y, f (x, y) ∂ν := by
  obtain ⟨a, C, h⟩ := h; exact ⟨a.stronglyMeasurable.integral_prod_right'.measurable, _, fun x => norm_integral_le_of_norm_le_const (.of_forall fun y => h (x, y))⟩
def Cov (μ : Measure X) (f g : X → ℝ) : ℝ := μ.real Set.univ * ∫ x, f x * g x ∂μ - (∫ x, f x ∂μ) * ∫ x, g x ∂μ
variable {μ : Measure X} {ν : Measure Y} [IsFiniteMeasure μ] [IsFiniteMeasure ν]
lemma cov_eq (h : BB f) (k : BB g) : 2 * Cov μ f g = ∫ z, (f z.1 - f z.2) * (g z.1 - g z.2) ∂μ.prod μ := by
  have e (z : X × X) : (f z.1 - f z.2) * (g z.1 - g z.2) = (f z.1 * g z.1 - f z.1 * g z.2) - (g z.1 * f z.2 - f z.2 * g z.2) := by ring
  have a := (h.mul k).comp (Prod.fst (β := X)); have d := (h.mul k).comp (Prod.snd (α := X))
  --> a : BB fun y => f y.1 * g y.1;  d : BB fun y => f y.2 * g y.2
  have b := (h.comp Prod.fst).mul (k.comp Prod.snd); have c := (k.comp Prod.fst).mul (h.comp Prod.snd)
  --> b : BB fun x => f x.1 * g x.2;  c : BB fun x => g x.1 * f x.2
  simp only [e]; rw [integral_sub (a.sub b).int (c.sub d).int, integral_sub a.int b.int, integral_sub c.int d.int, integral_prod_mul, integral_prod_mul,
    integral_fun_fst fun x => f x * g x, integral_fun_snd fun x => f x * g x, Cov, smul_eq_mul]; /-> ⊢ 2 * (μ.real Set.univ * ∫ (x : X), f x * g x ∂μ - (∫ (x : X), f x ∂μ) * ∫ (x : X), g x ∂μ) = μ.real Set.univ * ∫ (x : X), f x * g x ∂μ - (∫ (x : X), f x ∂μ) * ∫ (y : X), g y ∂μ - ((∫ (x : X), g x ∂μ) * ∫ (y : X), f y ∂μ - μ.real Set.univ * ∫ (x : X), f x * g x ∂μ) -/ ring
lemma cov_le (h : BB f) (k : BB g) (c : ℝ) : 2 * c * Cov μ f g - Cov μ g g ≤ c ^ 2 * Cov μ f f := by
  have a := (h.comp Prod.fst).sub (h.comp Prod.snd); have b := (k.comp Prod.fst).sub (k.comp Prod.snd)
  --> a : BB fun x => f x.1 - f x.2;  b : BB fun x => g x.1 - g x.2
  have := integral_mono (μ := μ.prod μ) (((BB.const (2 * c)).mul (a.mul b)).sub (b.mul b)).int ((BB.const (c ^ 2)).mul (a.mul a)).int fun z => by
    --> z : X × X
    --> ⊢ 2 * c * ((f z.1 - f z.2) * (g z.1 - g z.2)) - (g z.1 - g z.2) * (g z.1 - g z.2) ≤ c ^ 2 * ((f z.1 - f z.2) * (f z.1 - f z.2))
    dsimp only; linarith [sq_nonneg (c * (f z.1 - f z.2) - (g z.1 - g z.2))]
  --> this : ∫ (x : X × X), 2 * c * ((f x.1 - f x.2) * (g x.1 - g x.2)) - (g x.1 - g x.2) * (g x.1 - g x.2) ∂μ.prod μ ≤ ∫ (x : X × X), c ^ 2 * ((f x.1 - f x.2) * (f x.1 - f x.2)) ∂μ.prod μ
  rw [integral_sub ((BB.const (2 * c)).mul (a.mul b)).int (b.mul b).int, integral_const_mul, integral_const_mul, ← cov_eq h k, ← cov_eq h h, ← cov_eq k k] at this; /-> this : 2 * c * (2 * Cov μ f g) - 2 * Cov μ g g ≤ c ^ 2 * (2 * Cov μ f f) -/ linarith
lemma cov_prod {f a b : X × Y → ℝ} (h : BB f) (ha : BB a) (hb : BB b) {k : ℝ} (hk : 0 ≤ k) (p : 0 < ν.real Set.univ)
    (h1 : ∀ y, k * Cov μ (fun x => f (x, y)) (fun x => f (x, y)) ≤ μ.real Set.univ * ∫ x, a (x, y) ∂μ)
    (h2 : ∀ x, k * Cov ν (fun y => f (x, y)) (fun y => f (x, y)) ≤ ν.real Set.univ * ∫ y, b (x, y) ∂ν) :
    k * Cov (μ.prod ν) f f ≤ (μ.prod ν).real Set.univ * ∫ z, a z + b z ∂μ.prod ν := by
  have m := h.avg ν
  --> m : BB fun x => ∫ (y : Y), f (x, y) ∂ν
  have A := integral_mono (μ := μ) ((BB.const k).mul (((BB.const (ν.real Set.univ)).mul ((h.mul h).avg ν)).sub (m.mul m))).int ((BB.const (ν.real Set.univ)).mul (hb.avg ν)).int h2
  --> A : ∫ (x : X), k * (ν.real Set.univ * ∫ (y : Y), f (x, y) * f (x, y) ∂ν - (∫ (y : Y), f (x, y) ∂ν) * ∫ (y : Y), f (x, y) ∂ν) ∂μ ≤ ∫ (x : X), ν.real Set.univ * ∫ (y : Y), b (x, y) ∂ν ∂μ
  rw [integral_const_mul, integral_const_mul, integral_sub (((h.mul h).avg ν).int.const_mul _) (m.mul m).int, integral_const_mul, ← integral_prod _ (h.mul h).int, ← integral_prod _ hb.int] at A
  --> A : k * (ν.real Set.univ * ∫ (z : X × Y), f z * f z ∂μ.prod ν - ∫ (a : X), (∫ (y : Y), f (a, y) ∂ν) * ∫ (y : Y), f (a, y) ∂ν ∂μ) ≤ ν.real Set.univ * ∫ (z : X × Y), b z ∂μ.prod ν
  have i1 := ((h.mul (m.comp Prod.fst)).int (μ := μ.prod ν)).integral_prod_right.const_mul (μ.real Set.univ)
  --> i1 : Integrable (fun x => μ.real Set.univ * ∫ (x_1 : X), f (x_1, x) * ∫ (y : Y), f ((x_1, x).1, y) ∂ν ∂μ) ν
  have i2 := (h.int (μ := μ.prod ν)).integral_prod_right.mul_const (∫ x, ∫ y, f (x, y) ∂ν ∂μ)
  --> i2 : Integrable (fun x => (∫ (x_1 : X), f (x_1, x) ∂μ) * ∫ (x : X), ∫ (y : Y), f (x, y) ∂ν ∂μ) ν
  have i3 := (i1.sub' i2).const_mul (2 * ν.real Set.univ)
  --> i3 : Integrable (fun x => 2 * ν.real Set.univ * (μ.real Set.univ * ∫ (x_1 : X), f (x_1, x) * ∫ (y : Y), f ((x_1, x).1, y) ∂ν ∂μ - (∫ (x_1 : X), f (x_1, x) ∂μ) * ∫ (x : X), ∫ (y : Y), f (x, y) ∂ν ∂μ)) ν
  have B := integral_mono ((i3.sub' (integrable_const (Cov μ (fun x => ∫ y, f (x, y) ∂ν) fun x => ∫ y, f (x, y) ∂ν))).const_mul k)
    ((ha.int (μ := μ.prod ν)).integral_prod_right.const_mul (ν.real Set.univ ^ 2 * μ.real Set.univ)) fun y =>
    (mul_le_mul_of_nonneg_left (cov_le (μ := μ) (h.comp (·, y)) m (ν.real Set.univ)) hk).trans (by linarith [mul_le_mul_of_nonneg_left (h1 y) (sq_nonneg (ν.real Set.univ))])
  --> B : ∫ (x : Y), k * (2 * ν.real Set.univ * (μ.real Set.univ * ∫ (x_1 : X), f (x_1, x) * ∫ (y : Y), f ((x_1, x).1, y) ∂ν ∂μ - (∫ (x_1 : X), f (x_1, x) ∂μ) * ∫ (x : X), ∫ (y : Y), f (x, y) ∂ν ∂μ) - Cov μ (fun x => ∫ (y : Y), f (x, y) ∂ν) fun x => ∫ (y : Y), f (x, y) ∂ν) ∂ν ≤ ∫ (x : Y), ν.real Set.univ ^ 2 * μ.real Set.univ * ∫ (x_1 : X), a (x_1, x) ∂μ ∂ν
  rw [integral_const_mul, integral_const_mul, integral_sub i3 (integrable_const _), integral_const_mul, integral_sub i1 i2, integral_const_mul, integral_mul_const, integral_const,
    ← integral_prod_symm _ ha.int, ← integral_prod_symm _ h.int, ← integral_prod_symm _ (h.mul (m.comp Prod.fst)).int, integral_prod _ (h.mul (m.comp Prod.fst)).int] at B
  --> B : k * (2 * ν.real Set.univ * (μ.real Set.univ * ∫ (x : X), ∫ (y : Y), f (x, y) * ∫ (y_1 : Y), f ((x, y).1, y_1) ∂ν ∂ν ∂μ - (∫ (z : X × Y), f z ∂μ.prod ν) * …) - ν.real Set.univ • …) ≤ … * ∫ (z : X × Y), a z ∂μ.prod ν
  simp only [integral_mul_const, Cov, ← integral_prod _ h.int, smul_eq_mul] at B
  --> B : k * (2 * ν.real Set.univ * (μ.real Set.univ * ∫ (x : X), (∫ (y : Y), f (x, y) ∂ν) * ∫ (y : Y), f (x, y) ∂ν ∂μ - (∫ (z : X × Y), f z ∂μ.prod ν) * ∫ (z : X × Y), f z ∂μ.prod ν) - ν.real Set.univ * (μ.real Set.univ * ∫ (x : X), (∫ (y : Y), f (x, y) ∂ν) * ∫ (y : Y), f (x, y) ∂ν ∂μ - (∫ (z : X × Y), f z ∂μ.prod ν) * ∫ (z : X × Y), f z ∂μ.prod ν)) ≤ …
  rw [Cov, integral_add ha.int hb.int, ← Set.univ_prod_univ, measureReal_prod_prod]
  --> ⊢ k * (μ.real Set.univ * ν.real Set.univ * ∫ (x : X × Y), f x * f x ∂μ.prod ν - (∫ (x : X × Y), f x ∂μ.prod ν) * ∫ (x : X × Y), f x ∂μ.prod ν) ≤ μ.real Set.univ * ν.real Set.univ * (∫ (a_1 : X × Y), a a_1 ∂μ.prod ν + ∫ (a : X × Y), b a ∂μ.prod ν)
  refine le_of_mul_le_mul_left ?_ p
  --> ⊢ ν.real Set.univ * (k * …) ≤ ν.real Set.univ * (μ.real Set.univ * ν.real Set.univ * …)
  linarith [mul_le_mul_of_nonneg_left A (mul_nonneg p.le (measureReal_nonneg (μ := μ) (s := Set.univ)))]
end

def IM (a b : ℝ) : Measure ℝ := volume.restrict (Set.Ico a b)
instance (a b) : IsFiniteMeasure (IM a b) := by unfold IM; /-> ⊢ IsFiniteMeasure (volume.restrict (Set.Ico a b)) -/ infer_instance
lemma IM_int {a b : ℝ} (h : a ≤ b) (f : ℝ → ℝ) : ∫ x, f x ∂IM a b = ∫ x in a..b, f x := by rw [IM, intervalIntegral.integral_of_le h, integral_Ico_eq_integral_Ioc]
lemma IM_univ {a b : ℝ} (h : a ≤ b) : (IM a b).real Set.univ = b - a := by simp [IM, h]
lemma poinc1 {a b k : ℝ} (h : a < b) (hk : 0 ≤ k) (l : k * (b - a) ^ 2 < π ^ 2) {f g : ℝ → ℝ} (d : ∀ x, HasDerivAt f (g x) x) (cg : Continuous g) :
    k * Cov (IM a b) f f ≤ (IM a b).real Set.univ * ∫ x, g x * g x ∂IM a b := by
  obtain ⟨k, hk, rfl⟩ : ∃ r, 0 ≤ r ∧ k = r ^ 2 := ⟨√k, sqrt_nonneg _, (sq_sqrt hk).symm⟩
  --> ⊢ k ^ 2 * Cov (IM a b) f f ≤ (IM a b).real Set.univ * ∫ (x : ℝ), g x * g x ∂IM a b
  have l : k * (b - a) < π := lt_of_pow_lt_pow_left₀ 2 pi_pos.le (by linarith)
  have cf : Continuous f := continuous_iff_continuousAt.2 fun x => (d x).continuousAt
  obtain ⟨m, hm⟩ : ∃ m, ∫ x in a..b, f x = (b - a) * m := ⟨_, (mul_div_cancel₀ _ (sub_pos.2 h).ne').symm⟩
  obtain ⟨F, Fa, Fb, dF⟩ : ∃ F : ℝ → ℝ, F a = 0 ∧ F b = 0 ∧ ∀ x, HasDerivAt F (f x - 1 * m) x :=
    ⟨fun x => (∫ t in a..x, f t) - (x - a) * m, by simp, by simp [hm], fun x => (cf.integral_hasStrictDerivAt a x).hasDerivAt.sub (((hasDerivAt_id' x).sub_const a).mul_const m)⟩
  have c (x) (i : x ∈ Set.Icc a b) : cos (k * (x - (a + b) / 2)) ≠ 0 := (cos_pos_of_mem_Ioo ⟨by nlinarith [i.1], by nlinarith [i.2]⟩).ne'
  have D (x) (i : x ∈ Set.Icc a b) := ((((dF x).fun_mul (d x)).const_mul 2).fun_add ((((hasDerivAt_tan (c x i)).comp x (((hasDerivAt_id' x).sub_const ((a + b) / 2)).const_mul k)).const_mul k).fun_mul ((dF x).fun_mul (dF x)))).const_mul (k ^ 2)
  --> D : ∀ x ∈ Set.Icc a b, HasDerivAt (fun y => k ^ 2 * (2 * (F y * f y) + k * (tan ∘ fun y => k * (y - (a + b) / 2)) y * (F y * F y))) (k ^ 2 * (2 * ((f x - 1 * m) * f x + F x * g x) + (k * (1 / cos (k * (x - (a + b) / 2)) ^ 2 * (k * 1)) * (F x * F x) + k * (tan ∘ fun y => k * (y - (a + b) / 2)) x * ((f x - 1 * m) * F x + F x * (f x - 1 * m))))) x
  have := intervalIntegral.integral_le_sub_of_hasDeriv_right_of_le (φ := fun x => k ^ 2 * (f x * f x) - g x * g x - k ^ 2 * m ^ 2) h.le (fun x i => (D x i).continuousAt.continuousWithinAt)
    (fun x i => (D x (Set.Ioo_subset_Icc_self i)).hasDerivWithinAt) (Continuous.integrableOn_Icc (by fun_prop)) fun x i => by
      --> x : ℝ;  i : x ∈ Set.Ioo a b
      --> ⊢ k ^ 2 * (f x * f x) - g x * g x - k ^ 2 * m ^ 2 ≤ k ^ 2 * (2 * ((f x - 1 * m) * f x + F x * g x) + (k * (1 / cos (k * (x - (a + b) / 2)) ^ 2 * (k * 1)) * (F x * F x) + k * (tan ∘ fun y => k * (y - (a + b) / 2)) x * ((f x - 1 * m) * F x + F x * (f x - 1 * m))))
      rw [← inv_one_add_tan_sq (c x (Set.Ioo_subset_Icc_self i))]; simp only [Function.comp, one_div, inv_inv]
      --> ⊢ … ≤ k ^ 2 * (… + (k * ((1 + tan (k * (x - (a + b) / 2)) ^ 2) * (k * 1)) * (F x * F x) + k * tan (k * (x - (a + b) / 2)) * …))
      linarith [sq_nonneg (k * (f x - m + k * tan (k * (x - (a + b) / 2)) * F x)), sq_nonneg (k ^ 2 * F x + g x)]
  --> this : ∫ (y : ℝ) in a..b, k ^ 2 * (f y * f y) - g y * g y - k ^ 2 * m ^ 2 ≤ k ^ 2 * (2 * (F b * f b) + k * (tan ∘ fun y => k * (y - (a + b) / 2)) b * (F b * F b)) - k ^ 2 * (2 * (F a * f a) + k * (tan ∘ fun y => k * (y - (a + b) / 2)) a * (F a * F a))
  rw [intervalIntegral.integral_sub, intervalIntegral.integral_sub, intervalIntegral.integral_const_mul, intervalIntegral.integral_const, Fa, Fb, smul_eq_mul] at this
  --> this : ((k ^ 2 * ∫ (x : ℝ) in a..b, f x * f x) - ∫ (x : ℝ) in a..b, g x * g x) - (b - a) * (k ^ 2 * m ^ 2) ≤ k ^ 2 * (2 * (0 * f b) + … * (0 * 0)) - k ^ 2 * (2 * (0 * f a) + … * (0 * 0))
  · simp only [Cov, IM_int h.le, IM_univ h.le, hm]; /-> ⊢ k ^ 2 * (((b - a) * ∫ (x : ℝ) in a..b, f x * f x) - (b - a) * m * ((b - a) * m)) ≤ (b - a) * ∫ (x : ℝ) in a..b, g x * g x -/ linarith [mul_le_mul_of_nonneg_left this (sub_pos.2 h).le]
  --> this : (∫ (x : ℝ) in a..b, k ^ 2 * (f x * f x) - g x * g x) - ∫ (x : ℝ) in a..b, k ^ 2 * m ^ 2 ≤ …
  --> ⊢ IntervalIntegrable (fun x => k ^ 2 * (f x * f x)) volume a b
  all_goals exact Continuous.intervalIntegrable (by fun_prop) _ _
def toS (z : ℝ × ℝ × ℝ) : Space := z.1 • ax 0 + (z.2.1 • ax 1 + z.2.2 • ax 2)
lemma toS_ap (z) : toS z 0 = z.1 ∧ toS z 1 = z.2.1 ∧ toS z 2 = z.2.2 := by simp [toS, ax]
lemma toS_int (f : Space → ℝ) : ∫ x, f x = ∫ z, f (toS z) := by
  rw [← (PiLp.volume_preserving_toLp (Fin 3)).integral_comp (MeasurableEquiv.toLp 2 _).measurableEmbedding, ← (volume_preserving_piFinSuccAbove (fun _ : Fin 3 => ℝ) 0).symm.integral_comp',
    ← MeasurePreserving.integral_comp' (μ := volume) (ν := volume) (f := (MeasurableEquiv.refl ℝ).prodCongr (MeasurableEquiv.finTwoArrow (α := ℝ)).symm) ((MeasurePreserving.id volume).prod (volume_preserving_finTwoArrow ℝ).symm)]
  --> ⊢ ∫ (x : ℝ × ℝ × ℝ), f (WithLp.toLp 2 ((MeasurableEquiv.piFinSuccAbove (fun x => ℝ) 0).symm (((MeasurableEquiv.refl ℝ).prodCongr MeasurableEquiv.finTwoArrow.symm) x))) = ∫ (z : ℝ × ℝ × ℝ), f (toS z)
  congr 1; funext z; congr 1; ext i; fin_cases i
  --> z : ℝ × ℝ × ℝ
  --> ⊢ (WithLp.toLp 2 (… (… z))).ofLp ((fun i => i) ⟨0, ⋯⟩) = (toS z).ofLp ((fun i => i) ⟨0, ⋯⟩)
  exacts [(toS_ap z).1.symm, (toS_ap z).2.1.symm, (toS_ap z).2.2.symm]
def InB (l h : ℕ → ℝ) (x : Space) : Prop := (l 0 ≤ x 0 ∧ x 0 < h 0) ∧ (l 1 ≤ x 1 ∧ x 1 < h 1) ∧ (l 2 ≤ x 2 ∧ x 2 < h 2)
open Classical in
lemma box_bd (l h) : Bd fun x => if InB l h x then 1 else 0 := by
  refine ⟨Measurable.ite ?_ measurable_const measurable_const, exp √((l 0 ^ 2 + h 0 ^ 2) + (l 1 ^ 2 + h 1 ^ 2) + (l 2 ^ 2 + h 2 ^ 2)), by positivity, fun x => ?_⟩
  --> ⊢ MeasurableSet {a | InB l h a}
  · have m (i : Fin 3) (a b : ℝ) : MeasurableSet {x : Space | a ≤ x i ∧ x i < b} := measurableSet_Ico.preimage (f := fun x : Space => x i) (by fun_prop)
    exact (m _ _ _).inter ((m _ _ _).inter (m _ _ _))
  --> x : Space
  --> ⊢ |(fun x => if InB l h x then 1 else 0) x| ≤ rexp √(l 0 ^ 2 + h 0 ^ 2 + (l 1 ^ 2 + h 1 ^ 2) + (l 2 ^ 2 + h 2 ^ 2)) * Wt.w x
  · dsimp only; rw [wS, ← exp_add]; split_ifs with i
    --> i : InB l h x  ⊢ |1| ≤ rexp (√(l 0 ^ 2 + h 0 ^ 2 + (l 1 ^ 2 + h 1 ^ 2) + (l 2 ^ 2 + h 2 ^ 2)) + -‖x‖)
    · have q {a b x : ℝ} (h : a ≤ x ∧ x < b) : x ^ 2 ≤ a ^ 2 + b ^ 2 := by rcases le_total 0 x with p | p <;> nlinarith [h.1, h.2]
      simpa using le_sqrt_of_sq_le ((nsq x).trans_le (add_le_add (add_le_add (q i.1) (q i.2.1)) (q i.2.2)))
    --> i : ¬InB l h x
    --> ⊢ |0| ≤ rexp (√(l 0 ^ 2 + h 0 ^ 2 + (l 1 ^ 2 + h 1 ^ 2) + (l 2 ^ 2 + h 2 ^ 2)) + -‖x‖)
    · simpa using exp_nonneg _
def bxf (l h : ℕ → ℝ) : H1 := (box_bd l h).mk
open Classical in
lemma bxf_ap (l h x) : bxf l h x = if InB l h x then 1 else 0 := rfl
abbrev BMe (l h : ℕ → ℝ) := (IM (l 0) (h 0)).prod ((IM (l 1) (h 1)).prod (IM (l 2) (h 2)))
lemma box_int (l h) (f : Space → ℝ) : ∫ x, bxf l h x * f x = ∫ z, f (toS z) ∂BMe l h := by
  simp only [BMe, IM, Measure.prod_restrict]
  --> ⊢ ∫ (x : Space), ↑(bxf l h) x * f x = ∫ (z : ℝ × ℝ × ℝ) in Set.Ico (l 0) (h 0) ×ˢ Set.Ico (l 1) (h 1) ×ˢ Set.Ico (l 2) (h 2), f (toS z) ∂volume.prod (volume.prod volume)
  rw [toS_int, ← integral_indicator (measurableSet_Ico.prod (measurableSet_Ico.prod measurableSet_Ico))]
  --> ⊢ ∫ (z : ℝ × ℝ × ℝ), ↑(bxf l h) (toS z) * f (toS z) = ∫ (x : ℝ × ℝ × ℝ), (Set.Ico (l 0) (h 0) ×ˢ …).indicator (fun z => f (toS z)) x ∂volume.prod (volume.prod volume)
  congr 1; funext z; /-> z : ℝ × ℝ × ℝ  ⊢ ↑(bxf l h) (toS z) * f (toS z) = … (fun z => f (toS z)) z -/ simp [bxf_ap, InB, toS_ap, Set.indicator]
lemma box_prod {l h : ℕ → ℝ} (e : ∀ k < 3, l k ≤ h k) (f F : ℕ → ℝ → ℝ) (d : ∀ k x, HasDerivAt (F k) (f k x) x) (c : ∀ k, Continuous (f k)) :
    ∫ x, bxf l h x * (f 0 (x 0) * (f 1 (x 1) * f 2 (x 2))) = (F 0 (h 0) - F 0 (l 0)) * ((F 1 (h 1) - F 1 (l 1)) * (F 2 (h 2) - F 2 (l 2))) := by
  have k (k) (p : k < 3) := (IM_int (e k p) (f k)).trans (intervalIntegral.integral_eq_sub_of_hasDerivAt (fun x _ => d k x) ((c k).intervalIntegrable _ _))
  --> k : ∀ k < 3, ∫ (x : ℝ), f k x ∂IM (l k) (h k) = F k (h k) - F k (l k)
  rw [box_int]; simp only [toS_ap]
  --> ⊢ ∫ (z : ℝ × ℝ × ℝ), f 0 z.1 * (f 1 z.2.1 * f 2 z.2.2) ∂BMe l h = …
  rw [integral_prod_mul (f 0) fun z : ℝ × ℝ => f 1 z.1 * f 2 z.2, integral_prod_mul, k 0 (by simp), k 1 (by simp), k 2 (by simp)]
lemma poinc3 {l h : ℕ → ℝ} {k : ℝ} (hk : 0 ≤ k) (e : ∀ i < 3, l i < h i ∧ k * (h i - l i) ^ 2 < π ^ 2) (f : NI Space) :
    k * ((∫ x, bxf l h x * (io f x * io f x)) - ip (bxf l h) (io f) ^ 2 / ((h 0 - l 0) * ((h 1 - l 1) * (h 2 - l 2)))) ≤ ∫ x, bxf l h x * ∑ i, dd (ax i) f x * dd (ax i) f x := by
  have ct : Continuous toS := by unfold toS; /-> ⊢ Continuous fun z => z.1 • ax 0 + (z.2.1 • ax 1 + z.2.2 • ax 2) -/ fun_prop
  have b (g : H1) : BB fun z => g (toS z) := BB.comp ⟨g.bd.1, g.bd.bdd⟩ toS
  have B (i) := (b (dd (ax i) f)).mul (b (dd (ax i) f))
  --> B : ∀ (i : Fin 3), BB fun x => ↑((dd (ax i)) f) (toS x) * ↑((dd (ax i)) f) (toS x)
  have cd (v) : Continuous (dd v f).fn := (f.nice.sm.continuous_fderiv (by simp)).clm_apply continuous_const
  have p (i) (q : i < 3) (φ : ℝ → Space) (v) (d : ∀ x, HasDerivAt φ ((1 : ℝ) • v) x) := poinc1 (e i q).1 hk (e i q).2 (f := fun x => io f (φ x)) (g := fun x => dd v f (φ x))
    (fun x => (f.nice.df _).hasFDerivAt.comp_hasDerivAt x (one_smul ℝ v ▸ d x)) ((cd v).comp (continuous_iff_continuousAt.2 fun x => (d x).continuousAt))
  --> p : ∀ i < 3, ∀ (φ : ℝ → Space) (v : Space), (∀ (x : ℝ), HasDerivAt φ (1 • v) x) → (k * Cov (IM (l i) (h i)) (fun x => ↑(io f) (φ x)) fun x => ↑(io f) (φ x)) ≤ (IM (l i) (h i)).real Set.univ * ∫ (x : ℝ), ↑((dd v) f) (φ x) * ↑((dd v) f) (φ x) ∂IM (l i) (h i)
  have u (i) (q : i < 3) := IM_univ (e i q).1.le
  --> u : ∀ i < 3, (IM (l i) (h i)).real Set.univ = h i - l i
  have p0 := sub_pos.2 (e 0 (by simp)).1; have p1 := sub_pos.2 (e 1 (by simp)).1; have p2 := sub_pos.2 (e 2 (by simp)).1
  --> p0 : 0 < h 0 - l 0;  p1 : 0 < h 1 - l 1;  p2 : 0 < h 2 - l 2
  have := cov_prod (μ := IM (l 0) (h 0)) (ν := (IM (l 1) (h 1)).prod (IM (l 2) (h 2))) (b (io f)) (B 0)
    (b (((dd (ax 1) f).bd.mul (dd (ax 1) f).bd).add ((dd (ax 2) f).bd.mul (dd (ax 2) f).bd)).mk) hk
    (by rw [← Set.univ_prod_univ, measureReal_prod_prod, u 1 (by simp), u 2 (by simp)]; /-> ⊢ 0 < (h 1 - l 1) * (h 2 - l 2) -/ positivity)
    (fun y => p 0 (by simp) (fun x => toS (x, y)) _ fun x => ((hasDerivAt_id' x).smul_const (ax 0)).add_const (y.1 • ax 1 + y.2 • ax 2)) fun x =>
    cov_prod ((b (io f)).comp (x, ·)) ((B 1).comp (x, ·)) ((B 2).comp (x, ·)) hk (by rwa [u 2 (by simp)])
      (fun z => p 1 (by simp) (fun y => toS (x, y, z)) _ fun y => (((hasDerivAt_id' y).smul_const (ax 1)).add_const (z • ax 2)).const_add (x • ax 0))
      (fun y => p 2 (by simp) (fun z => toS (x, y, z)) _ fun z => (((hasDerivAt_id' z).smul_const (ax 2)).const_add (y • ax 1)).const_add (x • ax 0))
  --> this : (k * Cov ((IM (l 0) (h 0)).prod ((IM (l 1) (h 1)).prod (IM (l 2) (h 2)))) (fun z => ↑(io f) (toS z)) fun z => ↑(io f) (toS z)) ≤ ((IM (l 0) (h 0)).prod ((IM (l 1) (h 1)).prod (IM (l 2) (h 2)))).real Set.univ * ∫ (z : ℝ × ℝ × ℝ), ↑((dd (ax 0)) f) (toS z) * ↑((dd (ax 0)) f) (toS z) + ↑⋯.mk (toS z) ∂(IM (l 0) (h 0)).prod ((IM (l 1) (h 1)).prod (IM (l 2) (h 2)))
  simp only [Cov, ← Set.univ_prod_univ, measureReal_prod_prod, u 0 (by simp), u 1 (by simp), u 2 (by simp)] at this
  simp only [ip_ap, box_int, Fin.sum_univ_three, add_assoc, BMe]
  have v := mul_pos p0 (mul_pos p1 p2); generalize (h 0 - l 0) * _ = V at *
  --> V : ℝ;  v : 0 < V  ⊢ (long)
  refine le_of_mul_le_mul_left (le_of_eq_of_le ?_ this) v
  rw [mul_left_comm, mul_sub V, mul_div_cancel₀ _ v.ne', pow_two]

-- Left out here: 28 repetitive declarations (sz, par, ea, …, hi).
end
end
section
open MeasureTheory Finset Filter Topology Real Numerics
noncomputable section
section
variable {V W : Type} [AddCommGroup V] [Module ℝ V] [AddCommGroup W] [Module ℝ W]
def lc (n : ℕ) (c : ℕ → ℝ) (g : ℕ → V) : V := ∑ b ∈ range n, c b • g b
lemma lcL (B : Bil V) (n c g y) : B (lc n c g) y = ∑ b ∈ range n, c b * B (g b) y := by unfold lc; lin
lemma lcR (B : V →ₗ[ℝ] ℝ) (n c g) : B (lc n c g) = ∑ b ∈ range n, c b * B (g b) := by unfold lc; lin
lemma map_lc (L : V →ₗ[ℝ] W) (n c g) : L (lc n c g) = lc n c fun b => L (g b) := by unfold lc; lin
lemma lc_lc (m n x) (C : ℕ → ℕ → ℝ) (g : ℕ → V) : lc m x (fun i => lc n (C i) g) = lc n (fun b => ∑ i ∈ range m, x i * C i b) g := by
  simp only [lc, smul_sum, sum_smul, mul_smul]; exact sum_comm
lemma sum_gd {V : Type} [AddCommMonoid V] {n m : ℕ} (h : n ≤ m) (f : ℕ → V) : ∑ i ∈ range m, (if i < n then f i else 0) = ∑ i ∈ range n, f i := by
  rw [← sum_filter]; congr 1; ext; simp; omega
lemma sum_eq {V : Type} [AddCommMonoid V] {n : ℕ} {f g : ℕ → V} (h : ∀ i < n, f i = g i) : ∑ i ∈ range n, f i = ∑ i ∈ range n, g i := sum_congr rfl fun i m => h i (mem_range.1 m)
lemma sum_dl {V : Type} [AddCommMonoid V] {n j : ℕ} (h : j < n) (f : ℕ → V) : ∑ i ∈ range n, (if i = j then f i else 0) = f j := by simp [h]
def QF (n : ℕ) (x : ℕ → ℝ) (m : ℕ → ℕ → ℝ) : ℝ := ∑ i ∈ range n, ∑ j ∈ range n, x i * m i j * x j
lemma psd_QF {n m} (h : psd n m) (x) : 0 ≤ QF n x m := h x
lemma QF_add (n x m k) : QF n x (fun i j => m i j + k i j) = QF n x m + QF n x k := by simp only [QF, mul_add, add_mul, sum_add_distrib]
lemma QF_sub (n x m k) : QF n x (fun i j => m i j - k i j) = QF n x m - QF n x k := by simp only [QF, mul_sub, sub_mul, sum_sub_distrib]
lemma QF_mul (n x m) (c : ℝ) : QF n x (fun i j => c * m i j) = c * QF n x m := by simp only [QF, mul_sum]; exact sum_eq fun _ _ => sum_eq fun _ _ => by ring
lemma QF_tr (n x m) : QF n x (fun i j => m j i) = QF n x m := by rw [QF, sum_comm]; exact sum_eq fun _ _ => sum_eq fun _ _ => by ring
lemma QF_eq {n x m k} (h : ∀ i < n, ∀ j ≤ i, m i j + m j i = k i j + k j i) : QF n x m = QF n x k := by
  have : QF n x (fun i j => m i j + m j i) = QF n x fun i j => k i j + k j i := sum_eq fun i a => sum_eq fun j b => by
    --> i : ℕ;  a : i < n;  j : ℕ;  b : j < n
    --> ⊢ x i * (fun i j => m i j + m j i) i j * x j = x i * (fun i j => k i j + k j i) i j * x j
    congr 2; /-> ⊢ (fun i j => m i j + m j i) i j = (fun i j => k i j + k j i) i j -/ rcases le_total i j with l | l <;> [linarith [h j b i l]; exact h i a j l]
  rw [QF_add, QF_add, QF_tr n x m, QF_tr n x k] at this; /-> this : QF n x m + QF n x m = QF n x k + QF n x k -/ linarith
lemma QF_bil (B : Bil V) (n x f g) : QF n x (fun i j => B (f i) (g j)) = B (lc n x f) (lc n x g) := by
  rw [lcL]; simp only [lcR, mul_sum]; /-> ⊢ (QF n x fun i j => (B (f i)) (g j)) = ∑ x_1 ∈ range n, ∑ i ∈ range n, x x_1 * (x i * (B (f x_1)) (g i)) -/ exact sum_eq fun _ _ => sum_eq fun _ _ => by ring
lemma QF_dl (n x) (d : ℕ → ℝ) : QF n x (fun i j => if i = j then d i else 0) = ∑ i ∈ range n, x i * d i * x i := sum_eq fun i h => by simp [h]
lemma QF_gram (n m x) (u : ℕ → ℕ → ℝ) : QF n x (fun i j => ∑ k ∈ range m, u i k * u j k) = ∑ k ∈ range m, (∑ i ∈ range n, x i * u i k) * ∑ i ∈ range n, x i * u i k := by
  induction m with
  --> ⊢ (QF n x fun i j => ∑ k ∈ range 0, u i k * u j k) = ∑ k ∈ range 0, …
  | zero => simp [QF]
  --> ih : (QF n x fun i j => ∑ k ∈ range m, u i k * u j k) = ∑ k ∈ range m, (∑ i ∈ range n, x i * u i k) * ∑ i ∈ range n, x i * u i k
  --> ⊢ (QF n x fun i j => ∑ k ∈ range (m + 1), u i k * u j k) = ∑ k ∈ range (m + 1), …
  | succ m ih => simp only [sum_range_succ, QF_add, ih]; rw [sum_mul_sum]; /-> ⊢ (∑ k ∈ range m, … + QF n x fun i j => u i m * u j m) = ∑ k ∈ range m, (∑ i ∈ range n, x i * u i k) * ∑ i ∈ range n, x i * u i k + ∑ i ∈ range n, ∑ j ∈ range n, x i * u i m * (x j * u j m) -/ exact congrArg _ (sum_eq fun _ _ => sum_eq fun _ _ => by ring)
lemma QF_low {n x} {m k : ℕ → ℕ → ℝ} (s : ∀ i j, k i j = k j i) (h : ∀ i < n, ∀ j ≤ i, m i j = k i j) : QF n x (fun i j => if j < i then 2 * m i j else if j = i then m i j else 0) = QF n x k :=
  QF_eq fun i a j b => by
    --> ⊢ ((if j < i then 2 * m i j else if j = i then m i j else 0) + if i < j then 2 * m j i else if i = j then m j i else 0) = k i j + k j i
    rw [h i a j b, s j i]; rcases b.eq_or_lt with rfl | l
    --> a : j < n;  b : j ≤ j
    --> ⊢ ((if j < j then 2 * k j j else if j = j then k j j else 0) + if j < j then 2 * m j j else if j = j then m j j else 0) = k j j + k j j
    · simp [h j a j b]
    --> l : j < i  ⊢ ((if j < i then 2 * k i j else if j = i then k i j else 0) + …) = k i j + k i j
    · simp [l, l.not_gt, l.ne', two_mul]
lemma halfq (B : Bil V) (s : ∀ u v, B u v = B v u) (g : ℕ → V) {A : ℕ → ℕ → ℝ} (h : ∀ b, ∀ c ≤ b, A b c = B (g b) (g c)) (n u v) :
    ∑ b ∈ range n, u b * (v b * A b b + 2 * ∑ c ∈ range b, v c * A b c) + ∑ b ∈ range n, v b * (u b * A b b + 2 * ∑ c ∈ range b, u c * A b c) = 2 * B (lc n u g) (lc n v g) := by
  induction n with
  --> ⊢ ∑ b ∈ range 0, … + ∑ b ∈ range 0, … = 2 * (B (lc 0 u g)) (lc 0 v g)
  | zero => simp [lc]
  | succ n ih =>
    --> ih : ∑ b ∈ range n, u b * (v b * A b b + 2 * ∑ c ∈ range b, v c * A b c) + ∑ b ∈ range n, v b * (u b * A b b + 2 * ∑ c ∈ range b, u c * A b c) = 2 * (B (lc n u g)) (lc n v g)
    --> ⊢ ∑ b ∈ range (n + 1), … + ∑ b ∈ range (n + 1), … = 2 * (B (lc (n + 1) u g)) (lc (n + 1) v g)
    have e (u) : lc (n + 1) u g = lc n u g + u n • g n := sum_range_succ _ _
    have k (u : ℕ → ℝ) : ∑ c ∈ range n, u c * A n c = B (g n) (lc n u g) := by rw [lcR]; /-> ⊢ ∑ c ∈ range n, u c * A n c = ∑ b ∈ range n, u b * (B (g n)) (g b) -/ exact sum_eq fun c l => by rw [h _ _ l.le]
    rw [sum_range_succ, sum_range_succ, e, e, k, k, h n n le_rfl]; lin; rw [s (lc n u g) (g n)]; /-> ⊢ ∑ x ∈ range n, u x * (v x * A x x + 2 * ∑ c ∈ range x, v c * A x c) + u n * (v n * (B (g n)) (g n) + 2 * (B (g n)) (lc n v g)) + (∑ x ∈ range n, v x * (u x * A x x + 2 * ∑ c ∈ range x, u c * A x c) + v n * (u n * (B (g n)) (g n) + 2 * (B (g n)) (lc n u g))) = 2 * ((B (lc n u g)) (lc n v g) + u n * (B (g n)) (lc n v g) + v n * ((B (g n)) (lc n u g) + u n * (B (g n)) (g n))) -/ linarith
lemma psd_pd {n} {m : ℕ → ℕ → ℝ} {d : ℝ} (h : psd n fun i j => m i j - if i = j then d else 0) (hd : 0 < d) (x : Fin n → ℝ) (z : x ≠ 0) : 0 < x ⬝ᵥ (Matrix.of fun i j : Fin n => m i j).mulVec x := by
  have := psd_QF h fun i => if h : i < n then x ⟨i, h⟩ else 0
  --> this : 0 ≤ QF n (fun i => if h : i < n then x ⟨i, h⟩ else 0) fun i j => m i j - if i = j then d else 0
  rw [QF_sub, QF_dl, sub_nonneg] at this; simp only [QF, sum_range, Fin.is_lt, dite_true, Fin.eta] at this
  --> this : ∑ x_1, x x_1 * d * x x_1 ≤ ∑ x_1, ∑ x_2, x x_1 * m ↑x_1 ↑x_2 * x x_2
  obtain ⟨i, z⟩ := Function.ne_iff.1 z
  --> i : Fin n;  z : x i ≠ 0 i
  refine (sum_pos' (fun i _ => ?_) ⟨i, mem_univ _, ?_⟩).trans_le (this.trans_eq (by simp [Matrix.mulVec, dotProduct, mul_sum, mul_assoc]))
  --> z : x i✝ ≠ 0 i✝;  x✝ : i ∈ univ  ⊢ 0 ≤ x i * d * x i
  · nlinarith [mul_self_nonneg (x i)]
  --> ⊢ 0 < x i * d * x i
  · nlinarith [mul_self_pos.2 z]
lemma psd_PD {n} {m : ℕ → ℕ → ℝ} {d : ℝ} (h : psd n fun i j => m i j - if i = j then d else 0) (hd : 0 < d) (s : ∀ i j, m i j = m j i) : (Matrix.of fun i j : Fin n => m i j).PosDef :=
  .of_dotProduct_mulVec_pos (by ext i j; exact s _ _) fun x z => psd_pd h hd x z
end

lemma ff0_eq (x) : ff0 x = F0 x := by
  simp only [ff0]; split_ifs with h
  --> h : x < 1e-5  ⊢ boys 0 x = F0 x
  · simp [boys, F0]
  --> h : ¬x < 1e-5  ⊢ hsp * erf √x / √x = F0 x
  · have p : 0 < x := by linarith
    have e (u : ℝ) : -x * u ^ 2 = -(√x * u) ^ 2 := by rw [mul_pow, sq_sqrt p.le, neg_mul]
    simp only [F0, e]; rw [intervalIntegral.integral_comp_mul_left (fun t => exp (-t ^ 2)) (by positivity), hsp, Numerics.erf, mul_zero, mul_one, smul_eq_mul]; field_simp
lemma fcv_eq : fcv = CV := by funext s d; /-> s d : ℝ  ⊢ fcv s d = CV s d -/ simp only [fcv, CV, ff0_eq, pie]
lemma fcr_eq : fcr = CR := by funext s d; /-> s d : ℝ  ⊢ fcr s d = CR s d -/ simp only [fcr, CR, ff0_eq, pie]
lemma fnd_eq : fnd = Nd := rfl
lemma fnk_eq : fnk = NdK := rfl
lemma zn_eq : zn = Zn := rfl

lemma Rn_eq (a) : Rn a = !₂[rn a 0, rn a 1, rn a 2] := by by_cases h : a = 0 <;> by_cases k : a = 1 <;> simp [Rn, rn, h, k]
lemma sum3 (f : ℕ → ℝ) : ∑ k ∈ range 3, f k = f 0 + f 1 + f 2 := by simp [sum_range_succ]
lemma sum2 {V : Type} [AddCommMonoid V] (f : ℕ → V) : ∑ k ∈ range 2, f k = f 0 + f 1 := by simp [sum_range_succ]
lemma enn_eq : enn = ENN := by simp [enn, ENN, nuclearRepulsion, nuclei, nnd, sum3, rn, EuclideanSpace.norm_eq, Fin.sum_univ_three]
lemma gv_pos (b) : 0 < gv b := exp_pos _
def gC (b : ℕ) : Space := !₂[gc b 0, gc b 1, gc b 2]
def gN (b : ℕ) : NI Space := GN (gv_pos b) (gC b)
def gB (b : ℕ) : H1 := io (gN b)
lemma gB_ap (b x) : gB b x = Ng (gv b) (gC b) x := rfl
lemma gd_eq (b c s) : gd b c s = ‖gC b - gC c + shf s‖ ^ 2 := by simp [nsq, gC, shf, gd]
lemma gd0 (b c) : gd b c 0 = ‖gC b - gC c‖ ^ 2 := by simp [gd_eq]
lemma gS_eq (b c) : gS b c = ip (gB b) (gB c) := by rw [gS, gd0, ip_ap]; /-> ⊢ fnd (gv b + gv c) (‖gC b - gC c‖ ^ 2) = ∫ (x : Space), ↑(gB b) x * ↑(gB c) x -/ exact (Ng_ov (gv_pos b) (gv_pos c) _ _).2.symm
lemma gB_mul (b c) : ∃ v > 0, fpv b c = 2 * v ∧ ∀ x, gB b x * gB c x = gS b c * Ng v !₂[fpc b c 0, fpc b c 1, fpc b c 2] x := by
  have := gv_pos b; have := gv_pos c
  --> this✝ : 0 < gv b;  this : 0 < gv c
  refine ⟨gv b * gv c / (gv b + gv c), by positivity, rfl, fun x => ?_⟩
  --> x : Space
  --> ⊢ ↑(gB b) x * ↑(gB c) x = gS b c * Ng (gv b * gv c / (gv b + gv c)) !₂[fpc b c 0, fpc b c 1, fpc b c 2] x
  rw [gB_ap, gB_ap, Ng_mul (gv_pos b) (gv_pos c), gS, gd0]; congr 2; ext i; /-> i : Fin 3  ⊢ ((gv b + gv c)⁻¹ • (gv c • gC b + gv b • gC c)).ofLp i = !₂[fpc b c 0, fpc b c 1, fpc b c 2].ofLp i -/ fin_cases i <;> simp [gC, fpc] <;> ring
lemma g1_eq (a b c) : gS b c * fcv (fpv b c) (gnd a b c) = Vf (Rn a) (gB b) (gB c) ∧ gS b c * fcr (fpv b c) (gnd a b c) = Rf (Rn a) (gB b) (gB c) := by
  obtain ⟨v, p, e, m⟩ := gB_mul b c
  --> v : ℝ;  p : v > 0;  e : fpv b c = 2 * v
  --> m : ∀ (x : Space), ↑(gB b) x * ↑(gB c) x = gS b c * Ng v !₂[fpc b c 0, fpc b c 1, fpc b c 2] x
  simp only [Vf, Rf, Ok.form_ap, m, mul_left_comm _ (gS b c), integral_const_mul, Ng_1 p, e, fcv_eq, fcr_eq]; /-> ⊢ gS b c * CV (2 * v) (gnd a b c) = gS b c * CV (2 * v) (‖!₂[fpc b c 0, fpc b c 1, fpc b c 2] - Rn a‖ ^ 2) ∧ gS b c * CR (2 * v) (gnd a b c) = gS b c * CR (2 * v) (‖!₂[fpc b c 0, fpc b c 1, fpc b c 2] - Rn a‖ ^ 2) -/ simp [nsq, gnd, sum3, Rn_eq]
lemma eri_eq (a b c d) : eriV a b c d = V2 (ten (gB a) (gB c)) (ten (gB b) (gB d)) ∧ eriR a b c d = R2 (ten (gB a) (gB c)) (ten (gB b) (gB d)) := by
  obtain ⟨v, p, e, m⟩ := gB_mul a b; obtain ⟨w, q, f, n⟩ := gB_mul c d
  --> v : ℝ;  p : v > 0;  e : fpv a b = 2 * v
  --> m : ∀ (x : Space), ↑(gB a) x * ↑(gB b) x = gS a b * Ng v !₂[fpc a b 0, fpc a b 1, fpc a b 2] x;  w : ℝ
  --> q : w > 0;  f : fpv c d = 2 * w
  --> n : ∀ (x : Space), ↑(gB c) x * ↑(gB d) x = gS c d * Ng w !₂[fpc c d 0, fpc c d 1, fpc c d 2] x
  simp only [V2, R2, Ok.form_ap, ten_ap, mul_mul_mul_comm (gB a _) (gB c _)]; simp only [m, n, mul_mul_mul_comm (gS a b) (Ng _ _ _)]
  --> ⊢ eriV a b c d = ∫ (x : Space × Space), 1 / ‖x.1 - x.2‖ * (gS a b * gS c d * (Ng v !₂[fpc a b 0, fpc a b 1, fpc a b 2] x.1 * Ng w !₂[fpc c d 0, fpc c d 1, fpc c d 2] x.2)) ∧ eriR a b c d = ∫ (x : Space × Space), ‖x.1 - x.2‖ * (gS a b * gS c d * (Ng v !₂[fpc a b 0, fpc a b 1, fpc a b 2] x.1 * Ng w !₂[fpc c d 0, fpc c d 1, fpc c d 2] x.2))
  simp only [mul_left_comm _ (gS a b * gS c d), integral_const_mul, Ng_2 p q, eriV, eriR, tpv, e, f, fcv_eq, fcr_eq]; /-> ⊢ gS a b * gS c d * CV (2 * v + 2 * w) (pd2 a b c d) = gS a b * gS c d * CV (2 * v + 2 * w) (‖!₂[fpc a b 0, fpc a b 1, fpc a b 2] - !₂[fpc c d 0, fpc c d 1, fpc c d 2]‖ ^ 2) ∧ gS a b * gS c d * CR (2 * v + 2 * w) (pd2 a b c d) = gS a b * gS c d * CR (2 * v + 2 * w) (‖!₂[fpc a b 0, fpc a b 1, fpc a b 2] - !₂[fpc c d 0, fpc c d 1, fpc c d 2]‖ ^ 2) -/ simp [nsq, pd2, tpc]
def eN (p : ℕ) : NI Space := lc nM (cb p) gN
def eB (p : ℕ) : H1 := lc nM (cb p) gB
lemma io_eN (p) : io (eN p) = eB p := map_lc _ _ _ _
lemma eB_R (B : H1 →ₗ[ℝ] ℝ) (p) : ∑ b ∈ range nM, cb p b * B (gB b) = B (eB p) := (lcR _ _ _ _).symm
lemma eB_L (B : Bil H1) (p y) : ∑ b ∈ range nM, cb p b * B (gB b) y = B (eB p) y := (lcL _ _ _ _ _).symm
lemma sG_eq (b p) : sG b p = ip (gB b) (eB p) := by simp only [sG, gS_eq, eB_R]
lemma sE_eq (p q) : sE p q = ip (eB p) (eB q) := by simp only [sE, sG_eq, eB_L]
lemma nq_le (F : Facts) (p) : nq p ≤ nM := by have := F.sz; unfold nq; /-> this : nF ≤ nI ∧ nI ≤ nM ∧ nIn ≤ nM ∧ nM ≤ nB ∧ 7 ≤ nW ∧ nM ≤ nY  ⊢ (if p < nI then nIn else nM) ≤ nM -/ split <;> omega
lemma lc_cb {V : Type} [AddCommGroup V] [Module ℝ V] {n p} (h : nq p ≤ n) (g : ℕ → V) : lc n (cb p) g = lc (nq p) (co p) g := by simp only [lc, cb, ite_smul, zero_smul, sum_gd h]
def lB (z : ℕ) : H1 := gB (nB + z) - lc nM (cpi z) eB
def oB (k : ℕ) : H1 := lc nF (oo k) eB
def pB (u m : ℕ) : H1 := lc nB (pb u m) gB
lemma gg_in (b c p) : inner ℝ ((ft (gB b)).f p) ((ft (gB c)).f p) = cs (gC b - gC c) p * exp (-((gv b + gv c) * KK p)) := by
  simp only [gB, gN, ft_GN, real_inner_smul_left, inner_smul_right, ph_inner, add_mul, neg_add, exp_add]; /-> ⊢ rexp (-(gv c * KK p)) * (rexp (-(gv b * KK p)) * cs (gC b - gC c) p) = cs (gC b - gC c) p * (rexp (-(gv b * KK p)) * rexp (-(gv c * KK p))) -/ ring
lemma gT_eq (b c) : gT b c = Tf (gN b) (gN c) := by
  rw [gT, gd0]; /-> ⊢ fnk 1 (gv b + gv c) (‖gC b - gC c‖ ^ 2) = (Tf (gN b)) (gN c) -/ exact (mom (by simp) (add_pos (gv_pos b) (gv_pos c)) _).eq (ft_T _ _) fun p => by rw [← gB, ← gB, gg_in]; /-> p : Space  ⊢ KK p ^ 1 * cs (gC b - gC c) p * rexp (-((gv b + gv c) * KK p)) = KK p * (cs (gC b - gC c) p * rexp (-((gv b + gv c) * KK p))) -/ ring
lemma kern (a b : ℝ) {v : ℝ} (h : 0 < v) (d) : HasI (fun p => (a + b * cs sv p) * exp (-(v * KK p)) * cs d p) (a * Nd v (‖d + shf 0‖ ^ 2) + b * ((Nd v (‖d + shf 1.5‖ ^ 2) + Nd v (‖d + shf (-1.5)‖ ^ 2)) / 2)) := by
  have m (s) : HasI _ (Nd v (‖d + shf s‖ ^ 2)) := mom (k := 0) (by simp) h (d + shf s)
  --> m : ∀ (s : ℝ), HasI (fun p => KK p ^ 0 * cs (d + shf s) p * rexp (-(v * KK p))) (Nd v (‖d + shf s‖ ^ 2))
  rw [div_eq_inv_mul]; refine (((m _).cmul a).add ((((m _).add (m _)).cmul _).cmul b)).congr fun p => ?_
  --> p : Space
  --> ⊢ a * (KK p ^ 0 * cs (d + shf 0) p * rexp (-(v * KK p))) + b * (2⁻¹ * (KK p ^ 0 * cs (d + shf 1.5) p * rexp (-(v * KK p)) + KK p ^ 0 * cs (d + shf (-1.5)) p * rexp (-(v * KK p)))) = …
  have := cs_mul d p 0; simp only [shf_zero, add_zero, zero_add, zero_sub] at this ⊢; /-> this : cs sv p * cs d p = (cs (d + shf 1.5) p + cs (d + shf (-1.5)) p) / 2  ⊢ a * (KK p ^ 0 * cs d p * rexp (-(v * KK p))) + … = … -/ linear_combination -(b * exp (-(v * KK p))) * this
lemma gA_eq (b c) : (fnd (gv b + gv c) (gd b c 1.5) + fnd (gv b + gv c) (gd b c (-1.5))) / 2 = Af (gB b) (gB c) := by
  rw [← (kern 0 1 (add_pos (gv_pos b) (gv_pos c)) (gC b - gC c)).eq (Af_hasI (gB b) (gB c)) fun p => by rw [gg_in]; ring]; simp only [gd_eq, fnd_eq]; /-> ⊢ (Nd (gv b + gv c) (‖gC b - gC c + shf 1.5‖ ^ 2) + Nd (gv b + gv c) (‖gC b - gC c + shf (-1.5)‖ ^ 2)) / 2 = 0 * Nd (gv b + gv c) (‖gC b - gC c + shf 0‖ ^ 2) + 1 * ((Nd (gv b + gv c) (‖gC b - gC c + shf 1.5‖ ^ 2) + Nd (gv b + gv c) (‖gC b - gC c + shf (-1.5)‖ ^ 2)) / 2) -/ ring
lemma bm2 : BM fun p => d20 + ∑ j ∈ range nJ2, exp (-(w2 j * KK p)) * d2a j := (BM.const _).add (.sum _ fun j => (bm_exp (exp_pos _)).mul (.const _))
end
end

/-! ## The upper bound on the energy -/
section
open MeasureTheory Finset Filter Topology Real Numerics
noncomputable section

lemma det4_eq (M : Matrix (Fin 4) (Fin 4) ℝ) : M.det = det4 (M 0 0) (M 0 1) (M 0 2) (M 0 3) (M 1 0) (M 1 1) (M 1 2) (M 1 3) (M 2 0) (M 2 1) (M 2 2) (M 2 3) (M 3 0) (M 3 1) (M 3 2) (M 3 3) := by
  rw [Matrix.det_succ_row_zero]; simp [Fin.sum_univ_four, Matrix.det_fin_three, det4, Fin.succAbove]; ring
def tm5 (A : ℕ → ℕ → ℝ) : M5 := .of fun i j => A i j
def tc5 (s : ℕ → ℕ → ℝ) : Cf := fun i => !₂[s i 0, s i 1, 0]
lemma mv_tc (A s) : mv (tm5 A) (tc5 s) = tc5 fun i x => ∑ j ∈ range 5, A i j * s j x := by
  funext i; ext k; /-> i : Fin 5;  k : Fin 3  ⊢ ((mv (tm5 A)) (tc5 s) i).ofLp k = (tc5 (fun i x => ∑ j ∈ range 5, A i j * s j x) i).ofLp k -/ fin_cases k <;> simp [mv_ap, tm5, tc5, sum_range]
lemma tc_sub (s t) : tc5 s - tc5 t = tc5 fun i x => s i x - t i x := by funext i; ext k; /-> i : Fin 5;  k : Fin 3  ⊢ ((tc5 s - tc5 t) i).ofLp k = (tc5 (fun i x => s i x - t i x) i).ofLp k -/ fin_cases k <;> simp [tc5]
lemma eel_eq (k l m) (a : (tm5 fun i j => ea k (pmt m i) (pmt m j)).PosDef) (b : (tm5 (ea l)).PosDef) :
    En (ecg a (tc5 fun i => es k (pmt m i))) (ecg b (tc5 (es l))) - eUp * ip (io (ecg a (tc5 fun i => es k (pmt m i)))) (io (ecg b (tc5 (es l)))) = √π ^ 15 * eel k l m := by
  delta eel; extract_lets A C J dt I N P Q
  --> A C J : ℕ → ℕ → ℝ;  dt : ℝ;  I N P Q : ℕ → ℕ → ℝ
  --> ⊢ … = √π ^ 15 * (rexp (-∑ i ∈ range 5, ((es k (pmt m i) 0 - es l i 0) * Q i 0 + (es k (pmt m i) 1 - es l i 1) * Q i 1)) / √dt ^ 3 * (enn + ∑ i ∈ range 5, (3 * ∑ j ∈ range 5, A i j * N j i - 2 * (Q i 0 ^ 2 + Q i 1 ^ 2) - ∑ a ∈ range 3, zn a * fcv (I i i) ((P i 0 - rn a 0) ^ 2 + (P i 1 - rn a 1) ^ 2) + ∑ j ∈ range i, fcv (I i i - I i j - (I j i - I j j)) ((P i 0 - P j 0) ^ 2 + (P i 1 - P j 1) ^ 2)) - eUp))
  have c : (tm5 C).PosDef := a.add b
  have s (i : Fin 5) (a : Fin 4) : (i.succAbove a).1 = sk i a := by revert i a; /-> a : Matrix.PosDef (tm5 fun i j => ea k (pmt m i) (pmt m j))  ⊢ ∀ (i : Fin 5) (a : Fin 4), ↑(i.succAbove a) = sk ↑i ↑a -/ decide
  have j1 (i j : Fin 5) (h : j.1 ≤ i) : J i j = (tm5 C).adjugate i j := by
    rw [Matrix.adjugate_fin_succ_eq_det_submatrix, det4_eq]; simp only [J, if_pos h, Matrix.submatrix_apply, tm5, Matrix.of_apply, s]
    refine congrArg₂ _ ?_ rfl
    --> ⊢ sgn ((↑i + ↑j) % 2) = (-1) ^ (↑j + ↑i)
    rw [neg_one_pow_eq_pow_mod_two, add_comm j.1]; /-> ⊢ sgn ((↑i + ↑j) % 2) = (-1) ^ ((↑i + ↑j) % 2) -/ rcases Nat.mod_two_eq_zero_or_one (i.1 + j) with e | e <;> simp [e, sgn]
  have j2 (i j : Fin 5) : J (max i.1 j.1) (min i.1 j.1) = (tm5 C).adjugate i j := by
    rcases le_total i.1 j with h | h
    --> h : ↑i ≤ ↑j
    · rw [max_eq_right h, min_eq_left h, j1 _ _ h]; /-> ⊢ Matrix.adjugate (tm5 C) j i = Matrix.adjugate (tm5 C) i j -/ exact c.1.adjugate.apply i j
    --> h : ↑j ≤ ↑i
    · rw [max_eq_left h, min_eq_right h, j1 _ _ h]
  have d : dt = (tm5 C).det := by
    rw [Matrix.det_eq_sum_mul_adjugate_row _ 0]; /-> ⊢ dt = ∑ j, tm5 C 0 j * Matrix.adjugate (tm5 C) j 0 -/ exact (sum_range _).trans (sum_congr rfl fun j _ => congrArg _ (j1 j 0 (Nat.zero_le _)))
  have hI : tm5 C * tm5 I = 1 := by
    rw [show tm5 I = dt⁻¹ • (tm5 C).adjugate by ext i j; rw [Matrix.smul_apply, ← j2]; exact div_eq_inv_mul _ _, Matrix.mul_smul, Matrix.mul_adjugate, d, inv_smul_smul₀ c.det_pos.ne']
  have hN : tm5 I * tm5 (ea l) = tm5 N := by ext i j; /-> i j : Fin 5  ⊢ (tm5 I * tm5 (ea l)) i j = tm5 N i j -/ exact (sum_range fun a => I i a * ea l a j).symm
  obtain ⟨o, e⟩ := ecg_el a b (tc5 fun i => es k (pmt m i)) (tc5 (es l)) (tm5 I) hI (tc5 P) (tc5 Q) (by rw [hN, tc_sub, mv_tc, tc_sub]) (by rw [tc_sub, mv_tc])
    (√π ^ 15 * (exp (-∑ i ∈ range 5, ((es k (pmt m i) 0 - es l i 0) * Q i 0 + (es k (pmt m i) 1 - es l i 1) * Q i 1)) / √dt ^ 3)) (by
      --> ⊢ √π ^ 15 * (… / √dt ^ 3) = √π ^ 15 * (rexp (-∑ i, inner ℝ (tc5 (fun i => es k (pmt m i)) i - tc5 (es l) i) (tc5 Q i)) / √(Matrix.det ((tm5 fun i j => ea k (pmt m i) (pmt m j)) + tm5 (ea l))) ^ 3)
      rw [d, sum_range]; congr 5; funext i; clear_value Q; simp [tc5, PiLp.inner_apply, Fin.sum_univ_three]; /-> i : Fin 5  ⊢ (es k (pmt m ↑i) 0 - es l (↑i) 0) * Q (↑i) 0 + (es k (pmt m ↑i) 1 - es l (↑i) 1) * Q (↑i) 1 = Q (↑i) 0 * (es k (pmt m ↑i) 0 - es l (↑i) 0) + Q (↑i) 1 * (es k (pmt m ↑i) 1 - es l (↑i) 1) -/ ring)
  --> o : (ip (io (ecg a (tc5 fun i => es k (pmt m i))))) (io (ecg b (tc5 (es l)))) = √π ^ 15 * (rexp (-∑ i ∈ range 5, ((es k (pmt m i) 0 - es l i 0) * Q i 0 + (es k (pmt m i) 1 - es l i 1) * Q i 1)) / √dt ^ 3)
  rw [o, e, hN, mul_comm eUp, ← mul_sub, mul_assoc, enn_eq]; congr 4; rw [sum_range (n := 5)]; refine sum_congr rfl fun i _ => ?_
  --> i : Fin 5;  x✝ : i ∈ univ  ⊢ (long)
  clear_value Q P N I
  refine congrArg₂ _ ?_ ?_
  --> ⊢ 3 * ((tm5 fun i j => ea k (pmt m i) (pmt m j)) * tm5 N) i i - 2 * ‖tc5 Q i‖ ^ 2 - ∑ n ∈ range 3, Zn n * CV (tm5 I i i) (‖tc5 P i - Rn n‖ ^ 2) = 3 * ∑ j ∈ range 5, A (↑i) j * N j ↑i - 2 * (Q (↑i) 0 ^ 2 + Q (↑i) 1 ^ 2) - ∑ a ∈ range 3, zn a * fcv (I ↑i ↑i) ((P (↑i) 0 - rn a 0) ^ 2 + (P (↑i) 1 - rn a 1) ^ 2)
  · simp [Matrix.mul_apply, tm5, tc5, nsq, sum_range (n := 5), A, Rn_eq, fcv_eq, zn_eq, show ∀ a, rn a 2 = 0 from fun _ => rfl]
  --> ⊢ ∑ j < i, CV (tm5 I i i - tm5 I i j - (tm5 I j i - tm5 I j j)) (‖tc5 P i - tc5 P j‖ ^ 2) = ∑ j ∈ range ↑i, fcv (I ↑i ↑i - I (↑i) j - (I j ↑i - I j j)) ((P (↑i) 0 - P j 0) ^ 2 + (P (↑i) 1 - P j 1) ^ 2)
  · rw [← Nat.Iio_eq_range, ← Fin.map_valEmbedding_Iio, sum_map]; /-> ⊢ … = ∑ x < i, fcv (I ↑i ↑i - I (↑i) (Fin.valEmbedding x) - (I (Fin.valEmbedding x) ↑i - I (Fin.valEmbedding x) (Fin.valEmbedding x))) ((P (↑i) 0 - P (Fin.valEmbedding x) 0) ^ 2 + (P (↑i) 1 - P (Fin.valEmbedding x) 1) ^ 2) -/ simp [tm5, tc5, nsq, fcv_eq]
def gl (m : ℕ) : Pm := ((Equiv.swap 0 1 * Equiv.swap 1 2) ^ (m / 2 % 3) * Equiv.swap 1 2 ^ (m / 6) * Equiv.swap 3 4 ^ (m % 2))⁻¹
lemma upper (F : Facts) : (∃ g, St g) ∧ E0 ≤ eUp := by
  have pd (k) (h : k < nE) : (tm5 (ea k)).PosDef := psd_PD (F.ea k h) (by norm_num) fun i j => by rw [ea, ea, max_comm, min_comm]
  let f (k) : NI Cf := if h : k < nE then ecg (pd k h) (tc5 (es k)) else 0
  obtain ⟨B, hB⟩ : ∃ B : Bil (NI Cf), ∀ f k, B f k = ∑ g with Stab g, sg g * (En (pmN g f) k - eUp * ip (io (pmN g f)) (io k)) :=
    ⟨∑ g with Stab g, sg g • (En - eUp • ip.compl₁₂ io io) ∘ₗ ⟨⟨pmN g, fun _ _ => rfl⟩, fun _ _ => rfl⟩, fun f k => by lin; /-> f k : NI Cf  ⊢ ∑ x with Stab x, sg x * (((En - eUp • LinearMap.compl₁₂ ip io io) ∘ₗ { toFun := pmN x, map_add' := ⋯, map_smul' := ⋯ }) f) k = ∑ g with Stab g, sg g * ((En (pmN g f)) k - eUp * (ip (io (pmN g f))) (io k)) -/ rfl⟩
  have s (f k) : B f k = B k f := by
    rw [hB, hB]; refine sum_equiv (Equiv.inv Pm) (by decide +kernel) fun g _ => ?_
    --> g : Pm;  x✝ : g ∈ {g | Stab g}
    --> ⊢ sg g * ((En (pmN g f)) k - eUp * (ip (io (pmN g f))) (io k)) = sg ((Equiv.inv Pm) g) * ((En (pmN ((Equiv.inv Pm) g) k)) f - eUp * (ip (io (pmN ((Equiv.inv Pm) g) k))) (io f))
    obtain ⟨a, b⟩ := En_perm g f (pmN g⁻¹ k) (pmN g f) k (fun _ => rfl) fun x => by rw [pmN_ap]; congr 1; funext i; /-> x : Cf;  i : Fin 5  ⊢ x i = ((x ∘ ⇑g) ∘ ⇑g⁻¹) i -/ simp
    --> a : (ip (io (pmN g f))) (io k) = (ip (io f)) (io (pmN g⁻¹ k))
    --> b : (En (pmN g f)) k = (En f) (pmN g⁻¹ k)
    rw [a, b, En_comm, ip_comm]; /-> ⊢ sg g * ((En (pmN g⁻¹ k)) f - eUp * (ip (io (pmN g⁻¹ k))) (io f)) = … -/ simp [sg]
  have el (k l) (h : k < nE) (o : l ≤ k) : B (f k) (f l) = √π ^ 15 * eH k l := by
    rw [hB, show ({g : Pm | Stab g} : Finset Pm) = (range 12).image gl by decide +kernel, sum_image (by simp only [Set.InjOn, mem_coe]; decide +kernel), eH, if_pos o, mul_sum]
    --> ⊢ ∑ x ∈ range 12, sg (gl x) * ((En (pmN (gl x) (f k))) (f l) - eUp * (ip (io (pmN (gl x) (f k)))) (io (f l))) = ∑ i ∈ range 12, √π ^ 15 * (sgn ((i / 6 + i) % 2) * eel k l i)
    refine sum_eq fun m hm => ?_
    --> m : ℕ;  hm : m < 12
    --> ⊢ sg (gl m) * ((En (pmN (gl m) (f k))) (f l) - eUp * (ip (io (pmN (gl m) (f k)))) (io (f l))) = √π ^ 15 * (sgn ((m / 6 + m) % 2) * eel k l m)
    obtain ⟨p, q⟩ := (by decide +kernel : ∀ m < 12, (∀ i : Fin 5, pmt m i = ((gl m).symm i).1) ∧ (gl m).sign = if (m / 6 + m) % 2 = 0 then 1 else -1) m hm
    --> p : ∀ (i : Fin 5), pmt m ↑i = ↑((Equiv.symm (gl m)) i)
    --> q : Equiv.Perm.sign (gl m) = if (m / 6 + m) % 2 = 0 then 1 else -1
    have a : (tm5 fun i j => ea k (pmt m i) (pmt m j)).PosDef := by simp only [tm5, p]; /-> ⊢ (Matrix.of fun i j => ea k ↑((Equiv.symm (gl m)) i) ↑((Equiv.symm (gl m)) j)).PosDef -/ exact (pd k h).submatrix (gl m).symm.injective
    have e : pmN (gl m) (f k) = ecg a (tc5 fun i => es k (pmt m i)) := Subtype.ext <| funext fun x => by
      --> x : Cf  ⊢ ↑(pmN (gl m) (f k)) x = ↑(ecg a (tc5 fun i => es k (pmt m i))) x
      simp only [f, dif_pos h]; change Ga _ _ _ = Ga _ _ _; simp only [Ga, Qm_sum]; congr 2
      --> ⊢ ∑ i, ∑ j, tm5 (ea k) i j * inner ℝ ((x ∘ ⇑(gl m) - tc5 (es k)) i) ((x ∘ ⇑(gl m) - tc5 (es k)) j) = ∑ i, ∑ j, tm5 (fun i j => ea k (pmt m i) (pmt m j)) i j * inner ℝ ((x - tc5 fun i => es k (pmt m i)) i) ((x - tc5 fun i => es k (pmt m i)) j)
      rw [← Equiv.sum_comp (gl m).symm]; refine sum_congr rfl fun i _ => ?_
      --> i : Fin 5;  x✝ : i ∈ univ
      --> ⊢ ∑ j, tm5 (ea k) ((Equiv.symm (gl m)) i) j * inner ℝ ((x ∘ ⇑(gl m) - tc5 (es k)) ((Equiv.symm (gl m)) i)) ((x ∘ ⇑(gl m) - tc5 (es k)) j) = …
      rw [← Equiv.sum_comp (gl m).symm]; refine sum_congr rfl fun j _ => ?_
      --> j : Fin 5;  x✝ : j ∈ univ
      --> ⊢ tm5 (ea k) ((Equiv.symm (gl m)) i) ((Equiv.symm (gl m)) j) * inner ℝ … ((x ∘ ⇑(gl m) - tc5 (es k)) ((Equiv.symm (gl m)) j)) = …
      simp only [tm5, tc5, Matrix.of_apply, Pi.sub_apply, Function.comp, Equiv.apply_symm_apply, p]
    rw [e, mul_left_comm, ← eel_eq k l m a (pd l (by omega))]; simp only [f, dif_pos (o.trans_lt h), sg, q, sgn]; /-> ⊢ ↑↑(if (m / 6 + m) % 2 = 0 then 1 else -1) * ((En (ecg a (tc5 fun i => es k (pmt m i)))) (ecg ⋯ (tc5 (es l))) - eUp * (ip (io (ecg a (tc5 fun i => es k (pmt m i))))) (io (ecg ⋯ (tc5 (es l))))) = (if (m / 6 + m) % 2 = 0 then 1 else -1) * ((En (ecg a (tc5 fun i => es k (pmt m i)))) (ecg ⋯ (tc5 (es l))) - eUp * (ip (io (ecg a (tc5 fun i => es k (pmt m i))))) (io (ecg ⋯ (tc5 (es l))))) -/ split <;> simp
  refine upper_sym (lc nE ec f) ?_
  --> ⊢ ∑ g with Stab g, sg g * ((En (pmN g (lc nE ec f))) (lc nE ec f) - eUp * (ip (io (pmN g (lc nE ec f)))) (io (lc nE ec f))) < 0
  have := halfq B s f (fun _ _ _ => rfl) nE ec ec
  --> this : ∑ b ∈ range nE, ec b * (ec b * (B (f b)) (f b) + 2 * ∑ c ∈ range b, ec c * (B (f b)) (f c)) + ∑ b ∈ range nE, ec b * (ec b * (B (f b)) (f b) + 2 * ∑ c ∈ range b, ec c * (B (f b)) (f c)) = 2 * (B (lc nE ec f)) (lc nE ec f)
  rw [sum_eq (g := fun k => √π ^ 15 * (ec k * (ec k * eH k k + 2 * ∑ l ∈ range k, ec l * eH k l))), ← mul_sum] at this
  --> this : √π ^ 15 * ∑ i ∈ range nE, ec i * (ec i * eH i i + 2 * ∑ l ∈ range i, ec l * eH i l) + √π ^ 15 * ∑ i ∈ range nE, ec i * (ec i * eH i i + 2 * ∑ l ∈ range i, ec l * eH i l) = 2 * (B (lc nE ec f)) (lc nE ec f)
  · rw [← hB]; /-> ⊢ (B (lc nE ec f)) (lc nE ec f) < 0 -/ linarith [mul_neg_of_pos_of_neg (by positivity : 0 < √π ^ 15) F.up]
  --> ⊢ ∀ i < nE, ec i * (ec i * (B (f i)) (f i) + 2 * ∑ c ∈ range i, ec c * (B (f i)) (f c)) = √π ^ 15 * (ec i * (ec i * eH i i + 2 * ∑ l ∈ range i, ec l * eH i l))
  · intro k h; rw [el k k h le_rfl, sum_eq (g := fun l => √π ^ 15 * (ec l * eH k l)) fun l o => by rw [el k l h o.le]; ring, ← mul_sum]; /-> k : ℕ;  h : k < nE  ⊢ ec k * (ec k * (√π ^ 15 * eH k k) + 2 * (√π ^ 15 * ∑ i ∈ range k, ec i * eH k i)) = √π ^ 15 * (ec k * (ec k * eH k k + 2 * ∑ l ∈ range k, ec l * eH k l)) -/ ring
end
end

/-! ## One electron: positivity on the complement -/
section
open MeasureTheory Finset Filter Topology Real Numerics
noncomputable section

lemma bm1 (u) : BM fun p => d10 u + ∑ j ∈ range nJ1, exp (-(w1 j * KK p)) * (d1a u j + d1b u j * cs sv p) :=
  (BM.const _).add (.sum _ fun j => (bm_exp (exp_pos _)).mul ((BM.const _).add ((BM.const _).mul (bm_cs _))))
lemma ex_cell (g : ℕ → ℝ) {x : ℝ} (h : g 0 ≤ x) (n) : ∃ i ≤ n, g i ≤ x ∧ (i < n → x < g (i + 1)) := by
  induction n with
  | zero => exact ⟨0, le_rfl, h, by simp⟩
  | succ n ih =>
    obtain ⟨i, a, b, c⟩ := ih
    rcases le_or_gt (g (n + 1)) x with l | l
    · exact ⟨_, le_rfl, l, by simp⟩
    · exact ⟨i, by omega, b, fun _ => a.eq_or_lt.elim (· ▸ l) c⟩
lemma symb (F : Facts) {u} (hu : u < 2) {K C : ℝ} (hK : 0 ≤ K) (h1 : C ≤ 1) (h2 : -1 ≤ C) (h3 : 1 - 9 / 4 * K ≤ C) :
    0 < d10 u + ∑ j ∈ range nJ1, exp (-(w1 j * K)) * (d1a u j + d1b u j * C) ∧ 0 < d20 + ∑ j ∈ range nJ2, exp (-(w2 j * K)) * d2a j ∧
    1 / (d10 u + ∑ j ∈ range nJ1, exp (-(w1 j * K)) * (d1a u j + d1b u j * C)) + 1 / (d20 + ∑ j ∈ range nJ2, exp (-(w2 j * K)) * d2a j) ≤ kco u * K + (-eps u - flo u) + lam u * C := by
  obtain ⟨i, a, b, c⟩ := ex_cell kg (x := K) (by simpa [kg]) nK
  --> i : ℕ;  a : i ≤ nK;  b : kg i ≤ K;  c : i < nK → K < kg (i + 1)
  have l {w : ℝ} (h : 0 < w) (d : ℝ) : min (exp (-(w * kg i)) * d) ((if i < nK then exp (-(w * kg (i + 1))) else 0) * d) ≤ exp (-(w * K)) * d := by
    rcases le_total 0 d with p | p
    --> p : 0 ≤ d
    · refine min_le_of_right_le (mul_le_mul_of_nonneg_right ?_ p); split_ifs with q
      --> q : i < nK  ⊢ rexp (-(w * kg (i + 1))) ≤ rexp (-(w * K))
      · gcongr; /-> ⊢ K ≤ kg (i + 1) -/ exact (c q).le
      --> q : ¬i < nK  ⊢ 0 ≤ rexp (-(w * K))
      · positivity
    --> p : d ≤ 0
    · exact min_le_of_left_le (mul_le_mul_of_nonpos_right (by gcongr) p)
  have l1 (C) : m1lo u C i ≤ d10 u + ∑ j ∈ range nJ1, exp (-(w1 j * K)) * (d1a u j + d1b u j * C) := add_le_add le_rfl (sum_le_sum fun j _ => l (exp_pos _) _)
  have l2 : m2lo i ≤ d20 + ∑ j ∈ range nJ2, exp (-(w2 j * K)) * d2a j := add_le_add le_rfl (sum_le_sum fun j _ => l (exp_pos _) _)
  simp only [mul_add, sum_add_distrib, ← mul_assoc, ← sum_mul, ← add_assoc (d10 u)] at l1 ⊢
  --> l1 : ∀ (C : ℝ), m1lo u C i ≤ d10 u + ∑ x ∈ range nJ1, rexp (-(w1 x * K)) * d1a u x + (∑ i ∈ range nJ1, rexp (-(w1 i * K)) * d1b u i) * C
  --> ⊢ 0 < d10 u + ∑ x ∈ range nJ1, rexp (-(w1 x * K)) * d1a u x + (∑ i ∈ range nJ1, rexp (-(w1 i * K)) * d1b u i) * C ∧ … ∧ 1 / (d10 u + ∑ x ∈ range nJ1, rexp (-(w1 x * K)) * d1a u x + (∑ i ∈ range nJ1, rexp (-(w1 i * K)) * d1b u i) * C) + … ≤ …
  generalize d10 u + _ = A at *; generalize d20 + _ = M at *; generalize ∑ j ∈ range nJ1, exp (-(w1 j * K)) * d1b u j = B at *
  --> A M : ℝ;  l2 : m2lo i ≤ M;  B : ℝ;  l1 : ∀ (C : ℝ), m1lo u C i ≤ A + B * C
  --> ⊢ 0 < A + B * C ∧ 0 < M ∧ 1 / (A + B * C) + 1 / M ≤ kco u * K + (-eps u - flo u) + lam u * C
  have k (s) (h : s < 2) : 0 < A + B * cend s i ∧ 0 < M ∧ 1 / (A + B * cend s i) + 1 / M ≤ kco u * K + (-eps u - flo u) + lam u * cend s i := by
    obtain ⟨p, q, r, t⟩ := F.sym u hu i (by omega) s h
    --> p : 0 ≤ kco u;  q : 0 < m1lo u (cend s i) i;  r : 0 < m2lo i
    --> t : 1 / m1lo u (cend s i) i + 1 / m2lo i ≤ kco u * kg i - eps u - flo u + lam u * cend s i
    exact ⟨q.trans_le (l1 _), r.trans_le l2, by linarith [one_div_le_one_div_of_le q (l1 _), one_div_le_one_div_of_le r l2, mul_le_mul_of_nonneg_left b p]⟩
  obtain ⟨p0, m, q0⟩ := k 0 (by simp); obtain ⟨p1, -, q1⟩ := k 1 (by simp)
  --> p0 : 0 < A + B * cend 0 i;  m : 0 < M
  --> q0 : 1 / (A + B * cend 0 i) + 1 / M ≤ kco u * K + (-eps u - flo u) + lam u * cend 0 i
  --> p1 : 0 < A + B * cend 1 i
  --> q1 : 1 / (A + B * cend 1 i) + 1 / M ≤ kco u * K + (-eps u - flo u) + lam u * cend 1 i
  obtain ⟨s, t, hs, ht, e, rfl⟩ : C ∈ segment ℝ (cend 1 i) (cend 0 i) := Icc_subset_segment ⟨by
    --> ⊢ cend 1 i ≤ C
    simp only [cend, one_ne_zero, if_false]; split_ifs with q; exacts [max_le h2 (by linarith [c q]), h2], h1⟩
  --> ⊢ 0 < A + B * (s • cend 1 i + t • cend 0 i) ∧ 0 < M ∧ 1 / (A + B * (s • cend 1 i + t • cend 0 i)) + 1 / M ≤ kco u * K + (-eps u - flo u) + lam u * (s • cend 1 i + t • cend 0 i)
  have z : A + B * (s • cend 1 i + t • cend 0 i) = s • (A + B * cend 1 i) + t • (A + B * cend 0 i) := by simp only [smul_eq_mul]; /-> ⊢ A + B * (s * cend 1 i + t * cend 0 i) = s * (A + B * cend 1 i) + t * (A + B * cend 0 i) -/ linear_combination -A * e
  have := (convexOn_zpow (𝕜 := ℝ) (-1)).2 p1 p0 hs ht e
  --> this : (fun x => x ^ (-1)) (s • (A + B * cend 1 i) + t • (A + B * cend 0 i)) ≤ s • (fun x => x ^ (-1)) (A + B * cend 1 i) + t • (fun x => x ^ (-1)) (A + B * cend 0 i)
  rw [z]; refine ⟨convex_Ioi (𝕜 := ℝ) (0 : ℝ) p1 p0 hs ht e, m, ?_⟩
  --> ⊢ 1 / (s • (A + B * cend 1 i) + t • (A + B * cend 0 i)) + 1 / M ≤ …
  simp only [zpow_neg_one, smul_eq_mul, one_div] at this q0 q1 ⊢
  --> this : (s * (A + B * cend 1 i) + t * (A + B * cend 0 i))⁻¹ ≤ s * (A + B * cend 1 i)⁻¹ + t * (A + B * cend 0 i)⁻¹
  --> q0 : (A + B * cend 0 i)⁻¹ + M⁻¹ ≤ kco u * K + (-eps u - flo u) + lam u * cend 0 i
  --> q1 : (A + B * cend 1 i)⁻¹ + M⁻¹ ≤ kco u * K + (-eps u - flo u) + lam u * cend 1 i
  --> ⊢ (s * (A + B * cend 1 i) + t * (A + B * cend 0 i))⁻¹ + M⁻¹ ≤ kco u * K + (-eps u - flo u) + lam u * (s * cend 1 i + t * cend 0 i)
  have x := mul_le_mul_of_nonneg_left q0 ht; have y := mul_le_mul_of_nonneg_left q1 hs
  --> x : t * ((A + B * cend 0 i)⁻¹ + M⁻¹) ≤ t * (kco u * K + (-eps u - flo u) + lam u * cend 0 i)
  --> y : s * ((A + B * cend 1 i)⁻¹ + M⁻¹) ≤ s * (kco u * K + (-eps u - flo u) + lam u * cend 1 i)
  obtain rfl : t = 1 - s := by linarith
  --> ⊢ (s * (A + B * cend 1 i) + (1 - s) * (A + B * cend 0 i))⁻¹ + M⁻¹ ≤ kco u * K + (-eps u - flo u) + lam u * (s * cend 1 i + (1 - s) * cend 0 i)
  linarith

def n1d (v x : ℝ) : ℝ := exp (-(x ^ 2 / (2 * v))) / √(2 * π * v)
lemma fph_d {v : ℝ} (h : 0 < v) (x) : HasDerivAt (fph v) (n1d v x) x := by
  refine (((((by fun_prop : Continuous fun t : ℝ => exp (-t ^ 2)).integral_hasStrictDerivAt 0 _).hasDerivAt.comp x ((hasDerivAt_id' x).div_const √(2 * v))).const_mul (2 / √π)).div_const 2).congr_deriv ?_
  --> ⊢ 2 / √π * (rexp (-(x / √(2 * v)) ^ 2) * (1 / √(2 * v))) / 2 = n1d v x
  rw [n1d, div_pow, sq_sqrt (by positivity), mul_right_comm 2 π, sqrt_mul' _ pi_pos.le]; /-> ⊢ 2 / √π * (rexp (-(x ^ 2 / (2 * v))) * (1 / √(2 * v))) / 2 = rexp (-(x ^ 2 / (2 * v))) / (√(2 * v) * √π) -/ ring
lemma fps_d {v : ℝ} (h : 0 < v) (x) : HasDerivAt (fps v) (fph v x) x := by
  refine (((hasDerivAt_id' x).fun_mul (fph_d h x)).fun_add ((((hasDerivAt_pow 2 x).div_const (2 * v)).fun_neg.exp.div_const √(2 * π * v)).const_mul v)).congr_deriv ?_
  --> ⊢ 1 * fph v x + x * n1d v x + v * (rexp (-(x ^ 2 / (2 * v))) * -(↑2 * x ^ (2 - 1) / (2 * v)) / √(2 * π * v)) = fph v x
  rw [n1d]; field_simp; norm_num; /-> ⊢ 2 * (fph v x * √(2 * v * π) + x * rexp (-(x ^ 2 / (2 * v)))) + -(rexp (-(x ^ 2 / (2 * v))) * 2 * x) = fph v x * 2 * √(2 * v * π) -/ ring
def five (a b : ℝ) (e : ℕ → ℝ) : ℝ := e 0 * e 2 * (a * e 1 + b * 0.5 * (e 3 + e 4))
def xc (x : Space) (k : ℕ) : ℝ := if k = 0 then x 0 else if k = 1 then x 1 else x 2
lemma box5 {l h : ℕ → ℝ} (e : ∀ k < 3, l k ≤ h k) (a b) (f F : ℕ → ℝ → ℝ) (d : ∀ k x, HasDerivAt (F k) (f k x) x) (c : ∀ k, Continuous (f k)) :
    ∫ x, bxf l h x * five a b (fun c => f c (xc x (chk c))) = five a b fun c => F c (h (chk c)) - F c (l (chk c)) := by
  let T (f : ℕ → ℝ → ℝ) (k : ℕ) := if k = 1 then fun x => a * f 1 x + b * 0.5 * (f 3 x + f 4 x) else f k
  convert box_prod e (T f) (T F) (fun k x => ?_) (fun k => ?_) using 1
  --> ⊢ … = ∫ (x : Space), ↑(bxf l h) x * (T f 0 (x.ofLp 0) * (T f 1 (x.ofLp 1) * T f 2 (x.ofLp 2)))
  · congr 1; funext x; congr 1; simp [five, T, xc, chk]; /-> x : Space  ⊢ f 0 (x.ofLp 0) * f 2 (x.ofLp 2) * (a * f 1 (x.ofLp 1) + b * 0.5 * (f 3 (x.ofLp 1) + f 4 (x.ofLp 1))) = f 0 (x.ofLp 0) * ((a * f 1 (x.ofLp 1) + b * 0.5 * (f 3 (x.ofLp 1) + f 4 (x.ofLp 1))) * f 2 (x.ofLp 2)) -/ ring
  --> ⊢ (five a b …) = (T F 0 (h 0) - T F 0 (l 0)) * ((T F 1 (h 1) - T F 1 (l 1)) * (T F 2 (h 2) - T F 2 (l 2)))
  · simp [five, T, chk]; /-> ⊢ (F 0 (h 0) - F 0 (l 0)) * (F 2 (h 2) - F 2 (l 2)) * (a * (F 1 (h 1) - F 1 (l 1)) + b * 0.5 * (F 3 (h 1) - F 3 (l 1) + (F 4 (h 1) - F 4 (l 1)))) = (F 0 (h 0) - F 0 (l 0)) * ((a * F 1 (h 1) + b * 0.5 * (F 3 (h 1) + F 4 (h 1)) - (a * F 1 (l 1) + b * 0.5 * (F 3 (l 1) + F 4 (l 1)))) * (F 2 (h 2) - F 2 (l 2))) -/ ring
  --> k : ℕ;  x : ℝ  ⊢ HasDerivAt (T F k) (T f k x) x
  · simp only [T]; split; /-> h✝ : k = 1  ⊢ HasDerivAt (fun x => a * F 1 x + b * 0.5 * (F 3 x + F 4 x)) ((fun x => a * f 1 x + b * 0.5 * (f 3 x + f 4 x)) x) x -/ exacts [((d 1 x).const_mul a).fun_add (((d 3 x).fun_add (d 4 x)).const_mul _), d _ _]
  --> k : ℕ  ⊢ Continuous (T f k)
  · simp only [T]; /-> ⊢ Continuous (if k = 1 then fun x => a * f 1 x + b * 0.5 * (f 3 x + f 4 x) else f k) -/ split <;> fun_prop
lemma boxP {l h : ℕ → ℝ} (e : ∀ k < 3, l k ≤ h k) (a b : ℝ) {v : ℝ} (hv : 0 < v) (y) : HasI (fun p => (a + b * cs sv p) * exp (-(v * KK p)) * inner ℝ ((ft (bxf l h)).f p) (ph y p))
    (five a b fun c => fph v (h (chk c) - xc y (chk c) + chs c) - fph v (l (chk c) - xc y (chk c) + chs c)) := by
  convert ft_fub (bxf l h) (m := fun p => (a + b * cs sv p) * exp (-(v * KK p))) (by simpa [cs] using (kern a b hv 0).1) (G := ph y) (Continuous.aestronglyMeasurable (by unfold ph; fun_prop)) 1 (fun _ => (ph_norm _ _).le) using 1
  --> ⊢ … = fun p => (a + b * cs sv p) * rexp (-(v * KK p)) * inner ℝ (ph y p) ((ft (bxf l h)).f p)
  · simp only [real_inner_comm (ph y _)]
  --> ⊢ … = ∫ (x : Space), ↑(bxf l h) x * ∫ (p : Space), (a + b * cs sv p) * rexp (-(v * KK p)) * inner ℝ (ph y p) (ph x p)
  rw [← box5 e a b (fun c t => n1d v (t - xc y (chk c) + chs c)) (fun c t => fph v (t - xc y (chk c) + chs c))
    (fun k x => ((fph_d hv _).comp x (((hasDerivAt_id' x).sub_const _).add_const _)).congr_deriv (mul_one _)) fun k => by unfold n1d; /-> k : ℕ  ⊢ Continuous fun t => rexp (-((t - xc y (chk k) + chs k) ^ 2 / (2 * v))) / √(2 * π * v) -/ fun_prop]
  --> ⊢ (∫ (x : Space), ↑(bxf l h) x * five a b fun c => n1d v (xc x (chk c) - xc y (chk c) + chs c)) = …
  congr 1; funext x; congr 1
  --> x : Space  ⊢ (five a b …) = …
  simp only [fun p => (real_inner_comm (ph x p) (ph y p)).trans (ph_inner _ _ _), (kern a b hv _).2, five, n1d, Nd, nsq]
  simp only [add_div _ _ (2 * v), neg_add, exp_add]; generalize √(2 * π * v) = s; simp [xc, chk, chs, shf]; /-> s : ℝ  ⊢ (long) -/ ring
def bB (u n : ℕ) : H1 := bxf (xl u n) (xh u n)
def G1 (u : ℕ) : Bil H1 := (bm1 u).form.compl₁₂ ft ft
lemma G1_comm (u f g) : G1 u f g = G1 u g f := (bm1 u).comm _ _
lemma G1_eq {u} {f g : H1} {a} {b : ℕ → ℝ} (h : d10 u * ip f g = a) (k : ∀ j, HasI (fun p => (d1a u j + d1b u j * cs sv p) * exp (-(w1 j * KK p)) * inner ℝ ((ft f).f p) ((ft g).f p)) (b j)) :
    a + ∑ j ∈ range nJ1, b j = G1 u f g := by
  rw [← h, ← ft_ip]; /-> ⊢ d10 u * (lp2 (ft f)) (ft g) + ∑ j ∈ range nJ1, b j = ((G1 u) f) g -/ exact (((lp2_hasI _ _).cmul _).add (.sum _ k)).eq ((bm1 u).hasI _ _) fun p => by rw [add_mul, sum_mul]; /-> p : Space  ⊢ d10 u * inner ℝ ((ft f).f p) ((ft g).f p) + ∑ i ∈ range nJ1, (d1a u i + d1b u i * cs sv p) * rexp (-(w1 i * KK p)) * inner ℝ ((ft f).f p) ((ft g).f p) = d10 u * inner ℝ ((ft f).f p) ((ft g).f p) + ∑ i ∈ range nJ1, rexp (-(w1 i * KK p)) * (d1a u i + d1b u i * cs sv p) * inner ℝ ((ft f).f p) ((ft g).f p) -/ simp only [mul_comm (exp _)]
lemma ggg_eq (u b c) (h : c ≤ b) : ggg u b c = G1 u (gB b) (gB c) := by
  simp only [ggg, if_pos h, gd_eq, fnd_eq]
  --> ⊢ d10 u * gS b c + ∑ x ∈ range nJ1, (d1a u x * Nd (w1 x + (gv b + gv c)) (‖gC b - gC c + shf 0‖ ^ 2) + d1b u x * ((Nd (w1 x + (gv b + gv c)) (‖gC b - gC c + shf 1.5‖ ^ 2) + Nd (w1 x + (gv b + gv c)) (‖gC b - gC c + shf (-1.5)‖ ^ 2)) / 2)) = ((G1 u) (gB b)) (gB c)
  exact G1_eq (by rw [gS_eq]) fun j => (kern _ _ (add_pos (exp_pos _) (add_pos (gv_pos b) (gv_pos c))) _).congr fun p => by rw [gg_in, add_mul (exp _), neg_add, exp_add, w1]; /-> j : ℕ;  p : Space  ⊢ (d1a u j + d1b u j * cs sv p) * (rexp (-(rexp (v1 j) * KK p)) * rexp (-((gv b + gv c) * KK p))) * cs (gC b - gC c) p = (d1a u j + d1b u j * cs sv p) * rexp (-(rexp (v1 j) * KK p)) * (cs (gC b - gC c) p * rexp (-((gv b + gv c) * KK p))) -/ ring
section
variable (F : Facts) {u : ℕ} (hu : u < 2)
include F hu
lemma bx_le {n} (h : n < nbx u) : ∀ k < 3, xl u n k ≤ xh u n k := fun k l => (F.box u hu n h k l).2.1.le
lemma gbg_eq {n} (h : n < nbx u) (b) : gbg u n b = G1 u (bB u n) (gB b) := by
  refine G1_eq ?_ fun j => ?_
  --> ⊢ d10 u * (ip (bB u n)) (gB b) = d10 u * ∏ k ∈ range 3, (tp0 u b k (bh u n k) - tp0 u b k (bl u n k))
  · rw [← ft_ip, ((lp2_hasI _ _).cmul (d10 u)).eq (boxP (bx_le F hu h) (d10 u) 0 (gv_pos b) (gC b)) fun p => by rw [gB, gN, ft_GN, inner_smul_right, bB]; /-> p : Space  ⊢ d10 u * (rexp (-(gv b * KK p)) * inner ℝ ((ft (bxf (xl u n) (xh u n))).f p) (ph (gC b) p)) = (d10 u + 0 * cs sv p) * rexp (-(gv b * KK p)) * inner ℝ ((ft (bxf (xl u n) (xh u n))).f p) (ph (gC b) p) -/ ring]
    --> ⊢ (five (d10 u) 0 fun c => fph (gv b) (xh u n (chk c) - xc (gC b) (chk c) + chs c) - fph (gv b) (xl u n (chk c) - xc (gC b) (chk c) + chs c)) = …
    simp [five, prod_range_succ, tp0, xc, gC, chk, chs, xl, xh]; ring
  --> j : ℕ
  --> ⊢ HasI (fun p => (d1a u j + d1b u j * cs sv p) * rexp (-(w1 j * KK p)) * inner ℝ ((ft (bB u n)).f p) ((ft (gB b)).f p)) (ebg u n b j 0 * ebg u n b j 2 * (d1a u j * ebg u n b j 1 + d1b u j * 0.5 * (ebg u n b j 3 + ebg u n b j 4)))
  · convert boxP (bx_le F hu h) (d1a u j) (d1b u j) (v := w1 j + gv b) (add_pos (exp_pos _) (gv_pos b)) (gC b) using 1
    --> ⊢ … = fun p => (d1a u j + d1b u j * cs sv p) * rexp (-((w1 j + gv b) * KK p)) * inner ℝ ((ft (bxf (xl u n) (xh u n))).f p) (ph (gC b) p)
    · funext p; rw [gB, gN, ft_GN, inner_smul_right, bB, add_mul (w1 j), neg_add, exp_add]; /-> p : Space  ⊢ … * (rexp (-(gv b * KK p)) * …) = (d1a u j + d1b u j * cs sv p) * (rexp (-(w1 j * KK p)) * rexp (-(gv b * KK p))) * inner ℝ ((ft (bxf (xl u n) (xh u n))).f p) (ph (gC b) p) -/ ring
    --> ⊢ ebg u n b j 0 * ebg u n b j 2 * … = five (d1a u j) (d1b u j) fun c => fph (w1 j + gv b) (xh u n (chk c) - xc (gC b) (chk c) + chs c) - fph (w1 j + gv b) (xl u n (chk c) - xc (gC b) (chk c) + chs c)
    · simp [five, ebg, tph, xc, gC, chk, xl, xh]
lemma bx_dis {n m} (h : n < nbx u) (k : m < n) (x) : InB (xl u n) (xh u n) x → ¬ InB (xl u m) (xh u m) x := by
  rintro ⟨⟨_, _⟩, ⟨_, _⟩, _, _⟩ ⟨⟨_, _⟩, ⟨_, _⟩, _, _⟩; /-> left✝⁵ : xl u n 0 ≤ x.ofLp 0;  right✝⁵ : x.ofLp 0 < xh u n 0;  left✝⁴ : xl u n 1 ≤ x.ofLp 1;  right✝⁴ : x.ofLp 1 < xh u n 1;  left✝³ : xl u n 2 ≤ x.ofLp 2;  right✝³ : x.ofLp 2 < xh u n 2;  left✝² : xl u m 0 ≤ x.ofLp 0;  right✝² : x.ofLp 0 < xh u m 0;  left✝¹ : xl u m 1 ≤ x.ofLp 1;  right✝¹ : x.ofLp 1 < xh u m 1;  left✝ : xl u m 2 ≤ x.ofLp 2;  right✝ : x.ofLp 2 < xh u m 2  ⊢ False -/ rcases F.dis u hu n h m k with _ | _ | _ | _ | _ | _ <;> linarith
lemma gbb_eq {n m} (h : n < nbx u) (k : m < nbx u) : gbb u n m = G1 u (bB u n) (bB u m) := by
  refine G1_eq (congrArg _ ?_) fun j => ?_
  --> ⊢ (ip (bB u n)) (bB u m) = if n = m then vol u n else 0
  · rw [ip_ap]; split_ifs with e
    --> e : n = m  ⊢ ∫ (x : Space), ↑(bB u n) x * ↑(bB u m) x = vol u n
    · subst e; refine Eq.trans ?_ (box_prod (bx_le F hu h) (fun _ _ => 1) (fun _ x => x) (fun _ => hasDerivAt_id') fun _ => continuous_const)
      --> k : n < nbx u
      --> ⊢ ∫ (x : Space), ↑(bB u n) x * ↑(bB u n) x = ∫ (x : Space), ↑(bxf (xl u n) (xh u n)) x * (1 * (1 * 1))
      congr 1; funext x; simp only [bB, bxf_ap]; /-> x : Space  ⊢ ((if InB (xl u n) (xh u n) x then 1 else 0) * if InB (xl u n) (xh u n) x then 1 else 0) = (if InB (xl u n) (xh u n) x then 1 else 0) * (1 * (1 * 1)) -/ split <;> simp
    --> e : ¬n = m  ⊢ ∫ (x : Space), ↑(bB u n) x * ↑(bB u m) x = 0
    · refine integral_eq_zero_of_ae (.of_forall fun x => ?_)
      --> x : Space  ⊢ (fun x => ↑(bB u n) x * ↑(bB u m) x) x = 0 x
      have : InB (xl u n) (xh u n) x → ¬ InB (xl u m) (xh u m) x := (Nat.lt_or_gt_of_ne e).elim (fun l a b => bx_dis F hu k l x b a) fun l => bx_dis F hu h l x
      simp only [bB, bxf_ap]; /-> ⊢ ((if InB (xl u n) (xh u n) x then 1 else 0) * if InB (xl u m) (xh u m) x then 1 else 0) = 0 x -/ split_ifs <;> first | tauto | simp
  --> j : ℕ
  --> ⊢ HasI (fun p => (d1a u j + d1b u j * cs sv p) * rexp (-(w1 j * KK p)) * inner ℝ ((ft (bB u n)).f p) ((ft (bB u m)).f p)) (ebb u n m j 0 * ebb u n m j 2 * (d1a u j * ebb u n m j 1 + d1b u j * 0.5 * (ebb u n m j 3 + ebb u n m j 4)))
  · have w : 0 < w1 j := exp_pos _
    convert ft_fub (bB u m) (m := fun p => (d1a u j + d1b u j * cs sv p) * exp (-(w1 j * KK p))) (by simpa [cs] using (kern _ _ w 0).1) (G := (ft (bB u n)).f) (MemLp.aestronglyMeasurable (ft (bB u n)).2) _ (ft_bdd _) using 1
    --> ⊢ ebb u n m j 0 * ebb u n m j 2 * … = ∫ (x : Space), ↑(bB u m) x * ∫ (p : Space), (d1a u j + d1b u j * cs sv p) * rexp (-(w1 j * KK p)) * inner ℝ ((ft (bB u n)).f p) (ph x p)
    simp only [bB, (boxP (bx_le F hu h) _ _ w _).2]
    --> ⊢ … = ∫ (x : Space), ↑(bxf (xl u m) (xh u m)) x * five (d1a u j) (d1b u j) fun c => fph (w1 j) (xh u n (chk c) - xc x (chk c) + chs c) - fph (w1 j) (xl u n (chk c) - xc x (chk c) + chs c)
    have c : Continuous (fph (w1 j)) := continuous_iff_continuousAt.2 fun x => (fph_d w x).continuousAt
    have d (a s x) := (fps_d w _).comp x (((hasDerivAt_id' x).const_sub a).add_const s)
    --> d : ∀ (a s x : ℝ), HasDerivAt (fps (w1 j) ∘ fun x => a - x + s) (fph (w1 j) (a - x + s) * -1) x
    rw [box5 (bx_le F hu k) _ _ (fun c t => fph (w1 j) (xh u n (chk c) - t + chs c) - fph (w1 j) (xl u n (chk c) - t + chs c))
      (fun c t => fps (w1 j) (xl u n (chk c) - t + chs c) - fps (w1 j) (xh u n (chk c) - t + chs c)) (fun k x => ((d _ _ x).fun_sub (d _ _ x)).congr_deriv (by ring)) fun _ => by fun_prop]
    --> ⊢ … = five (d1a u j) (d1b u j) fun c => fps (w1 j) (xl u n (chk c) - xh u m (chk c) + chs c) - fps (w1 j) (xh u n (chk c) - xh u m (chk c) + chs c) - (fps (w1 j) (xl u n (chk c) - xl u m (chk c) + chs c) - fps (w1 j) (xh u n (chk c) - xl u m (chk c) + chs c))
    refine congrArg (five _ _) (a₁ := ebb u n m j) (funext fun c => ?_); simp only [ebb, tps, xl, xh]; /-> c : ℕ  ⊢ (long) -/ ring
lemma cover (x : Space) : (1 + tht u) * ∑ a ∈ range 3, Zn a * (1 / max cap ‖x - Rn a‖) ≤ flo u + ∑ n ∈ range (nbx u), bu u n * bB u n x := by
  obtain ⟨-, -, t, -, cp⟩ := F.par u hu
  --> t : 0 < tht u;  cp : 0 < cap
  have ps (n) (h : n ∈ range (nbx u)) : 0 ≤ bu u n * bB u n x := mul_nonneg (F.box u hu n (mem_range.1 h) 0 (by simp)).1.le (by rw [bB, bxf_ap]; /-> n : ℕ;  h : n ∈ range (nbx u)  ⊢ 0 ≤ if InB (xl u n) (xh u n) x then 1 else 0 -/ positivity)
  have ns (a) : ‖x - Rn a‖ ^ 2 = ∑ k ∈ range 3, (xc x k - rn a k) ^ 2 := by simp [nsq, sum3, xc, Rn_eq]
  have mo (r : ℕ → ℝ) (h : ∀ a < 3, 0 < r a ∧ r a ≤ max cap ‖x - Rn a‖) : (1 + tht u) * ∑ a ∈ range 3, Zn a * (1 / max cap ‖x - Rn a‖) ≤ (1 + tht u) * ∑ a ∈ range 3, zn a * (1 / r a) :=
    mul_le_mul_of_nonneg_left (sum_le_sum fun a m => mul_le_mul_of_nonneg_left ((h a (mem_range.1 m)).elim one_div_le_one_div_of_le) (by unfold Zn; positivity)) (by positivity)
  by_cases i : ∀ k < 3, gr u k 0 ≤ xc x k ∧ xc x k < gr u k (ngr u k)
  --> i : ∀ k < 3, gr u k 0 ≤ xc x k ∧ xc x k < gr u k (ngr u k)
  · have c (k) (h : k < 3) : ∃ i < ngr u k, gr u k i ≤ xc x k ∧ xc x k < gr u k (i + 1) := by
      obtain ⟨j, a, b, c⟩ := ex_cell (gr u k) (i k h).1 (ngr u k)
      --> j : ℕ;  a : j ≤ ngr u k;  b : gr u k j ≤ xc x k;  c : j < ngr u k → xc x k < gr u k (j + 1)
      have := a.lt_of_ne fun e => (i k h).2.not_ge (e ▸ b); /-> this : j < ngr u k -/ exact ⟨j, this, b, c this⟩
    obtain ⟨i, a, a'⟩ := c 0 (by simp); obtain ⟨j, b, b'⟩ := c 1 (by simp); obtain ⟨k, d, d'⟩ := c 2 (by simp)
    --> i : ℕ;  a : i < ngr u 0;  a' : gr u 0 i ≤ xc x 0 ∧ xc x 0 < gr u 0 (i + 1);  j : ℕ;  b : j < ngr u 1
    --> b' : gr u 1 j ≤ xc x 1 ∧ xc x 1 < gr u 1 (j + 1);  k : ℕ;  d : k < ngr u 2
    --> d' : gr u 2 k ≤ xc x 2 ∧ xc x 2 < gr u 2 (k + 1)
    obtain ⟨o, w⟩ := F.own u hu i a j b k d; generalize own u i j k = n at *
    --> n : ℕ;  o : n < nba u
    --> w : ∀ d < 3, xl u n d ≤ gr u d (sel d i j k) ∧ gr u d (sel d i j k + 1) ≤ xh u n d
    have B (d) (h : d < 3) : xl u n d ≤ xc x d ∧ xc x d < xh u n d := by
      have : gr u d (sel d i j k) ≤ xc x d ∧ xc x d < gr u d (sel d i j k + 1) := by interval_cases d; /-> h : 0 < 3  ⊢ gr u 0 (sel 0 i j k) ≤ xc x 0 ∧ xc x 0 < gr u 0 (sel 0 i j k + 1) -/ exacts [a', b', d']
      exact ⟨(w d h).1.trans this.1, this.2.trans_le (w d h).2⟩
    refine (mo _ fun a _ => ⟨lt_max_of_lt_left cp, max_le_max le_rfl ?_⟩).trans ((F.pot u hu n o).trans (add_le_add le_rfl ?_))
    --> a : ℕ;  x✝ : a < 3
    --> ⊢ √(∑ k ∈ range 3, max 0 (max (xl u n k - rn a k) (rn a k - xh u n k)) ^ 2) ≤ ‖x - Rn a‖
    · rw [sqrt_le_left (norm_nonneg _), ns]; refine sum_le_sum fun d m => sq_le_sq.2 ?_
      --> d : ℕ;  m : d ∈ range 3  ⊢ |max 0 (max (xl u n d - rn a d) (rn a d - xh u n d))| ≤ |xc x d - rn a d|
      obtain ⟨_, _⟩ := B d (mem_range.1 m); rw [abs_of_nonneg (le_max_left _ _)]
      --> left✝ : xl u n d ≤ xc x d;  right✝ : xc x d < xh u n d
      --> ⊢ max 0 (max (xl u n d - rn a d) (rn a d - xh u n d)) ≤ |xc x d - rn a d|
      exact max_le (abs_nonneg _) (max_le (le_abs.2 (.inl (by linarith))) (le_abs.2 (.inr (by linarith))))
    --> ⊢ (if n < nbx u then bu u n else 0) ≤ ∑ n ∈ range (nbx u), bu u n * ↑(bB u n) x
    · split_ifs with l
      --> l : n < nbx u  ⊢ bu u n ≤ ∑ n ∈ range (nbx u), bu u n * ↑(bB u n) x
      · refine le_trans ?_ (single_le_sum ps (mem_range.2 l)); /-> ⊢ bu u n ≤ bu u n * ↑(bB u n) x -/ rw [bB, bxf_ap, if_pos ⟨B 0 (by simp), B 1 (by simp), B 2 (by simp)⟩, mul_one]
      --> l : ¬n < nbx u  ⊢ 0 ≤ ∑ n ∈ range (nbx u), bu u n * ↑(bB u n) x
      · exact sum_nonneg ps
  --> i : ¬∀ k < 3, gr u k 0 ≤ xc x k ∧ xc x k < gr u k (ngr u k)
  · obtain ⟨p, q⟩ := F.far u hu
    --> p : ∀ a < 3, ∀ k < 3, 0 < far u a ∧ gr u k 0 + far u a ≤ rn a k ∧ rn a k + far u a ≤ gr u k (ngr u k)
    --> q : (1 + tht u) * ∑ a ∈ range 3, zn a * (1 / far u a) ≤ flo u
    refine (mo _ fun a h => ⟨(p a h 0 (by simp)).1, le_max_of_le_right ?_⟩).trans (le_add_of_le_of_nonneg q (sum_nonneg ps))
    --> a : ℕ;  h : a < 3  ⊢ far u a ≤ ‖x - Rn a‖
    contrapose! i; intro k l; obtain ⟨-, _, _⟩ := p a h k l
    --> i : ‖x - Rn a‖ < far u a;  k : ℕ;  l : k < 3;  left✝ : gr u k 0 + far u a ≤ rn a k
    --> right✝ : rn a k + far u a ≤ gr u k (ngr u k)  ⊢ gr u k 0 ≤ xc x k ∧ xc x k < gr u k (ngr u k)
    obtain ⟨_, _⟩ := abs_le_of_sq_le_sq' ((single_le_sum (fun k _ => sq_nonneg (xc x k - rn a k)) (mem_range.2 l)).trans (ns a).ge) (norm_nonneg _)
    --> left✝ : -‖x - Rn a‖ ≤ xc x k - rn a k;  right✝ : xc x k - rn a k ≤ ‖x - Rn a‖
    constructor <;> linarith
lemma boxdual (e : H1) (o : ∀ m < nY, ip (pB u m) e = 0) : ∃ χ, ∑ n ∈ range (nbx u), bu u n * (ip (bB u n) e ^ 2 / vol u n) ≤ 2 * ip χ e - G1 u χ χ := by
  obtain ⟨hn, mi⟩ := F.mir u hu
  --> hn : nbx u = nbh u + nbh u
  --> mi : ∀ n < nbh u, bu u (nbh u + n) = bu u n ∧ xl u (nbh u + n) 0 = xl u n 0 ∧ xh u (nbh u + n) 0 = xh u n 0 ∧ xl u (nbh u + n) 1 = xl u n 1 ∧ xh u (nbh u + n) 1 = xh u n 1 ∧ xl u (nbh u + n) 2 = -xh u n 2 ∧ xh u (nbh u + n) 2 = -xl u n 2
  let β (t n) := bB u n + sgn t • bB u (nbh u + n)
  have gs {n m} (h : n < nbh u) (k : m < nbh u) : G1 u (bB u (nbh u + n)) (bB u (nbh u + m)) = G1 u (bB u n) (bB u m) ∧ G1 u (bB u n) (bB u (nbh u + m)) = G1 u (bB u (nbh u + n)) (bB u m) := by
    have ev (v x) : fps v (-x) = fps v x := by
      have := intervalIntegral.integral_comp_neg (a := 0) (b := x / √(2 * v)) fun t => exp (-t ^ 2)
      --> this : ∫ (x : ℝ) in 0..x / √(2 * v), rexp (-(-x) ^ 2) = ∫ (x : ℝ) in -(x / √(2 * v))..-0, rexp (-x ^ 2)
      simp only [neg_sq, neg_zero] at this; simp only [fps, fph, Numerics.erf, neg_div, neg_sq, this]; rw [intervalIntegral.integral_symm]; /-> this : ∫ (x : ℝ) in 0..x / √(2 * v), rexp (-x ^ 2) = ∫ (x : ℝ) in -(x / √(2 * v))..0, rexp (-x ^ 2)  ⊢ -x * ((2 / √π * -∫ (x : ℝ) in -(x / √(2 * v))..0, rexp (-x ^ 2)) / 2) + v * (rexp (-(x ^ 2 / (2 * v))) / √(2 * pie * v)) = x * ((2 / √π * ∫ (t : ℝ) in -(x / √(2 * v))..0, rexp (-t ^ 2)) / 2) + v * (rexp (-(x ^ 2 / (2 * v))) / √(2 * pie * v)) -/ ring
    have e1 (v a b) : fps v (-a - -b + 0) = fps v (a - b + 0) := by rw [← ev]; congr 1; /-> ⊢ -(-a - -b + 0) = a - b + 0 -/ ring
    have e2 (v a b) : fps v (a - -b + 0) = fps v (-a - b + 0) := by rw [← ev]; congr 1; /-> ⊢ -(a - -b + 0) = -a - b + 0 -/ ring
    obtain ⟨-, a⟩ := mi n h; obtain ⟨-, b⟩ := mi m k; simp only [xl, xh] at a b
    --> a : gr u 0 (bl u (nbh u + n) 0) = gr u 0 (bl u n 0) ∧ gr u 0 (bh u (nbh u + n) 0) = gr u 0 (bh u n 0) ∧ gr u 1 (bl u (nbh u + n) 1) = gr u 1 (bl u n 1) ∧ gr u 1 (bh u (nbh u + n) 1) = gr u 1 (bh u n 1) ∧ gr u 2 (bl u (nbh u + n) 2) = -gr u 2 (bh u n 2) ∧ gr u 2 (bh u (nbh u + n) 2) = -gr u 2 (bl u n 2)
    --> b : gr u 0 (bl u (nbh u + m) 0) = gr u 0 (bl u m 0) ∧ gr u 0 (bh u (nbh u + m) 0) = gr u 0 (bh u m 0) ∧ gr u 1 (bl u (nbh u + m) 1) = gr u 1 (bl u m 1) ∧ gr u 1 (bh u (nbh u + m) 1) = gr u 1 (bh u m 1) ∧ gr u 2 (bl u (nbh u + m) 2) = -gr u 2 (bh u m 2) ∧ gr u 2 (bh u (nbh u + m) 2) = -gr u 2 (bl u m 2)
    iterate 4 rw [← gbb_eq F hu (by omega) (by omega)]
    --> ⊢ gbb u (nbh u + n) (nbh u + m) = gbb u n m ∧ gbb u n (nbh u + m) = gbb u (nbh u + n) m
    have c : chk 0 = 0 ∧ chk 1 = 1 ∧ chk 2 = 2 ∧ chk 3 = 1 ∧ chk 4 = 1 ∧ chs 2 = 0 := by simp [chk, chs]
    simp only [gbb, ebb, tps, c, a, b, vol, xl, xh, add_right_inj, show n ≠ nbh u + m by omega, show nbh u + n ≠ m by omega, if_false]
    exact ⟨congrArg₂ _ (by split <;> ring) (sum_eq fun _ _ => by simp only [e1]; congr 2; ring), (sum_eq fun _ _ => by simp only [e2]; congr 2; /-> x✝ : x✝¹ < nJ1  ⊢ (long) -/ ring)⟩
  have ss (t) : sgn t * sgn t = 1 := by unfold sgn; split <;> simp
  let c (t n) := bu u n * ip (β t n) e / (2 * vol u n)
  let q (j) := lc nB (qb u j) gB
  let X (t) := lc (nbh u) (c t) (β t)
  let p (t j) := ∑ n ∈ range (nbh u), c t n * uin u t n j
  let d (t j) := ∑ n ∈ range (nbh u), c t n * uof u t n j
  let a (j) := p 0 j + p 1 j
  have h1 := psd_QF (F.x1 u hu) a
  --> h1 : 0 ≤ QF nY a fun i j => (if i = j then 0.99998 else 0) - ∑ b ∈ range nB, qb u i b * qh u j b
  unfold qh at h1
  --> h1 : 0 ≤ QF nY a fun i j => (if i = j then 0.99998 else 0) - ∑ b ∈ range nB, qb u i b * (qb u j b * ggg u b b + 2 * ∑ c ∈ range b, qb u j c * ggg u b c)
  rw [QF_sub, QF_dl, QF_eq (k := fun i j => G1 u (q i) (q j)) fun i _ j _ => (halfq _ (G1_comm u) gB (ggg_eq u) nB (qb u i) (qb u j)).trans (by rw [G1_comm u (q j), two_mul]), QF_bil] at h1
  --> h1 : 0 ≤ ∑ i ∈ range nY, a i * 0.99998 * a i - ((G1 u) (lc nY a q)) (lc nY a q)
  have h2 (t) (ht : t < 2) : G1 u (X t) (X t) + 100000 * ∑ j ∈ range nY, d t j ^ 2 ≤ ip (X t) e + ∑ j ∈ range nY, p t j * p t j := by
    have h2 := psd_QF (F.bx u hu t ht) (c t)
    --> h2 : 0 ≤ QF (nbh u) (c t) fun n m => if m < n then 2 * bxm u t n m else if m = n then bxm u t n m else 0
    rw [QF_low (k := fun n m => (if n = m then bxd u t n else 0) - G1 u (β t n) (β t m) + ∑ j ∈ range nY, uin u t n j * uin u t m j)
      (fun n m => by by_cases e : n = m <;> [rw [e]; simp only [e, Ne.symm e, if_false, G1_comm u (β t n) (β t m), mul_comm]])
      fun n h m k => by
        --> n : ℕ;  h : n < nbh u;  m : ℕ;  k : m ≤ n
        --> ⊢ bxm u t n m = (if n = m then bxd u t n else 0) - ((G1 u) (β t n)) (β t m) + ∑ j ∈ range nY, uin u t n j * uin u t m j
        obtain ⟨x, y⟩ := gs h (k.trans_lt h)
        --> x : ((G1 u) (bB u (nbh u + n))) (bB u (nbh u + m)) = ((G1 u) (bB u n)) (bB u m)
        --> y : ((G1 u) (bB u n)) (bB u (nbh u + m)) = ((G1 u) (bB u (nbh u + n))) (bB u m)
        simp only [bxm, gbt, h, k, and_self, if_true, one_ne_zero, if_false, β]; rw [gbb_eq F hu (by omega) (by omega), gbb_eq F hu (by omega) (by omega)]; lin; rw [x, y]
        --> ⊢ (if n = m then bxd u t n else 0) - 2 * (((G1 u) (bB u n)) (bB u m) + sgn t * ((G1 u) (bB u (nbh u + n))) (bB u m)) + … = (if n = m then bxd u t n else 0) - (((G1 u) (bB u n)) (bB u m) + sgn t * ((G1 u) (bB u (nbh u + n))) (bB u m) + sgn t * (((G1 u) (bB u (nbh u + n))) (bB u m) + sgn t * ((G1 u) (bB u n)) (bB u m))) + ∑ j ∈ range nY, uin u t n j * uin u t m j
        linear_combination G1 u (bB u n) (bB u m) * ss t, QF_add, QF_sub, QF_dl, QF_bil, QF_gram] at h2
    --> h2 : 0 ≤ ∑ i ∈ range (nbh u), c t i * bxd u t i * c t i - ((G1 u) (lc (nbh u) (c t) (β t))) (lc (nbh u) (c t) (β t)) + ∑ k ∈ range nY, (∑ i ∈ range (nbh u), c t i * uin u t i k) * ∑ i ∈ range (nbh u), c t i * uin u t i k
    have : ∑ n ∈ range (nbh u), c t n * bxd u t n * c t n + 100000 * ∑ j ∈ range nY, d t j ^ 2 ≤ ip (X t) e := by
      grw [sum_le_sum (f := fun j => d t j ^ 2) fun j _ => sq_sum_le_card_mul_sum_sq]
      --> ⊢ … + 100000 * ∑ i ∈ range nY, ↑(#(range (nbh u))) * ∑ i_1 ∈ range (nbh u), (c t i_1 * uof u t i_1 i) ^ 2 ≤ (ip (X t)) e
      rw [← mul_sum, sum_comm, card_range, mul_sum, mul_sum, ← sum_add_distrib, lcL]; refine le_of_eq (sum_eq fun n _ => ?_)
      --> n : ℕ;  x✝ : n < nbh u
      --> ⊢ c t n * bxd u t n * c t n + 100000 * (↑(nbh u) * ∑ x ∈ range nY, (c t n * uof u t n x) ^ 2) = c t n * (ip (β t n)) e
      simp only [mul_pow, ← mul_sum, bxd]
      --> ⊢ c t n * (2 * vol u n / bu u n - 100000 * (↑(nbh u) * ∑ j ∈ range nY, uof u t n j ^ 2)) * c t n + 100000 * (↑(nbh u) * (c t n ^ 2 * ∑ i ∈ range nY, uof u t n i ^ 2)) = c t n * (ip (β t n)) e
      have : c t n * (2 * vol u n / bu u n) * c t n = c t n * ip (β t n) e := by simp only [c]; /-> ⊢ bu u n * (ip (β t n)) e / (2 * vol u n) * (2 * vol u n / bu u n) * (bu u n * (ip (β t n)) e / (2 * vol u n)) = bu u n * (ip (β t n)) e / (2 * vol u n) * (ip (β t n)) e -/ field_simp
      linear_combination this
    linarith
  have h3 : ip (lc nY a q) e = 0 := by
    rw [lcL]; refine sum_eq_zero fun j m => mul_eq_zero_of_right _ ?_
    --> j : ℕ;  m : j ∈ range nY  ⊢ (ip (q j)) e = 0
    rw [show q j = lc (j + 1) (x1 u j) (pB u) from (lc_lc _ _ _ _ _).symm, lcL]
    --> ⊢ ∑ b ∈ range (j + 1), x1 u j b * (ip (pB u b)) e = 0
    exact sum_eq_zero fun k l => mul_eq_zero_of_right _ (o k (by rw [mem_range] at m l; /-> m : j < nY;  k : ℕ;  l : k < j + 1  ⊢ k < nY -/ omega))
  have h4 : ip (X 0) e + ip (X 1) e = ∑ n ∈ range (nbx u), bu u n * (ip (bB u n) e ^ 2 / vol u n) := by
    rw [lcL, lcL, hn, sum_range_add, ← sum_add_distrib, ← sum_add_distrib]; refine sum_eq fun n h => ?_
    --> n : ℕ;  h : n < nbh u
    --> ⊢ c 0 n * (ip (β 0 n)) e + c 1 n * (ip (β 1 n)) e = … + bu u (nbh u + n) * ((ip (bB u (nbh u + n))) e ^ 2 / vol u (nbh u + n))
    rw [(mi n h).1, show vol u (nbh u + n) = vol u n by simp only [vol, mi n h]; ring]; simp only [c, β, sgn, if_true, one_ne_zero, if_false]; lin; /-> ⊢ bu u n * ((ip (bB u n)) e + 1 * (ip (bB u (nbh u + n))) e) / (2 * vol u n) * ((ip (bB u n)) e + 1 * (ip (bB u (nbh u + n))) e) + bu u n * ((ip (bB u n)) e + -1 * (ip (bB u (nbh u + n))) e) / (2 * vol u n) * ((ip (bB u n)) e + -1 * (ip (bB u (nbh u + n))) e) = … + bu u n * ((ip (bB u (nbh u + n))) e ^ 2 / vol u n) -/ ring
  have h5 : G1 u (X 0) (X 1) = 0 := by
    rw [lcL]; refine sum_eq_zero fun n h => mul_eq_zero_of_right _ ?_; rw [lcR]; refine sum_eq_zero fun m k => mul_eq_zero_of_right _ ?_
    --> n : ℕ;  h : n ∈ range (nbh u);  m : ℕ;  k : m ∈ range (nbh u)  ⊢ ((G1 u) (β 0 n)) (β 1 m) = 0
    obtain ⟨x, y⟩ := gs (mem_range.1 h) (mem_range.1 k); simp only [β, sgn, if_true, one_ne_zero, if_false]; lin; rw [x, y]; /-> x : ((G1 u) (bB u (nbh u + n))) (bB u (nbh u + m)) = ((G1 u) (bB u n)) (bB u m);  y : ((G1 u) (bB u n)) (bB u (nbh u + m)) = ((G1 u) (bB u (nbh u + n))) (bB u m)  ⊢ ((G1 u) (bB u n)) (bB u m) + 1 * ((G1 u) (bB u (nbh u + n))) (bB u m) + -1 * (((G1 u) (bB u (nbh u + n))) (bB u m) + 1 * ((G1 u) (bB u n)) (bB u m)) = 0 -/ ring
  have h6 (t j) : G1 u (X t) (q j) = p t j + d t j := by
    rw [lcL, ← sum_add_distrib]; refine sum_eq fun n h => ?_
    --> n : ℕ;  h : n < nbh u  ⊢ c t n * ((G1 u) (β t n)) (q j) = c t n * uin u t n j + c t n * uof u t n j
    have k (n) (h : n < nbx u) : ubq u n j = G1 u (bB u n) (q j) := by simp only [ubq, gbg_eq F hu h, q, lcR]
    rw [uof, k _ (by omega), k _ (by omega)]; simp only [β]; lin; /-> ⊢ c t n * (((G1 u) (bB u n)) (q j) + sgn t * ((G1 u) (bB u (nbh u + n))) (q j)) = c t n * uin u t n j + c t n * (((G1 u) (bB u n)) (q j) + sgn t * ((G1 u) (bB u (nbh u + n))) (q j) - uin u t n j) -/ ring
  have h7 : ∑ j ∈ range nY, a j * 0.99998 * a j + ∑ j ∈ range nY, p 0 j * p 0 j + ∑ j ∈ range nY, p 1 j * p 1 j ≤
      2 * G1 u (X 0) (lc nY a q) + 2 * G1 u (X 1) (lc nY a q) + 100000 * ∑ j ∈ range nY, d 0 j ^ 2 + 100000 * ∑ j ∈ range nY, d 1 j ^ 2 := by
    simp only [lcR _ nY, h6, mul_sum (range nY), ← sum_add_distrib]; refine sum_le_sum fun j _ => ?_
    --> j : ℕ;  x✝ : j ∈ range nY
    --> ⊢ a j * 0.99998 * a j + p 0 j * p 0 j + p 1 j * p 1 j ≤ 2 * (a j * (p 0 j + d 0 j)) + 2 * (a j * (p 1 j + d 1 j)) + 100000 * d 0 j ^ 2 + 100000 * d 1 j ^ 2
    have : p 0 j * p 1 j = 0 := by by_cases z : ypar u j = 0 <;> simp [p, uin, z]
    simp only [a]; /-> ⊢ (p 0 j + p 1 j) * 0.99998 * (p 0 j + p 1 j) + p 0 j * p 0 j + p 1 j * p 1 j ≤ 2 * ((p 0 j + p 1 j) * (p 0 j + d 0 j)) + 2 * ((p 0 j + p 1 j) * (p 1 j + d 1 j)) + 100000 * d 0 j ^ 2 + 100000 * d 1 j ^ 2 -/ linarith only [this, sq_nonneg (p 0 j + p 1 j + 100000 * d 0 j), sq_nonneg (p 0 j + p 1 j + 100000 * d 1 j)]
  refine ⟨X 0 + X 1 - lc nY a q, ?_⟩
  --> ⊢ … ≤ 2 * (ip (X 0 + X 1 - lc nY a q)) e - ((G1 u) (X 0 + X 1 - lc nY a q)) (X 0 + X 1 - lc nY a q)
  lin; simp only [G1_comm u (lc nY a q) (X _), G1_comm u (X 1) (X 0)]; /-> ⊢ … ≤ 2 * ((ip (X 0)) e + (ip (X 1)) e - (ip (lc nY a q)) e) - (((G1 u) (X 0)) (X 0) + ((G1 u) (X 0)) (X 1) - ((G1 u) (X 0)) (lc nY a q) + (((G1 u) (X 0)) (X 1) + ((G1 u) (X 1)) (X 1) - ((G1 u) (X 1)) (lc nY a q)) - (((G1 u) (X 0)) (lc nY a q) + ((G1 u) (X 1)) (lc nY a q) - ((G1 u) (lc nY a q)) (lc nY a q))) -/ linarith only [h1, h2 0 (by simp), h2 1 (by simp), h3, h4, h5, h7]
lemma stage1 (e : NI Space) (o : ∀ m < nY, ip (pB u m) (io e) = 0) (Y : LC) :
    (1 + tht u) * ∑ a ∈ range 3, Zn a * Vf (Rn a) (io e) (io e) + (2 * lp2 Y (ft (io e)) - bm2.form Y Y) ≤ Tf e e - eps u * ip (io e) (io e) + lam u * Af (io e) (io e) := by
  obtain ⟨-, -, t, s, cp⟩ := F.par u hu
  --> t : 0 < tht u;  s : 0 < shr u;  cp : 0 < cap
  obtain ⟨χ, h1⟩ := boxdual F hu _ o
  --> χ : BD Space
  --> h1 : ∑ n ∈ range (nbx u), bu u n * ((ip (bB u n)) (io e) ^ 2 / vol u n) ≤ 2 * (ip χ) (io e) - ((G1 u) χ) χ
  have h2 := sym_dual (bm1 u) bm2 _ _ _ (fun p => symb F hu (KK_pos p) (cos_le_one _) (neg_one_le_cos _) (cs_ge p)) e (ft χ) Y
  --> h2 : 2 * (lp2 (ft χ)) (ft (io e)) - (⋯.form (ft χ)) (ft χ) + (2 * (lp2 Y) (ft (io e)) - (bm2.form Y) Y) ≤ kco u * (Tf e) e + (-eps u - flo u) * (ip (io e)) (io e) + lam u * (Af (io e)) (io e)
  rw [ft_ip, show (bm1 u).form (ft χ) (ft χ) = G1 u χ χ from rfl, kco] at h2
  --> h2 : 2 * (ip χ) (io e) - ((G1 u) χ) χ + … ≤ (1 - shr u - 12 * cap * (1 + tht u)) * (Tf e) e + … + lam u * (Af (io e)) (io e)
  have I (n) {g : Space → ℝ} (h : Bd g) : HasI (fun x => bB u n x * g x) (∫ x, bB u n x * g x) := ⟨((bB u n).bd.mul h).int, rfl⟩
  have h3 := ((HasI.sum (range 3) fun a => ((ok_cap (Rn a) cp).hasI (io e) (io e)).cmul (Zn a)).cmul (1 + tht u)).le
    (((ip_hasI (io e) (io e)).cmul (flo u)).add (.sum (range (nbx u)) fun n => (I n ((io e).bd.mul (io e).bd)).cmul (bu u n))) fun x => by
      --> x : Space
      --> ⊢ (1 + tht u) * ∑ i ∈ range 3, Zn i * (1 / max cap ‖x - Rn i‖ * (↑(io e) x * ↑(io e) x)) ≤ flo u * (↑(io e) x * ↑(io e) x) + ∑ i ∈ range (nbx u), bu u i * (↑(bB u i) x * (↑(io e) x * ↑(io e) x))
      have := mul_le_mul_of_nonneg_right (cover F hu x) (mul_self_nonneg (io e x))
      --> this : ((1 + tht u) * ∑ a ∈ range 3, Zn a * (1 / max cap ‖x - Rn a‖)) * (↑(io e) x * ↑(io e) x) ≤ (flo u + ∑ n ∈ range (nbx u), bu u n * ↑(bB u n) x) * (↑(io e) x * ↑(io e) x)
      rw [add_mul (flo u)] at this; /-> this : … ≤ flo u * (↑(io e) x * ↑(io e) x) + (∑ n ∈ range (nbx u), bu u n * ↑(bB u n) x) * (↑(io e) x * ↑(io e) x) -/ simpa only [mul_assoc, sum_mul] using this
  --> h3 : (1 + tht u) * ∑ i ∈ range 3, Zn i * (⋯.form (io e)) (io e) ≤ flo u * (ip (io e)) (io e) + ∑ i ∈ range (nbx u), bu u i * ∫ (x : Space), ↑(bB u i) x * (↑(io e) x * ↑(io e) x)
  have h4 := (HasI.sum (range (nbx u)) fun n => I n (Bd.sum univ fun i => (dd (ax i) e).bd.mul (dd (ax i) e).bd)).le (HasI.sum univ fun i => ip_hasI (dd (ax i) e) (dd (ax i) e)) fun x => by
    --> x : Space
    --> ⊢ ∑ i ∈ range (nbx u), ↑(bB u i) x * ∑ i, ↑((dd (ax i)) e) x * ↑((dd (ax i)) e) x ≤ ∑ i, ↑((dd (ax i)) e) x * ↑((dd (ax i)) e) x
    rw [← sum_mul]; refine mul_le_of_le_one_left (sum_nonneg fun _ _ => mul_self_nonneg _) ?_
    --> ⊢ ∑ i ∈ range (nbx u), ↑(bB u i) x ≤ 1
    simp only [bB, bxf_ap, sum_boole, Nat.cast_le_one, card_le_one, mem_filter, mem_range]
    --> ⊢ ∀ (a : ℕ), a < nbx u ∧ InB (xl u a) (xh u a) x → ∀ (b : ℕ), b < nbx u ∧ InB (xl u b) (xh u b) x → a = b
    exact fun a p b q => le_antisymm (not_lt.1 fun l => bx_dis F hu p.1 l x p.2 q.2) (not_lt.1 fun l => bx_dis F hu q.1 l x q.2 p.2)
  --> h4 : ∑ i ∈ range (nbx u), ∫ (x : Space), ↑(bB u i) x * ∑ i, ↑((dd (ax i)) e) x * ↑((dd (ax i)) e) x ≤ ∑ i, (ip ((dd (ax i)) e)) ((dd (ax i)) e)
  have h5 : ∑ n ∈ range (nbx u), (bu u n * (∫ x, bB u n x * (io e x * io e x)) - bu u n * (ip (bB u n) (io e) ^ 2 / vol u n)) ≤ shr u * Tf e e := by
    rw [Tf_ap]; grw [← h4]; rw [mul_sum, mul_sum]; refine sum_le_sum fun n m => ?_
    --> n : ℕ;  m : n ∈ range (nbx u)
    --> ⊢ … - … ≤ shr u * (1 / 2 * ∫ (x : Space), ↑(bB u n) x * ∑ i, ↑((dd (ax i)) e) x * ↑((dd (ax i)) e) x)
    have b := F.box u hu n (mem_range.1 m); have := (b 0 (by simp)).1
    --> b : ∀ k < 3, 0 < bu u n ∧ xl u n k < xh u n k ∧ 2 * bu u n / shr u * (xh u n k - xl u n k) ^ 2 < pie ^ 2
    --> this : 0 < bu u n
    unfold bB; grw [← poinc3 (k := 2 * bu u n / shr u) (by positivity) (fun k l => (b k l).2) e]
    --> ⊢ (bu u n * ∫ (x : Space), ↑(bxf (xl u n) (xh u n)) x * (↑(io e) x * ↑(io e) x)) - bu u n * ((ip (bxf (xl u n) (xh u n))) (io e) ^ 2 / vol u n) ≤ shr u * (1 / 2 * (2 * bu u n / shr u * ((∫ (x : Space), ↑(bxf (xl u n) (xh u n)) x * (↑(io e) x * ↑(io e) x)) - (ip (bxf (xl u n) (xh u n))) (io e) ^ 2 / ((xh u n 0 - xl u n 0) * ((xh u n 1 - xl u n 1) * (xh u n 2 - xl u n 2))))))
    rw [← mul_sub, vol, ← mul_assoc (1 / 2), ← mul_assoc (shr u)]; refine le_of_eq (congrArg (· * _) ?_); /-> ⊢ bu u n = shr u * (1 / 2 * (2 * bu u n / shr u)) -/ field_simp
  have h6 : ∑ a ∈ range 3, Zn a * Vf (Rn a) (io e) (io e) ≤ 12 * cap * Tf e e + ∑ a ∈ range 3, Zn a * (ok_cap (Rn a) cp).form (io e) (io e) := by
    simp only [sum3, Zn]; norm_num only [if_true, if_false]; /-> ⊢ 4 * ((Vf (Rn 0)) (io e)) (io e) + 1 * ((Vf (Rn 1)) (io e)) (io e) + 1 * ((Vf (Rn 2)) (io e)) (io e) ≤ 12 * cap * (Tf e) e + (4 * (⋯.form (io e)) (io e) + 1 * (⋯.form (io e)) (io e) + 1 * (⋯.form (io e)) (io e)) -/ linarith [hardy e (Rn 0) cp, hardy e (Rn 1) cp, hardy e (Rn 2) cp]
  rw [sum_sub_distrib] at h5; grw [h6]; /-> h5 : (∑ x ∈ range (nbx u), bu u x * ∫ (x_1 : Space), ↑(bB u x) x_1 * (↑(io e) x_1 * ↑(io e) x_1)) - ∑ x ∈ range (nbx u), bu u x * ((ip (bB u x)) (io e) ^ 2 / vol u x) ≤ shr u * (Tf e) e  ⊢ (1 + tht u) * (12 * cap * (Tf e) e + ∑ a ∈ range 3, Zn a * (⋯.form (io e)) (io e)) + … ≤ … -/ linarith
end
end
end

/-! ## One electron: the Schur complement -/
section
open MeasureTheory Finset Filter Topology Real Numerics
noncomputable section

def OO (u : ℕ) : Op := ⟨nF, eN, fun k => muu u • oB k, fun f => by
  --> ⊢ ∑ k ∈ range nF, (ip (muu u • oB k)) f * (ip f) (io (eN k)) = 0
  have := QF_eq (n := nF) (x := fun k => ip (eB k) f) (m := fun k l => muu u * oo k l) (k := fun _ _ => 0) fun i _ j _ => by simp only [oo]; /-> i : ℕ;  x✝¹ : i < nF;  j : ℕ;  x✝ : j ≤ i  ⊢ muu u * (om i j - om j i) + muu u * (om j i - om i j) = 0 + 0 -/ ring
  --> this : (QF nF (fun k => (ip (eB k)) f) fun k l => muu u * oo k l) = QF nF (fun k => (ip (eB k)) f) fun x x_1 => 0
  simp only [QF, mul_zero, zero_mul, sum_const_zero] at this
  --> this : ∑ x ∈ range nF, ∑ x_1 ∈ range nF, (ip (eB x)) f * (muu u * oo x x_1) * (ip (eB x_1)) f = 0
  rw [← this]; lin; simp only [oB, lcL, io_eN, ip_comm f, mul_sum, sum_mul]; /-> ⊢ ∑ x ∈ range nF, ∑ i ∈ range nF, muu u * (oo x i * (ip (eB i)) f) * (ip (eB x)) f = ∑ x ∈ range nF, ∑ x_1 ∈ range nF, (ip (eB x)) f * (muu u * oo x x_1) * (ip (eB x_1)) f -/ exact sum_eq fun _ _ => sum_eq fun _ _ => by ring⟩
def aT (i : ℕ) : LC := atom (gv_pos (i / 3)) (gC (i / 3)) (i % 3)
lemma aT0 (b) : aT (3 * b) = ft (gB b) := by simp [aT, atom0, gB, gN]
lemma g2a_eq (i j) : g2a i j = bm2.form (aT i) (aT j) := by
  have a {k} (h : k < 3) (b c s) : HasI (fun p => (d20 + ∑ j ∈ range nJ2, exp (-(w2 j * KK p)) * d2a j) * (KK p ^ k * exp (-((gv b + gv c) * KK p))) * cs (gC b - gC c + shf s) p) (g2f k b c s) := by
    have v := add_pos (gv_pos b) (gv_pos c)
    --> v : 0 < gv b + gv c
    simp only [g2f, gd_eq, fnk_eq]
    --> ⊢ HasI … (d20 * NdK k (gv b + gv c) (‖gC b - gC c + shf s‖ ^ 2) + ∑ x ∈ range nJ2, d2a x * NdK k (w2 x + (gv b + gv c)) (‖gC b - gC c + shf s‖ ^ 2))
    refine (((mom h v _).cmul _).add (.sum _ fun j => (mom h (add_pos (exp_pos _) v) _).cmul _)).congr fun p => ?_
    --> p : Space
    --> ⊢ d20 * (KK p ^ k * cs (gC b - gC c + shf s) p * rexp (-((gv b + gv c) * KK p))) + ∑ i ∈ range nJ2, d2a i * (KK p ^ k * cs (gC b - gC c + shf s) p * rexp (-((rexp (v2 i) + (gv b + gv c)) * KK p))) = …
    simp only [add_mul, sum_mul, neg_add, exp_add, w2]; exact congrArg₂ _ (by ring) (sum_eq fun _ _ => by ring)
  have e {k n} (h : k < 3) (l : n < 3) (b c) : HasI (fun p => (d20 + ∑ j ∈ range nJ2, exp (-(w2 j * KK p)) * d2a j) * (KK p ^ k * exp (-((gv b + gv c) * KK p))) * (cs sv p ^ n * cs (gC b - gC c + shf 0) p)) (g2c k n b c) := by
    have a := a h b c
    --> a : ∀ (s : ℝ), HasI (fun p => (d20 + ∑ j ∈ range nJ2, rexp (-(w2 j * KK p)) * d2a j) * (KK p ^ k * rexp (-((gv b + gv c) * KK p))) * cs (gC b - gC c + shf s) p) (g2f k b c s)
    interval_cases n
    --> l : 0 < 3  ⊢ HasI (fun p => … * (cs sv p ^ 0 * cs (gC b - gC c + shf 0) p)) (g2c k 0 b c)
    · exact (a 0).congr fun _ => by ring
    --> l : 1 < 3  ⊢ HasI (fun p => … * (cs sv p ^ 1 * cs (gC b - gC c + shf 0) p)) (g2c k 1 b c)
    · convert ((a 1.5).add (a (-1.5))).cmul (1 / 2) using 1
      --> ⊢ … = fun x => 1 / 2 * ((d20 + ∑ j ∈ range nJ2, rexp (-(w2 j * KK x)) * d2a j) * (KK x ^ k * rexp (-((gv b + gv c) * KK x))) * cs (gC b - gC c + shf 1.5) x + (d20 + ∑ j ∈ range nJ2, rexp (-(w2 j * KK x)) * d2a j) * (KK x ^ k * rexp (-((gv b + gv c) * KK x))) * cs (gC b - gC c + shf (-1.5)) x)
      · funext p; rw [pow_one, cs_mul, zero_add, zero_sub]; /-> p : Space  ⊢ … * ((cs (gC b - gC c + shf 1.5) p + cs (gC b - gC c + shf (-1.5)) p) / 2) = 1 / 2 * ((d20 + ∑ j ∈ range nJ2, rexp (-(w2 j * KK p)) * d2a j) * (KK p ^ k * rexp (-((gv b + gv c) * KK p))) * cs (gC b - gC c + shf 1.5) p + (d20 + ∑ j ∈ range nJ2, rexp (-(w2 j * KK p)) * d2a j) * (KK p ^ k * rexp (-((gv b + gv c) * KK p))) * cs (gC b - gC c + shf (-1.5)) p) -/ ring
      --> ⊢ g2c k 1 b c = 1 / 2 * (g2f k b c 1.5 + g2f k b c (-1.5))
      · simp [g2c]; /-> ⊢ (g2f k b c 1.5 + g2f k b c (-1.5)) / 2 = 2⁻¹ * (g2f k b c 1.5 + g2f k b c (-1.5)) -/ ring
    --> l : 2 < 3  ⊢ HasI (fun p => … * (cs sv p ^ 2 * cs (gC b - gC c + shf 0) p)) (g2c k 2 b c)
    · convert (((a 3).add ((a 0).cmul 2)).add (a (-3))).cmul (1 / 4) using 1
      · funext p; rw [pow_two, mul_assoc (cs _ _), cs_mul, mul_div_assoc' (cs _ _), mul_add (cs _ _), cs_mul, cs_mul]; norm_num only; /-> p : Space  ⊢ (long) -/ ring
      --> ⊢ g2c k 2 b c = 1 / 4 * (g2f k b c 3 + 2 * g2f k b c 0 + g2f k b c (-3))
      · simp [g2c]; /-> ⊢ (g2f k b c 3 + 2 * g2f k b c 0 + g2f k b c (-3)) / 4 = 4⁻¹ * (g2f k b c 3 + 2 * g2f k b c 0 + g2f k b c (-3)) -/ ring
  refine (e (by omega) (by omega) _ _).eq (bm2.hasI _ _) fun p => ?_
  --> p : Space
  --> ⊢ (d20 + ∑ j ∈ range nJ2, rexp (-(w2 j * KK p)) * d2a j) * (KK p ^ (i % 3 % 2 + j % 3 % 2) * rexp (-((gv (i / 3) + gv (j / 3)) * KK p))) * (cs sv p ^ (i % 3 / 2 + j % 3 / 2) * cs (gC (i / 3) - gC (j / 3) + shf 0) p) = (d20 + ∑ j ∈ range nJ2, rexp (-(w2 j * KK p)) * d2a j) * inner ℝ ((aT i).f p) ((aT j).f p)
  simp only [aT, atom_ap, real_inner_smul_left, inner_smul_right, ph_inner, shf_zero, add_zero, add_mul (gv _), neg_add, exp_add]; /-> ⊢ … * (KK p ^ (i % 3 % 2 + j % 3 % 2) * (rexp (-(gv (i / 3) * KK p)) * rexp (-(gv (j / 3) * KK p)))) * (cs sv p ^ (i % 3 / 2 + j % 3 / 2) * cs (gC (i / 3) - gC (j / 3)) p) = … * (KK p ^ (j % 3 % 2) * cs sv p ^ (j % 3 / 2) * rexp (-(gv (j / 3) * KK p)) * (KK p ^ (i % 3 % 2) * cs sv p ^ (i % 3 / 2) * rexp (-(gv (i / 3) * KK p)) * cs (gC (i / 3) - gC (j / 3)) p)) -/ ring
def VT : Bil H1 := ∑ a ∈ range 3, Zn a • Vf (Rn a)
lemma VT_ap (f g) : VT f g = ∑ a ∈ range 3, Zn a * Vf (Rn a) f g := by unfold VT; /-> ⊢ ((∑ a ∈ range 3, Zn a • Vf (Rn a)) f) g = ∑ a ∈ range 3, Zn a * ((Vf (Rn a)) f) g -/ lin
lemma VT_comm (f g) : VT f g = VT g f := by simp only [VT_ap, Vf, Ok.comm _ f]
def HH (u : ℕ) : Bil (NI Space) := Tf - VT.compl₁₂ io io - eps u • ip.compl₁₂ io io
lemma HH_ap (u f g) : HH u f g = Tf f g - VT (io f) (io g) - eps u * ip (io f) (io g) := rfl
attribute [irreducible] VT HH
lemma HH_comm (u f g) : HH u f g = HH u g f := by rw [HH_ap, HH_ap, Tf_comm, VT_comm, ip_comm]
lemma gV_eq (b c) : gV b c = VT (gB b) (gB c) := by simp only [gV, g1_eq, VT_ap, zn_eq]
lemma gH_eq (u b c) : gH u b c = HH u (gN b) (gN c) := by rw [gH, gT_eq, gV_eq, gS_eq, HH_ap]; /-> ⊢ (Tf (gN b)) (gN c) - (VT (gB b)) (gB c) - eps u * (ip (gB b)) (gB c) = (Tf (gN b)) (gN c) - (VT (io (gN b))) (io (gN c)) - eps u * (ip (io (gN b))) (io (gN c)) -/ rfl
def yN (u w m : ℕ) : NI Space := lc nB (yc u w m) gN
def yB (u w m : ℕ) : H1 := lc nB (yc u w m) gB
lemma io_yN (u w m) : io (yN u w m) = yB u w m := map_lc _ _ _ _
def tB (u m : ℕ) : H1 := lc nB (yt u m) gB
def cL (u m : ℕ) : LC := lc (3 * nB) (cf u m) aT
lemma sY_eq (u m b) : sY u m b = ip (gB b) (yB u 3 m) := by simp [sY, yB, lcR, gS_eq, yc]
lemma bM_eq (u m p) : bM u m p = ip (pB u p) (yB u 3 m) := by simp only [bM, sY_eq, pB, lcL]
lemma lc_eB (F : Facts) {V : Type} [AddCommGroup V] [Module ℝ V] (p) (g : ℕ → V) : lc nB (cb p) g = lc nM (cb p) g := by
  rw [lc_cb (nq_le F p), lc_cb ((nq_le F p).trans F.sz.2.2.2.1)]
lemma pB_eq (F : Facts) (u) {p} (h : p < nM) : pB u p = eB p := by rw [eB, ← lc_eB F]; /-> ⊢ pB u p = lc nB (cb p) gB -/ simp only [pB, lc, pb, if_pos h]
lemma ap_eq (F : Facts) (u m) : (OO u).ap (yB u 3 m) = lc nF (oY u m) eN := sum_eq fun k _ => by
  --> ⊢ (ip ((OO u).g k)) (yB u 3 m) • (OO u).f k = oY u m k • eN k
  simp only [OO, oY, oB]; lin; rw [lcL]; congr 2; /-> ⊢ ∑ b ∈ range nF, oo k b * (ip (eB b)) (yB u 3 m) = ∑ l ∈ range nF, oo k l * bM u m l -/ exact sum_eq fun l h => by rw [bM_eq, pB_eq F u (by have := F.sz; /-> l : ℕ;  h : l < nF;  this : nF ≤ nI ∧ nI ≤ nM ∧ nIn ≤ nM ∧ nM ≤ nB ∧ 7 ≤ nW ∧ nM ≤ nY  ⊢ l < nM -/ omega)]
lemma y4_eq (F : Facts) (u m) : yN u 4 m = yN u 3 m + (OO u).ap (yB u 3 m) := by
  rw [ap_eq F, show eN = fun p => lc nB (cb p) gN from funext fun p => (lc_eB F p _).symm, lc_lc]; /-> ⊢ yN u 4 m = yN u 3 m + lc nB (fun b => ∑ i ∈ range nF, oY u m i * cb i b) gN -/ simp [yN, lc, yc, add_smul, sum_add_distrib]
lemma cL_ip (u m) (e : NI Space) (o : ∀ m < nY, ip (pB u m) (io e) = 0) :
    lp2 (cL u m) (ft (io e)) = Tf (yN u 4 m) e - eps u * ip (yB u 4 m) (io e) - ip (tB u m) (io e) + lam u * Af (yB u 3 m) (io e) := by
  have s (f : ℕ → ℝ) (n) : ∑ i ∈ range (3 * n), f i = ∑ b ∈ range n, (f (3 * b) + f (3 * b + 1) + f (3 * b + 2)) := by
    induction n with
    --> ⊢ ∑ i ∈ range (3 * 0), f i = ∑ b ∈ range 0, (f (3 * b) + f (3 * b + 1) + f (3 * b + 2))
    | zero => rfl
    --> ih : ∑ i ∈ range (3 * n), f i = ∑ b ∈ range n, (f (3 * b) + f (3 * b + 1) + f (3 * b + 2))
    --> ⊢ ∑ i ∈ range (3 * (n + 1)), f i = ∑ b ∈ range (n + 1), (f (3 * b) + f (3 * b + 1) + f (3 * b + 2))
    | succ n ih => rw [Nat.mul_succ, sum_range_add, sum3, ih, sum_range_succ]; /-> ⊢ ∑ b ∈ range n, … + (f (3 * n + 0) + f (3 * n + 1) + f (3 * n + 2)) = ∑ x ∈ range n, (f (3 * x) + f (3 * x + 1) + f (3 * x + 2)) + (f (3 * n) + f (3 * n + 1) + f (3 * n + 2)) -/ rfl
  have z : ip (lc nY (kapd u m) (pB u)) (io e) = 0 := by rw [lcL]; /-> ⊢ ∑ b ∈ range nY, kapd u m b * (ip (pB u b)) (io e) = 0 -/ exact sum_eq_zero fun p h => by rw [o p (mem_range.1 h), mul_zero]
  unfold pB at z; rw [lc_lc, lcL] at z
  --> z : ∑ b ∈ range nB, (∑ i ∈ range nY, kapd u m i * pb u i b) * (ip (gB b)) (io e) = 0
  rw [cL, lcL, s, ← sub_zero (_ + lam u * _), ← z]; simp only [yN, yB, tB, lcL, mul_sum (range nB), ← sum_sub_distrib, ← sum_add_distrib]
  --> ⊢ ∑ b ∈ range nB, (cf u m (3 * b) * (lp2 (aT (3 * b))) (ft (io e)) + cf u m (3 * b + 1) * (lp2 (aT (3 * b + 1))) (ft (io e)) + cf u m (3 * b + 2) * (lp2 (aT (3 * b + 2))) (ft (io e))) = ∑ x ∈ range nB, (yc u 4 m x * (Tf (gN x)) e - eps u * (yc u 4 m x * (ip (gB x)) (io e)) - yt u m x * (ip (gB x)) (io e) + lam u * (yc u 3 m x * (Af (gB x)) (io e)) - (∑ i ∈ range nY, kapd u m i * pb u i x) * (ip (gB x)) (io e))
  refine sum_eq fun b _ => ?_
  --> b : ℕ;  x✝ : b < nB
  --> ⊢ … + … = yc u 4 m b * (Tf (gN b)) e - eps u * (yc u 4 m b * (ip (gB b)) (io e)) - yt u m b * (ip (gB b)) (io e) + lam u * (yc u 3 m b * (Af (gB b)) (io e)) - (∑ i ∈ range nY, kapd u m i * pb u i b) * (ip (gB b)) (io e)
  rw [aT0, ft_ip]; simp [aT, cf, show (3 * b + 1) / 3 = b by omega, show (3 * b + 2) / 3 = b by omega, atom1, atom2, gB, gN]; ring
lemma s2a_eq (F : Facts) (u x) : QF nY x (s2a u) = 2 * HH u (lc nY x (yN u 3)) (lc nY x (yN u 4)) - HH u (lc nY x (yN u 3)) (lc nY x (yN u 3)) + lam u * Af (lc nY x (yB u 3)) (lc nY x (yB u 3))
    - 1 / tht u * (VT (lc nY x (yB u 4)) (lc nY x (yB u 4)) + (Zn 0 * Rf (Rn 0) (lc nY x (yB u 0)) (lc nY x (yB u 0)) + Zn 1 * Rf (Rn 1) (lc nY x (yB u 1)) (lc nY x (yB u 1))
      + Zn 2 * Rf (Rn 2) (lc nY x (yB u 2)) (lc nY x (yB u 2))) - 2 * ip (lc nY x (tB u)) (lc nY x (yB u 4))) - bm2.form (lc nY x (cL u)) (lc nY x (cL u))
    - ∑ p ∈ range nM, ∑ q ∈ range nM, kk u p q * (ip (eB p) (lc nY x (yB u 3)) * ip (eB q) (lc nY x (yB u 3))) := by
  obtain ⟨K, hK⟩ : ∃ K : Bil H1, ∀ f g, K f g = ∑ p ∈ range nM, ∑ q ∈ range nM, kk u p q * (ip (eB p) f * ip (eB q) g) :=
    ⟨∑ p ∈ range nM, ∑ q ∈ range nM, kk u p q • (LinearMap.mul ℝ ℝ).compl₁₂ (ip (eB p)) (ip (eB q)), fun _ _ => by lin; /-> x✝¹ x✝ : H1  ⊢ ∑ x ∈ range nM, ∑ x_1 ∈ range nM, kk u x x_1 * (((LinearMap.mul ℝ ℝ).compl₁₂ (ip (eB x)) (ip (eB x_1))) x✝¹) x✝ = ∑ p ∈ range nM, ∑ q ∈ range nM, kk u p q * ((ip (eB p)) x✝¹ * (ip (eB q)) x✝) -/ rfl⟩
  rw [← hK]; simp only [← QF_bil, ← QF_mul, ← QF_add, ← QF_sub]; refine QF_eq fun i _ j _ => ?_
  --> i : ℕ;  x✝¹ : i < nY;  j : ℕ;  x✝ : j ≤ i  ⊢ (long)
  have q (w) (B : Bil H1) (s : ∀ f g, B f g = B g f) (h : ∀ b, ∀ c ≤ b, gQ u w b c = B (gB b) (gB c)) : yq u w i j + yq u w j i = B (yB u w i) (yB u w j) + B (yB u w j) (yB u w i) :=
    (halfq B s gB h nB (yc u w i) (yc u w j)).trans (by rw [s (yB u w j), two_mul]; /-> w : ℕ;  B : Bil H1;  s : ∀ (f g : H1), (B f) g = (B g) f;  h : ∀ (b c : ℕ), c ≤ b → gQ u w b c = (B (gB b)) (gB c)  ⊢ (B (lc nB (yc u w i) gB)) (lc nB (yc u w j) gB) + (B (lc nB (yc u w i) gB)) (lc nB (yc u w j) gB) = (B (yB u w i)) (yB u w j) + (B (yB u w i)) (yB u w j) -/ rfl)
  have q0 (w) (h : w < 3) := q w (Rf (Rn w)) (Ok.comm _) fun b c l => by simp only [gQ, l, h, if_true, g1_eq]
  --> q0 : ∀ w < 3, yq u w i j + yq u w j i = ((Rf (Rn w)) (yB u w i)) (yB u w j) + ((Rf (Rn w)) (yB u w j)) (yB u w i)
  --> ⊢ (long)
  have q4 := q 4 VT VT_comm fun b c l => by simp [gQ, l, gV_eq]
  --> q4 : yq u 4 i j + yq u 4 j i = (VT (yB u 4 i)) (yB u 4 j) + (VT (yB u 4 j)) (yB u 4 i)  ⊢ (long)
  have q3 : yq u 3 i j + yq u 3 j i = 2 * (HH u (yN u 3 i) (yN u 3 j) + lam u * Af (io (yN u 3 i)) (io (yN u 3 j))) :=
    halfq (HH u + lam u • Af.compl₁₂ io io) (fun f g => by simp [HH_comm u f, Af_comm (io f)]) gN (A := gQ u 3) (fun b c l => by simp [gQ, l, gH_eq, gA_eq, gB]) nB (yc u 3 i) (yc u 3 j)
  have q5 : ∑ b ∈ range (3 * nB), cf u i b * cfh u j b + ∑ b ∈ range (3 * nB), cf u j b * cfh u i b = 2 * bm2.form (cL u i) (cL u j) :=
    halfq bm2.form bm2.comm aT (A := gAA) (fun b c l => by rw [gAA, if_pos l, g2a_eq]) _ (cf u i) (cf u j)
  have r (i j) : 2 * (∑ k ∈ range nF, oY u j k * yE u i k + (∑ b ∈ range nB, yt u i b * sY u j b) / tht u) - ∑ p ∈ range nM, bM u i p * kB u j p =
      2 * (HH u (yN u 3 i) (yN u 4 j) - HH u (yN u 3 i) (yN u 3 j) + ip (tB u i) (yB u 4 j) / tht u) - K (yB u 3 i) (yB u 3 j) := by
    congr 1
    --> ⊢ 2 * (∑ k ∈ range nF, oY u j k * yE u i k + (∑ b ∈ range nB, yt u i b * sY u j b) / tht u) = 2 * (((HH u) (yN u 3 i)) (yN u 4 j) - ((HH u) (yN u 3 i)) (yN u 3 j) + (ip (tB u i)) (yB u 4 j) / tht u)
    · have a (k) : yE u i k = HH u (yN u 3 i) (eN k) + ip (tB u i) (eB k) / tht u := by
        rw [yE, yN, tB, lcL, lcL]; /-> ⊢ ∑ b ∈ range nB, ya u 3 i b * hE u k b + (∑ b ∈ range nB, yt u i b * sG b k) / tht u = ∑ b ∈ range nB, yc u 3 i b * ((HH u) (gN b)) (eN k) + (∑ b ∈ range nB, yt u i b * (ip (gB b)) (eB k)) / tht u -/ simp [hE, gH_eq, sG_eq, eN, lcR, yc]
      rw [← io_yN u 4, y4_eq F, ap_eq F]; lin; rw [map_lc io, io_yN, lcR, lcR]; simp only [a, io_eN, sY_eq, ← lcL, ← tB.eq_1, mul_add, sum_add_distrib, mul_div_assoc', ← sum_div]; /-> ⊢ 2 * ∑ x ∈ range nF, oY u j x * ((HH u) (yN u 3 i)) (eN x) + (2 * ∑ i_1 ∈ range nF, oY u j i_1 * (ip (tB u i)) (eB i_1)) / tht u + 2 * (ip (tB u i)) (yB u 3 j) / tht u = 2 * (((HH u) (yN u 3 i)) (yN u 3 j) + ∑ x ∈ range nF, oY u j x * ((HH u) (yN u 3 i)) (eN x) - ((HH u) (yN u 3 i)) (yN u 3 j)) + (2 * (ip (tB u i)) (yB u 3 j) + 2 * ∑ x ∈ range nF, oY u j x * (ip (tB u i)) (eB x)) / tht u -/ ring
    --> ⊢ ∑ p ∈ range nM, bM u i p * kB u j p = (K (yB u 3 i)) (yB u 3 j)
    · rw [hK]; refine sum_eq fun p a => ?_; rw [kB, mul_sum]; refine sum_eq fun q b => ?_; rw [bM_eq, bM_eq, pB_eq F u a, pB_eq F u b]; /-> p : ℕ;  a : p < nM;  q : ℕ;  b : q < nM  ⊢ (ip (eB p)) (yB u 3 i) * (kk u p q * (ip (eB q)) (yB u 3 j)) = kk u p q * ((ip (eB p)) (yB u 3 i) * (ip (eB q)) (yB u 3 j)) -/ ring
  simp only [io_yN] at q3; simp only [s2a, r, sum3, zn_eq, HH_comm u (yN u 3 j) (yN u 3 i), Af_comm (yB u 3 j) (yB u 3 i), bm2.comm (cL u j) (cL u i)]
  --> q3 : yq u 3 i j + yq u 3 j i = 2 * (((HH u) (yN u 3 i)) (yN u 3 j) + lam u * (Af (yB u 3 i)) (yB u 3 j))
  --> ⊢ (long)
  linear_combination q3 - q5 - 1 / tht u * (q4 + Zn 0 * q0 0 (by simp) + Zn 1 * q0 1 (by simp) + Zn 2 * q0 2 (by simp))
lemma lB_R (B : H1 →ₗ[ℝ] ℝ) (z) : B (lB z) = B (gB (nB + z)) - ∑ p ∈ range nM, cpi z p * B (eB p) := by rw [lB, map_sub, lcR]
lemma s2b_eq (u z m) : s2b u z m = 2 * (bm2.form (ft (lB z)) (cL u m) - ip (lB z) (yB u 3 m)) := by
  obtain ⟨B, hB⟩ : ∃ B : H1 →ₗ[ℝ] ℝ, ∀ f, B f = bm2.form (ft f) (cL u m) - ip f (yB u 3 m) := ⟨bm2.form.flip (cL u m) ∘ₗ ft - ip.flip (yB u 3 m), fun _ => rfl⟩
  have a (b) (h : b < nM ∨ nB ≤ b) : gX u b m - sY u m b = B (gB b) := by simp only [gX, gGA, if_pos h, g2a_eq, aT0, hB, sY_eq, cL, lcR]
  rw [← hB, s2b, lB_R, a _ (by omega)]; congr 2; refine sum_eq fun p _ => congrArg _ ?_
  --> p : ℕ;  x✝ : p < nM  ⊢ xE u m p = B (eB p)
  rw [← eB_R]; /-> ⊢ xE u m p = ∑ b ∈ range nM, cb p b * B (gB b) -/ exact sum_eq fun b h => by rw [a b (.inl h)]
lemma gLL_eq (z y) : gLL (max z y) (min z y) = bm2.form (ft (lB z)) (ft (lB y)) := by
  wlog h : y ≤ z
  --> this : ∀ (z y : ℕ), y ≤ z → gLL (max z y) (min z y) = (bm2.form (ft (lB z))) (ft (lB y));  h : ¬y ≤ z
  · rw [max_comm, min_comm, bm2.comm, this _ _ (by omega)]
  --> h : y ≤ z
  obtain ⟨B, hB⟩ : ∃ B : Bil H1, ∀ f g, bm2.form (ft f) (ft g) = B f g := ⟨bm2.form.compl₁₂ ft ft, fun _ _ => rfl⟩
  have s (f g) : B f g = B g f := by rw [← hB, bm2.comm, hB]
  have a (b p) (h : b < nM ∨ nB ≤ b) : gGE b p = B (gB b) (eB p) := by simp only [gGE, gGA, if_pos h, g2a_eq, aT0, hB, eB_R]
  have b (p q) : gEE p q = B (eB p) (eB q) := by rw [← eB_L]; /-> ⊢ gEE p q = ∑ b ∈ range nM, cb p b * (B (gB b)) (eB q) -/ exact sum_eq fun b h => by rw [a b q (.inl h)]
  have c (z p) := a (nB + z) p (by omega)
  --> c : ∀ (z p : ℕ), gGE (nB + z) p = (B (gB (nB + z))) (eB p)
  rw [max_eq_left h, min_eq_right h, gLL, if_pos h, hB, lB_R]; /-> ⊢ g2a (3 * (nB + z)) (3 * (nB + y)) - ∑ p ∈ range nM, cpi z p * gGE (nB + y) p - ∑ p ∈ range nM, cpi y p * gLE z p = (B (lB z)) (gB (nB + y)) - ∑ p ∈ range nM, cpi y p * (B (lB z)) (eB p) -/ simp only [g2a_eq, aT0, hB, gLE, b, c, lB, map_sub, LinearMap.sub_apply, lcL, s (gB (nB + y))]
lemma stage2 (F : Facts) {u} (hu : u < 2) (f : NI Space) (α : ℕ → ℝ) :
    eps u * ip (io f) (io f) + ∑ p ∈ range nM, ∑ q ∈ range nM, kk u p q * (ip (eB p) (io f) * ip (eB q) (io f)) + (2 * ip (lc nC α lB) (io f)
      - QF nC α fun z y => if z < nC0 ∧ y < nC0 ∨ nC0 ≤ z ∧ nC0 ≤ y then gam u z y else 0) ≤ (OO u).Q1 (lam u) f := by
  obtain ⟨x, hx⟩ : ∃ x, ∀ m < nY, ip (pB u m) (lc nY x (yB u 3)) = ip (pB u m) (io f) := by
    have : IsUnit (Matrix.of fun i j : Fin nY => bM u i j) := by
      rw [Matrix.isUnit_iff_isUnit_det, isUnit_iff_ne_zero, Ne, ← Matrix.exists_mulVec_eq_zero_iff]
      --> ⊢ ¬∃ v, v ≠ 0 ∧ (Matrix.of fun i j => bM u ↑i ↑j).mulVec v = 0
      rintro ⟨v, z, e⟩; /-> v : Fin nY → ℝ;  z : v ≠ 0;  e : (Matrix.of fun i j => bM u ↑i ↑j).mulVec v = 0  ⊢ False -/ simpa [e] using psd_pd (F.bm u hu) (by norm_num) v z
    obtain ⟨x, e⟩ := Matrix.vecMul_surjective_iff_isUnit.2 this fun m => ip (pB u m) (io f)
    --> x : Fin nY → ℝ
    --> e : (fun v => Matrix.vecMul v (Matrix.of fun i j => bM u ↑i ↑j)) x = fun m => (ip (pB u ↑m)) (io f)
    refine ⟨fun i => if h : i < nY then x ⟨i, h⟩ else 0, fun m h => Eq.trans ?_ (congrFun e ⟨m, h⟩)⟩
    --> m : ℕ;  h : m < nY
    --> ⊢ (ip (pB u m)) (lc nY (fun i => if h : i < nY then x ⟨i, h⟩ else 0) (yB u 3)) = (fun v => Matrix.vecMul v (Matrix.of fun i j => bM u ↑i ↑j)) x ⟨m, h⟩
    simp [lcR, sum_range, Matrix.vecMul, dotProduct, bM_eq]
  have iy (w) : lc nY x (yB u w) = io (lc nY x (yN u w)) := by simp only [map_lc, io_yN]
  obtain ⟨e, rfl⟩ : ∃ e, f = lc nY x (yN u 3) + e := ⟨_, (add_sub_cancel _ f).symm⟩
  --> ⊢ eps u * (ip (io (lc nY x (yN u 3) + e))) (io (lc nY x (yN u 3) + e)) + ∑ p ∈ range nM, ∑ q ∈ range nM, kk u p q * ((ip (eB p)) (io (lc nY x (yN u 3) + e)) * (ip (eB q)) (io (lc nY x (yN u 3) + e))) + (2 * (ip (lc nC α lB)) (io (lc nY x (yN u 3) + e)) - …) ≤ (OO u).Q1 (lam u) (lc nY x (yN u 3) + e)
  have o (m) (h : m < nY) : ip (pB u m) (io e) = 0 := by have := hx m h; rw [iy] at this; lin at this; /-> this : (ip (pB u m)) (io (lc nY x (yN u 3))) = (ip (pB u m)) (io (lc nY x (yN u 3))) + (ip (pB u m)) (io e) -/ linarith
  have oe (p) (h : p < nM) : ip (eB p) (io e) = 0 := by rw [← pB_eq F u h, o p (by have := F.sz; /-> this : nF ≤ nI ∧ nI ≤ nM ∧ nIn ≤ nM ∧ nM ≤ nB ∧ 7 ≤ nW ∧ nM ≤ nY  ⊢ p < nY -/ omega)]
  have P := psd_QF (F.s2 u hu) fun i => if i < nY then x i else α (i - nY)
  --> P : 0 ≤ QF (nY + nC) (fun i => if i < nY then x i else α (i - nY)) fun i j => if i < nY then if j < nY then s2a u i j else 0 else if j < nY then s2b u (i - nY) j else s2c u (i - nY) (j - nY)
  replace P : 0 ≤ QF nY x (s2a u) + (2 * (bm2.form (ft (lc nC α lB)) (lc nY x (cL u)) - ip (lc nC α lB) (lc nY x (yB u 3))) + QF nC α (s2c u)) := by
    refine P.trans_eq ?_
    --> ⊢ (QF (nY + nC) (fun i => if i < nY then x i else α (i - nY)) fun i j => if i < nY then if j < nY then s2a u i j else 0 else if j < nY then s2b u (i - nY) j else s2c u (i - nY) (j - nY)) = …
    rw [map_lc ft, lcL, lcL]; simp only [QF, sum_range_add, lcR, mul_sum, ← sum_sub_distrib]; rw [← sum_add_distrib]
    refine congrArg₂ _ (sum_eq fun i h => ?_) (sum_eq fun z _ => congrArg₂ _ (sum_eq fun j h => ?_) (by simp))
    --> i : ℕ;  h : i < nY  ⊢ (long)
    · rw [sum_eq_zero (s := range nC) (by simp [h]), add_zero]; /-> ⊢ (∑ x_1 ∈ range nY, ((if i < nY then x i else α (i - nY)) * if i < nY then if x_1 < nY then s2a u i x_1 else 0 else if x_1 < nY then s2b u (i - nY) x_1 else s2c u (i - nY) (x_1 - nY)) * if x_1 < nY then x x_1 else α (x_1 - nY)) = ∑ j ∈ range nY, x i * s2a u i j * x j -/ exact sum_eq fun j k => by simp [h, k]
    --> z : ℕ;  x✝ : z < nC;  j : ℕ;  h : j < nY
    --> ⊢ (((if nY + z < nY then x (nY + z) else α (nY + z - nY)) * if nY + z < nY then if j < nY then s2a u (nY + z) j else 0 else if j < nY then s2b u (nY + z - nY) j else s2c u (nY + z - nY) (j - nY)) * if j < nY then x j else α (j - nY)) = 2 * (α z * (x j * (bm2.form (ft (lB z))) (cL u j)) - α z * (x j * (ip (lB z)) (yB u 3 j)))
    · simp [h, s2b_eq]; /-> ⊢ α z * (2 * ((bm2.form (ft (lB z))) (cL u j) - (ip (lB z)) (yB u 3 j))) * x j = … -/ ring
  unfold s2c at P; simp only [gLL_eq] at P; rw [QF_sub, QF_bil, ← map_lc ft, s2a_eq F] at P
  have S := stage1 F hu e o (ft (lc nC α lB) - lc nY x (cL u))
  --> S : (1 + tht u) * ∑ a ∈ range 3, Zn a * ((Vf (Rn a)) (io e)) (io e) + (2 * (lp2 (ft (lc nC α lB) - lc nY x (cL u))) (ft (io e)) - (bm2.form (ft (lc nC α lB) - lc nY x (cL u))) (ft (lc nC α lB) - lc nY x (cL u))) ≤ (Tf e) e - eps u * (ip (io e)) (io e) + lam u * (Af (io e)) (io e)
  have C : lp2 (lc nY x (cL u)) (ft (io e)) = Tf (lc nY x (yN u 4)) e - eps u * ip (lc nY x (yB u 4)) (io e) - ip (lc nY x (tB u)) (io e) + lam u * Af (lc nY x (yB u 3)) (io e) := by
    simp only [lcL, cL_ip u _ e o, mul_sum, ← sum_sub_distrib, ← sum_add_distrib]; /-> ⊢ ∑ x_1 ∈ range nY, x x_1 * ((Tf (yN u 4 x_1)) e - eps u * (ip (yB u 4 x_1)) (io e) - (ip (tB u x_1)) (io e) + lam u * (Af (yB u 3 x_1)) (io e)) = ∑ x_1 ∈ range nY, (x x_1 * (Tf (yN u 4 x_1)) e - eps u * (x x_1 * (ip (yB u 4 x_1)) (io e)) - x x_1 * (ip (tB u x_1)) (io e) + lam u * (x x_1 * (Af (yB u 3 x_1)) (io e))) -/ exact sum_eq fun _ _ => by ring
  have T : lc nY x (tB u) = lc 3 Zn fun a => lc nY x (yB u a) := by
    rw [show tB u = fun m => lc 3 Zn fun a => yB u a m from funext fun m => (lc_lc _ _ _ _ _).symm]; simp only [lc, smul_sum, smul_comm (x _)]; /-> ⊢ ∑ x_1 ∈ range nY, ∑ x_2 ∈ range 3, Zn x_2 • x x_1 • yB u x_2 x_1 = ∑ b ∈ range 3, ∑ x_1 ∈ range nY, Zn b • x x_1 • yB u b x_1 -/ exact sum_comm
  have A : (OO u).ap (io (lc nY x (yN u 3) + e)) = lc nY x (yN u 4) - lc nY x (yN u 3) := by
    rw [map_add, ← iy]; simp only [lc, y4_eq F, smul_add, sum_add_distrib, add_sub_cancel_left, Op.ap, smul_sum]; rw [sum_comm]; refine sum_eq fun k _ => ?_
    --> k : ℕ;  x✝ : k < (OO u).n
    --> ⊢ (ip ((OO u).g k)) (∑ b ∈ range nY, x b • yB u 3 b + io e) • (OO u).f k = ∑ x_1 ∈ range nY, x x_1 • (ip ((OO u).g k)) (yB u 3 x_1) • (OO u).f k
    have : ip ((OO u).g k) (io e) = 0 := by
      simp only [OO, oB]; lin; /-> ⊢ muu u * (ip (lc nF (oo k) eB)) (io e) = 0 -/ rw [lcL, sum_eq_zero fun l h => by rw [oe l (by have := F.sz; have := mem_range.1 h; omega), mul_zero], mul_zero]
    lin; /-> ⊢ (∑ x_1 ∈ range nY, x x_1 * (ip ((OO u).g k)) (yB u 3 x_1) + (ip ((OO u).g k)) (io e)) • (OO u).f k = … -/ simp only [this, add_zero, sum_smul, mul_smul]
  have Z (g : H1) : ip g (io ((OO u).ap g)) = 0 := by unfold Op.ap; lin; /-> ⊢ ∑ x ∈ range (OO u).n, (ip ((OO u).g x)) g * (ip g) (io ((OO u).f x)) = 0 -/ exact (OO u).anti g
  replace Z := congrArg (eps u * ·) (Z (io (lc nY x (yN u 3) + e)))
  --> Z : eps u * (ip (io (lc nY x (yN u 3) + e))) (io ((OO u).ap (io (lc nY x (yN u 3) + e)))) = eps u * 0
  rw [sum_eq fun p h => sum_eq (g := fun q => kk u p q * (ip (eB p) (lc nY x (yB u 3)) * ip (eB q) (lc nY x (yB u 3)))) fun q k => by rw [iy]; lin; /-> p : ℕ;  h : p < nM;  q : ℕ;  k : q < nM  ⊢ kk u p q * (((ip (eB p)) (io (lc nY x (yN u 3))) + (ip (eB p)) (io e)) * ((ip (eB q)) (io (lc nY x (yN u 3))) + (ip (eB q)) (io e))) = kk u p q * ((ip (eB p)) (io (lc nY x (yN u 3))) * (ip (eB q)) (io (lc nY x (yN u 3)))) -/ rw [oe p h, oe q k, add_zero, add_zero]]
  --> ⊢ … + ∑ i ∈ range nM, ∑ i_1 ∈ range nM, kk u i i_1 * ((ip (eB i)) (lc nY x (yB u 3)) * (ip (eB i_1)) (lc nY x (yB u 3))) + … ≤ …
  rw [Op.Q1, Af_eq]; rw [A] at Z ⊢; simp only [hf, ← VT_ap] at S ⊢
  --> Z : eps u * (ip (io (lc nY x (yN u 3) + e))) (io (lc nY x (yN u 4) - lc nY x (yN u 3))) = eps u * 0
  --> S : (1 + tht u) * (VT (io e)) (io e) + … ≤ …
  --> ⊢ … ≤ (Tf (lc nY x (yN u 3) + e)) (lc nY x (yN u 3) + e) - (VT (io (lc nY x (yN u 3) + e))) (io (lc nY x (yN u 3) + e)) + 2 * ((Tf (lc nY x (yN u 3) + e)) (lc nY x (yN u 4) - lc nY x (yN u 3)) - (VT (io (lc nY x (yN u 3) + e))) (io (lc nY x (yN u 4) - lc nY x (yN u 3)))) + lam u * (Af (io (lc nY x (yN u 3) + e))) (io (lc nY x (yN u 3) + e))
  have t := (F.par u hu).2.2.1
  --> t : 0 < tht u
  have R (a) (y t : H1) : 2 * Vf (Rn a) y (io e) - 2 * ip t (io e) ≤ tht u * Vf (Rn a) (io e) (io e) + 1 / tht u * (Vf (Rn a) y y + Rf (Rn a) t t - 2 * ip t y) := by
    have := bazley (r := fun x : Space => ‖x - Rn a‖) (ok_cou _) (ok_r _) (ae_ne _) (y - tht u • io e) t
    --> this : 2 * (ip t) (y - tht u • io e) ≤ (⋯.form (y - tht u • io e)) (y - tht u • io e) + (⋯.form t) t
    unfold Vf Rf; lin at this; rw [Ok.comm _ (io e) y] at this; field_simp; /-> this : 2 * ((ip t) y - tht u * (ip t) (io e)) ≤ (⋯.form y) y - tht u * (⋯.form y) (io e) - tht u * ((⋯.form y) (io e) - tht u * (⋯.form (io e)) (io e)) + (⋯.form t) t  ⊢ 2 * ((⋯.form y) (io e) - (ip t) (io e)) * tht u ≤ tht u ^ 2 * (⋯.form (io e)) (io e) + ((⋯.form y) y + (⋯.form t) t - 2 * (ip t) y) -/ linarith
  replace R := sum_le_sum fun a (_ : a ∈ range 3) => mul_le_mul_of_nonneg_left (R a (lc nY x (yB u 4)) (lc nY x (yB u a))) (by unfold Zn; positivity : 0 ≤ Zn a)
  --> R : ∑ i ∈ range 3, Zn i * (2 * ((Vf (Rn i)) (lc nY x (yB u 4))) (io e) - 2 * (ip (lc nY x (yB u i))) (io e)) ≤ ∑ i ∈ range 3, Zn i * (tht u * ((Vf (Rn i)) (io e)) (io e) + 1 / tht u * (((Vf (Rn i)) (lc nY x (yB u 4))) (lc nY x (yB u 4)) + ((Rf (Rn i)) (lc nY x (yB u i))) (lc nY x (yB u i)) - 2 * (ip (lc nY x (yB u i))) (lc nY x (yB u 4))))
  rw [T, lcL ip 3] at P C; rw [iy 3, iy 4] at P C; rw [iy 4] at R; rw [iy 3]; clear hx A T iy
  --> C : (lp2 (lc nY x (cL u))) (ft (io e)) = (Tf (lc nY x (yN u 4))) e - eps u * (ip (io (lc nY x (yN u 4)))) (io e) - ∑ b ∈ range 3, Zn b * (ip (lc nY x (yB u b))) (io e) + lam u * (Af (io (lc nY x (yN u 3)))) (io e)
  --> R : ∑ i ∈ range 3, Zn i * (2 * ((Vf (Rn i)) (io (lc nY x (yN u 4)))) (io e) - 2 * (ip (lc nY x (yB u i))) (io e)) ≤ ∑ i ∈ range 3, Zn i * (tht u * ((Vf (Rn i)) (io e)) (io e) + 1 / tht u * (((Vf (Rn i)) (io (lc nY x (yN u 4)))) (io (lc nY x (yN u 4))) + … - 2 * (ip (lc nY x (yB u i))) (io (lc nY x (yN u 4)))))
  --> ⊢ … + ∑ i ∈ range nM, ∑ i_1 ∈ range nM, kk u i i_1 * ((ip (eB i)) (io (lc nY x (yN u 3))) * (ip (eB i_1)) (io (lc nY x (yN u 3)))) + … ≤ …
  generalize lc nY x (yN u 3) = y at *; generalize lc nY x (yN u 4) = w at *; generalize lc nY x (cL u) = χ at *; generalize lc nC α lB = l at *
  --> y w : NI Space
  --> R : ∑ i ∈ range 3, Zn i * (2 * ((Vf (Rn i)) (io w)) (io e) - 2 * (ip (lc nY x (yB u i))) (io e)) ≤ ∑ i ∈ range 3, Zn i * (tht u * ((Vf (Rn i)) (io e)) (io e) + 1 / tht u * (((Vf (Rn i)) (io w)) (io w) + … - 2 * (ip (lc nY x (yB u i))) (io w)))
  --> Z : eps u * (ip (io (y + e))) (io (w - y)) = eps u * 0;  χ : LC
  --> C : (lp2 χ) (ft (io e)) = (Tf w) e - eps u * (ip (io w)) (io e) - … + lam u * (Af (io y)) (io e)
  --> l : H1
  --> S : (1 + tht u) * (VT (io e)) (io e) + (2 * (lp2 (ft l - χ)) (ft (io e)) - (bm2.form (ft l - χ)) (ft l - χ)) ≤ …
  --> ⊢ eps u * (ip (io (y + e))) (io (y + e)) + ∑ i ∈ range nM, ∑ i_1 ∈ range nM, kk u i i_1 * ((ip (eB i)) (io y) * (ip (eB i_1)) (io y)) + (2 * (ip l) (io (y + e)) - …) ≤ (Tf (y + e)) (y + e) - (VT (io (y + e))) (io (y + e)) + 2 * ((Tf (y + e)) (w - y) - (VT (io (y + e))) (io (w - y))) + lam u * (Af (io (y + e))) (io (y + e))
  lin at S Z ⊢
  --> S : (1 + tht u) * (VT (io e)) (io e) + (2 * ((lp2 (ft l)) (ft (io e)) - (lp2 χ) (ft (io e))) - ((bm2.form (ft l)) (ft l) - (bm2.form χ) (ft l) - ((bm2.form (ft l)) χ - (bm2.form χ) χ))) ≤ …
  --> Z : eps u * ((ip (io y)) (io w) + (ip (io e)) (io w) - ((ip (io y)) (io y) + (ip (io e)) (io y))) = eps u * 0
  --> ⊢ (long)
  rw [ft_ip, bm2.comm χ (ft l)] at S; rw [ip_comm (io e) (io y), ip_comm (io e) (io w)] at Z
  --> S : (1 + tht u) * (VT (io e)) (io e) + (2 * ((ip l) (io e) - (lp2 χ) (ft (io e))) - ((bm2.form (ft l)) (ft l) - (bm2.form (ft l)) χ - …)) ≤ …
  --> Z : eps u * ((ip (io y)) (io w) + (ip (io w)) (io e) - ((ip (io y)) (io y) + (ip (io y)) (io e))) = eps u * 0
  --> ⊢ (long)
  rw [Tf_comm e y, Tf_comm e w, VT_comm (io e) (io y), VT_comm (io e) (io w), Af_comm (io e) (io y), ip_comm (io e) (io y)]
  simp only [HH_ap, VT_ap, sum3] at P S C R ⊢; /-> S : (1 + tht u) * (Zn 0 * ((Vf (Rn 0)) (io e)) (io e) + Zn 1 * ((Vf (Rn 1)) (io e)) (io e) + Zn 2 * ((Vf (Rn 2)) (io e)) (io e)) + … ≤ …;  C : (lp2 χ) (ft (io e)) = … - (Zn 0 * (ip (lc nY x (yB u 0))) (io e) + Zn 1 * (ip (lc nY x (yB u 1))) (io e) + Zn 2 * (ip (lc nY x (yB u 2))) (io e)) + lam u * (Af (io y)) (io e)  ⊢ (long) -/ linarith

lemma gam_fac {n} {G : ℕ → ℕ → ℝ} (h : (Matrix.of fun i j : Fin n => G i j).PosDef) (l : ℕ → H1) : ∃ L : Fin n → H1,
    (∀ f, ∃ α, ∑ a, ip (L a) f * ip (L a) f = 2 * ip (lc n α l) f - QF n α G) ∧
    ∀ v : ℕ → H1, ∃ w : Fin n → H1, ∑ a, ten (L a) (w a) = ∑ z ∈ range n, ten (l z) (v z) ∧ ∑ a, ip (w a) (w a) = ∑ z ∈ range n, ∑ y ∈ range n, G z y * ip (v z) (v y) := by
  obtain ⟨B, e, d⟩ := pd_fac h
  --> B : Matrix (Fin n) (Fin n) ℝ;  e : (Matrix.of fun i j => G ↑i ↑j) = B.transpose * B;  d : B.det ≠ 0
  refine ⟨fun a => ∑ z : Fin n, B⁻¹ z a • l z, fun f => ?_, fun v => ⟨fun a => ∑ z : Fin n, B a z • v z, ?_, ?_⟩⟩
  --> f : BD Space
  --> ⊢ ∃ α, ∑ a, (ip ((fun a => ∑ z, B⁻¹ z a • l ↑z) a)) f * (ip ((fun a => ∑ z, B⁻¹ z a • l ↑z) a)) f = 2 * (ip (lc n α l)) f - QF n α G
  · let t (z : Fin n) := ip (l z) f
    let b := Matrix.vecMul t B⁻¹
    refine ⟨fun i => if h : i < n then B⁻¹.mulVec b ⟨i, h⟩ else 0, ?_⟩
    --> ⊢ … = 2 * (ip (lc n (fun i => if h : i < n then B⁻¹.mulVec b ⟨i, h⟩ else 0) l)) f - QF n (fun i => if h : i < n then B⁻¹.mulVec b ⟨i, h⟩ else 0) G
    have : b ⬝ᵥ b = 2 * (B⁻¹.mulVec b ⬝ᵥ t) - B⁻¹.mulVec b ⬝ᵥ (Matrix.of fun i j : Fin n => G i j).mulVec (B⁻¹.mulVec b) := by
      rw [e, Matrix.mulVec_mulVec, Matrix.mul_nonsing_inv_cancel_right _ _ d.isUnit, Matrix.dotProduct_mulVec, Matrix.vecMul_transpose, Matrix.mulVec_mulVec, Matrix.mul_nonsing_inv _ d.isUnit,
        Matrix.one_mulVec, dotProduct_comm _ t, Matrix.dotProduct_mulVec]; /-> ⊢ b ⬝ᵥ b = 2 * Matrix.vecMul t B⁻¹ ⬝ᵥ b - b ⬝ᵥ b -/ ring
    generalize B⁻¹.mulVec b = α at this ⊢
    --> α : Fin n → ℝ;  this : b ⬝ᵥ b = 2 * α ⬝ᵥ t - α ⬝ᵥ (Matrix.of fun i j => G ↑i ↑j).mulVec α
    --> ⊢ … = 2 * (ip (lc n (fun i => if h : i < n then α ⟨i, h⟩ else 0) l)) f - QF n (fun i => if h : i < n then α ⟨i, h⟩ else 0) G
    simpa [lcL, QF, sum_range, dotProduct, b, t, Matrix.vecMul, Matrix.mulVec, mul_comm (B⁻¹ _ _), fun i f => mul_sum (univ : Finset (Fin n)) f (α i), mul_assoc] using this
  --> v : ℕ → H1
  --> ⊢ ∑ a, (ten ((fun a => ∑ z, B⁻¹ z a • l ↑z) a)) ((fun a => ∑ z, B a z • v ↑z) a) = ∑ z ∈ range n, (ten (l z)) (v z)
  · simp only [sum_range, map_sum, map_smul, LinearMap.sum_apply, LinearMap.smul_apply, smul_sum, smul_smul]; rw [sum_comm]; refine sum_congr rfl fun y _ => ?_
    --> y : Fin n;  x✝ : y ∈ univ
    --> ⊢ ∑ x, ∑ x_1, (B x y * B⁻¹ x_1 x) • (ten (l ↑x_1)) (v ↑y) = (ten (l ↑y)) (v ↑y)
    rw [sum_comm]; simp only [← sum_smul, mul_comm (B _ y), ← Matrix.mul_apply, Matrix.nonsing_inv_mul _ d.isUnit]; /-> ⊢ ∑ x, 1 x y • (ten (l ↑x)) (v ↑y) = (ten (l ↑y)) (v ↑y) -/ simp [Matrix.one_apply]
  --> v : ℕ → H1  ⊢ ∑ a, (ip ((fun a => ∑ z, B a z • v ↑z) a)) ((fun a => ∑ z, B a z • v ↑z) a) = …
  · simp only [sum_range, bil_sum]; rw [sum_comm]; refine sum_congr rfl fun z _ => ?_; rw [sum_comm]; refine sum_congr rfl fun y _ => ?_
    --> z : Fin n;  x✝¹ : z ∈ univ;  y : Fin n;  x✝ : y ∈ univ
    --> ⊢ ∑ x, (ip (B x z • v ↑z)) (B x y • v ↑y) = G ↑z ↑y * (ip (v ↑z)) (v ↑y)
    rw [show G z y = ∑ a, B a z * B a y from congrFun₂ e z y, sum_mul]; lin; /-> ⊢ ∑ x, B x y * (B x z * (ip (v ↑z)) (v ↑y)) = ∑ i, B i z * B i y * (ip (v ↑z)) (v ↑y) -/ exact sum_congr rfl fun _ _ => by ring
lemma gam_comm (u z y) : gam u z y = gam u y z := by rw [gam, gam, max_comm, min_comm]
lemma onebody (F : Facts) {u} (hu : u < 2) : ∃ L : ∀ m, Fin (ncz m) → H1,
    (∀ f, eps u * ip (io f) (io f) + ∑ p ∈ range nM, ∑ q ∈ range nM, kk u p q * (ip (eB p) (io f) * ip (eB q) (io f)) + ∑ c ∈ range 2, ∑ a, ip (L c a) (io f) * ip (L c a) (io f) ≤ (OO u).Q1 (lam u) f) ∧
    ∀ m < 2, ∀ v : ℕ → H1, ∃ w : Fin (ncz m) → H1, ∑ a, ten (L m a) (w a) = ∑ z ∈ range (ncz m), ten (lB (zo m z)) (v z) ∧
      ∑ a, ip (w a) (w a) = ∑ z ∈ range (ncz m), ∑ y ∈ range (ncz m), gam u (zo m z) (zo m y) * ip (v z) (v y) := by
  choose! L a b using fun m (h : m < 2) => gam_fac (G := fun z y => gam u (zo m z) (zo m y)) (psd_PD (F.gam u hu m h) (by norm_num) fun _ _ => gam_comm _ _ _) fun z => lB (zo m z)
  --> L : (m : ℕ) → Fin (ncz m) → H1
  --> a : ∀ m < 2, ∀ (f : BD Space), ∃ α, ∑ a, (ip (L m a)) f * (ip (L m a)) f = 2 * (ip (lc (ncz m) α fun z => lB (zo m z))) f - QF (ncz m) α fun z y => gam u (zo m z) (zo m y)
  --> b : ∀ m < 2, ∀ (v : ℕ → H1), ∃ w, ∑ a, (ten (L m a)) (w a) = ∑ z ∈ range (ncz m), (ten (lB (zo m z))) (v z) ∧ ∑ a, (ip (w a)) (w a) = ∑ z ∈ range (ncz m), ∑ y ∈ range (ncz m), gam u (zo m z) (zo m y) * (ip (v z)) (v y)
  refine ⟨L, fun f => ?_, b⟩
  --> f : NI Space
  --> ⊢ eps u * (ip (io f)) (io f) + ∑ p ∈ range nM, ∑ q ∈ range nM, kk u p q * ((ip (eB p)) (io f) * (ip (eB q)) (io f)) + ∑ c ∈ range 2, ∑ a, (ip (L c a)) (io f) * (ip (L c a)) (io f) ≤ (OO u).Q1 (lam u) f
  obtain ⟨α, p⟩ := a 0 (by simp) (io f); obtain ⟨β, q⟩ := a 1 (by simp) (io f)
  --> α : ℕ → ℝ
  --> p : ∑ a, (ip (L 0 a)) (io f) * (ip (L 0 a)) (io f) = 2 * (ip (lc (ncz 0) α fun z => lB (zo 0 z))) (io f) - QF (ncz 0) α fun z y => gam u (zo 0 z) (zo 0 y)
  --> β : ℕ → ℝ
  --> q : ∑ a, (ip (L 1 a)) (io f) * (ip (L 1 a)) (io f) = 2 * (ip (lc (ncz 1) β fun z => lB (zo 1 z))) (io f) - QF (ncz 1) β fun z y => gam u (zo 1 z) (zo 1 y)
  refine le_trans (le_of_eq (congrArg _ ?_)) (stage2 F hu f fun z => if z < nC0 then α z else β (z - nC0))
  --> ⊢ … = 2 * (ip (lc nC (fun z => if z < nC0 then α z else β (z - nC0)) lB)) (io f) - QF nC (fun z => if z < nC0 then α z else β (z - nC0)) fun z y => if z < nC0 ∧ y < nC0 ∨ nC0 ≤ z ∧ nC0 ≤ y then gam u z y else 0
  rw [sum2, p, q, sub_add_sub_comm, ← mul_add]; simp only [lcL, QF, nC, sum_range_add]
  refine congrArg₂ _ (congrArg _ (congrArg₂ _ (sum_eq (n := nC0) fun z h => by simp [zo, h]) (sum_eq (n := nC1) fun z h => by simp [zo]))) (congrArg₂ _ (sum_eq (n := nC0) fun z h => ?_) (sum_eq (n := nC1) fun z h => ?_))
  --> z : ℕ;  h : z < nC0  ⊢ (long)
  · rw [sum_eq_zero (s := range nC1) (by simp [h, h.not_ge]), add_zero]; /-> ⊢ ∑ x ∈ range (ncz 0), α z * gam u (zo 0 z) (zo 0 x) * α x = ∑ j ∈ range nC0, ((if z < nC0 then α z else β (z - nC0)) * if z < nC0 ∧ j < nC0 ∨ nC0 ≤ z ∧ nC0 ≤ j then gam u z j else 0) * if j < nC0 then α j else β (j - nC0) -/ exact sum_eq (n := nC0) fun y k => by simp [zo, h, k]
  --> z : ℕ;  h : z < nC1  ⊢ (long)
  · rw [sum_eq_zero (s := range nC0) fun y k => by simp [(mem_range.1 k).not_ge], zero_add]; /-> ⊢ ∑ x ∈ range (ncz 1), β z * gam u (zo 1 z) (zo 1 x) * β x = ∑ x ∈ range nC1, ((if nC0 + z < nC0 then α (nC0 + z) else β (nC0 + z - nC0)) * if nC0 + z < nC0 ∧ nC0 + x < nC0 ∨ nC0 ≤ nC0 + z ∧ nC0 ≤ nC0 + x then gam u (nC0 + z) (nC0 + x) else 0) * if nC0 + x < nC0 then α (nC0 + x) else β (nC0 + x - nC0) -/ exact sum_eq (n := nC1) fun y k => by simp [zo]
end
end

/-! ## Two-electron integrals -/
section
open MeasureTheory Finset Filter Topology Real Numerics
noncomputable section

lemma sgn_eq : sgn = sn := rfl
def chf (B : Bil H2) (a b : H1) : Bil H1 := B.compl₁₂ (ten a) (ten b)
lemma chf_ap (B a b c d) : chf B a b c d = B (ten a c) (ten b d) := rfl
attribute [irreducible] chf
structure Ch (B : Bil H2) : Prop where
  l : ∀ a b c d, chf B a b c d = chf B b a c d
  x : ∀ a b c d, chf B a b c d = chf B c d a b
lemma Ch.r {B} (h : Ch B) (a b c d) : chf B a b c d = chf B a b d c := by rw [h.x, h.l, h.x]
lemma Ch.of {m} (h : Ok m) (s : ∀ u v : H2, h.form (sw u) v = h.form u (sw v)) : Ch h.form :=
  ⟨fun a b c d => by simp only [chf_ap, Ok.form_ap, ten_ap]; congr 1; funext x; ring, fun a b c d => by rw [chf_ap, chf_ap, ← sw_ten, s, sw_ten]⟩
lemma chV : Ch V2 := .of _ V2_sw
lemma chR : Ch R2 := .of _ R2_sw
lemma Ch.pix {B} (h : Ch B) (F : Facts) {b c} (p : b < nM) (q : c < nM) (x y) : chf B (gB (pm1 (pix b c))) (gB (pm2 (pix b c))) x y = chf B x y (gB b) (gB c) := by
  rw [(F.pix b p c q).1, (F.pix b p c q).2, h.x]; rcases le_total b c with l | l
  --> l : b ≤ c  ⊢ ((chf B x y) (gB (max b c))) (gB (min b c)) = ((chf B x y) (gB b)) (gB c)
  · rw [max_eq_right l, min_eq_left l, h.r]
  --> l : c ≤ b  ⊢ ((chf B x y) (gB (max b c))) (gB (min b c)) = ((chf B x y) (gB b)) (gB c)
  · rw [max_eq_left l, min_eq_right l]
lemma co_R (F : Facts) (L : H1 →ₗ[ℝ] ℝ) {p} {f : ℕ → ℝ} (h : ∀ b < nq p, b < nM → f b = L (gB b)) : ∑ b ∈ range (nq p), co p b * f b = L (eB p) := by
  rw [eB, lc_cb (nq_le F p), lcR]; /-> ⊢ ∑ b ∈ range (nq p), co p b * f b = ∑ b ∈ range (nq p), co p b * L (gB b) -/ exact sum_eq fun b l => by rw [h b l (l.trans_le (nq_le F p))]
lemma co_L (F : Facts) (L : Bil H1) {p y} {f : ℕ → ℝ} (h : ∀ b < nM, f b = L (gB b) y) : ∑ b ∈ range (nq p), co p b * f b = L (eB p) y := co_R F (L.flip y) fun b _ => h b
lemma vq4_eq (F : Facts) (k l r s) : vq4 k l r s = chf V2 (eB k) (eB l) (eB r) (eB s) := by
  have a0 (a b) : vq0 (max a b) (min a b) = chf V2 (gB (pm1 b)) (gB (pm2 b)) (gB (pm1 a)) (gB (pm2 a)) := by
    rw [vq0, if_pos min_le_max, (eri_eq _ _ _ _).1, ← chf_ap]; rcases le_total a b with l | l
    --> l : a ≤ b
    --> ⊢ ((chf V2 (gB (pm1 (max a b))) (gB (pm2 (max a b)))) (gB (pm1 (min a b)))) (gB (pm2 (min a b))) = …
    · rw [max_eq_right l, min_eq_left l]
    --> l : b ≤ a
    --> ⊢ ((chf V2 (gB (pm1 (max a b))) (gB (pm2 (max a b)))) (gB (pm1 (min a b)))) (gB (pm2 (min a b))) = …
    · rw [max_eq_left l, min_eq_right l, chV.x]
  have a2 (a) : vq2 k l a = chf V2 (gB (pm1 a)) (gB (pm2 a)) (eB k) (eB l) := co_R F _ fun c _ q => co_L F _ fun b p => by rw [a0, chV.pix F p q]
  exact co_R F _ fun c _ q => co_L F _ fun b p => by rw [a2, chV.pix F p q]
lemma rfo_eq (a b) : rfo (rf1 a b) (rf2 a b) = chf R2 (gB (pm1 b)) (gB (pm2 b)) (gB (pm1 a)) (gB (pm2 a)) := by
  wlog l : a ≤ b
  --> this : ∀ (a b : ℕ), a ≤ b → rfo (rf1 a b) (rf2 a b) = ((chf R2 (gB (pm1 b)) (gB (pm2 b))) (gB (pm1 a))) (gB (pm2 a))
  --> l : ¬a ≤ b
  · rw [chR.x, ← this _ _ (by omega)]; /-> ⊢ rfo (rf1 a b) (rf2 a b) = rfo (rf1 b a) (rf2 b a) -/ simp only [rf1, rf2, max_comm, min_comm]
  --> l : a ≤ b
  rw [chf_ap, ← (eri_eq _ _ _ _).2, rf1, rf2, max_eq_right l, min_eq_left l]; split_ifs with h
  --> h : b < nPH ∨ 2 * nPH ≤ b  ⊢ rfo b a = eriR (pm1 b) (pm2 b) (pm1 a) (pm2 a)
  · rw [rfo, if_pos l]
  --> h : ¬(b < nPH ∨ 2 * nPH ≤ b)
  --> ⊢ rfo (2 * nPH - 1 - b) (2 * nPH - a) = eriR (pm1 b) (pm2 b) (pm1 a) (pm2 a)
  · rw [rfo, if_neg (by omega), show 2 * nPH - 1 - (2 * nPH - 1 - b) = b by omega, show 2 * nPH - (2 * nPH - a) = a by omega]
abbrev InS (p q : ℕ) : Prop := p < nF ∨ q < nF ∨ p < nI ∧ q < nI
lemma rq4_eq (F : Facts) {p q r s} (hp : p < nM) (hq : q < nM) (i : InS p q) (h : r < nI ∨ p < nF ∧ q < nF) : rq4 p q r s = chf R2 (eB p) (eB q) (eB r) (eB s) := by
  obtain ⟨-, -, x, y, -⟩ := (F.six p hp q hq).resolve_left (not_not.2 i)
  --> x : pa (six p q) = min p q;  y : qa (six p q) = max p q
  have a2 (a) : rq2 a (six p q) = chf R2 (gB (pm1 a)) (gB (pm2 a)) (eB p) (eB q) := by
    rw [rq2, x, y, co_R F (chf R2 (gB (pm1 a)) (gB (pm2 a)) (eB (min p q))) fun c l k => ?_]
    --> ⊢ ((chf R2 (gB (pm1 a)) (gB (pm2 a))) (eB (min p q))) (eB (max p q)) = …
    · rcases le_total p q with l | l
      --> l : p ≤ q
      · rw [max_eq_right l, min_eq_left l]
      --> l : q ≤ p
      · rw [max_eq_left l, min_eq_right l, chR.r]
    --> c : ℕ;  l : c < nq (max p q);  k : c < nM
    --> ⊢ rq1 a c (min p q) = ((chf R2 (gB (pm1 a)) (gB (pm2 a))) (eB (min p q))) (gB c)
    · rw [rq1, if_pos (by unfold nq at l; unfold InS at i; split at l <;> omega)]; /-> ⊢ ∑ b ∈ range (nq (min p q)), co (min p q) b * rfo (rf1 a (pix c b)) (rf2 a (pix c b)) = … -/ exact co_L F _ fun b p => by rw [rfo_eq, chR.pix F k p, chR.r]
  exact co_R F _ fun c _ k => (if_pos (by omega)).trans <| co_L F _ fun b p => by rw [a2, chR.pix F p k]
def pf (X : ℕ → ℕ → ℝ) (g : ℕ → H1) : H2 := ∑ p ∈ range nM, ∑ q ∈ range nM, X p q • ten (g p) (g q)
lemma pf_R (L : H2 →ₗ[ℝ] ℝ) (X g) : L (pf X g) = ∑ p ∈ range nM, ∑ q ∈ range nM, X p q * L (ten (g p) (g q)) := by unfold pf; /-> ⊢ L (∑ p ∈ range nM, ∑ q ∈ range nM, X p q • (ten (g p)) (g q)) = … -/ lin
lemma ten_lc (a b g) : ten (lc nM a g) (lc nM b g) = pf (fun p q => a p * b q) g := by
  rw [lc, map_sum, LinearMap.sum_apply]; refine sum_eq fun _ _ => ?_; rw [lc, map_sum]; refine sum_eq fun _ _ => ?_; lin; /-> x✝³ : ℕ;  x✝² : x✝³ < nM;  x✝¹ : ℕ;  x✝ : x✝¹ < nM  ⊢ b x✝¹ • a x✝³ • (ten (g x✝³)) (g x✝¹) = (a x✝³ * b x✝¹) • (ten (g x✝³)) (g x✝¹) -/ module
lemma pf_sum (n) (X : ℕ → ℕ → ℕ → ℝ) (g) : ∑ a ∈ range n, pf (X a) g = pf (fun p q => ∑ a ∈ range n, X a p q) g := by
  simp only [pf, sum_smul]; rw [sum_comm]; /-> ⊢ ∑ y ∈ range nM, ∑ x ∈ range n, ∑ q ∈ range nM, X x y q • (ten (g y)) (g q) = ∑ x ∈ range nM, ∑ x_1 ∈ range nM, ∑ i ∈ range n, X i x x_1 • (ten (g x)) (g x_1) -/ exact sum_eq fun _ _ => sum_comm
lemma pf_smul (c : ℝ) (X g) : c • pf X g = pf (fun p q => c * X p q) g := by simp only [pf, smul_sum, mul_smul]
def wC (m : ℕ) : H2 := lc (ncz m) (fun z => cz (zo m z)) fun z => ten (gB (nB + zo m z)) (gB (nB + zo m z))
def rV (z : ℕ) : H1 := lc nF (sG (nB + z)) oB
def rh (m : ℕ) : H2 := lc (ncz m) (fun z => cz (zo m z)) fun z => ten (lB (zo m z)) (rV (zo m z))
def wX (m : ℕ) : H2 := pf (xX m) eB + wC m
def wF (a : ℕ) : H2 := if a < 7 then wX a else if a < nW then ten (eB (pa a)) (eB (qa a)) else sy 0 (rh (a - nW))
lemma wF_X {a} (h : a < 7) : wF a = wX a := if_pos h
lemma wF_P {a} (h : 7 ≤ a) (k : a < nW) : wF a = ten (eB (pa a)) (eB (qa a)) := by rw [wF, if_neg h.not_gt, if_pos k]
lemma wF_R (F : Facts) (m) : wF (nW + m) = sy 0 (rh m) := by have := F.sz; /-> this : nF ≤ nI ∧ nI ≤ nM ∧ nIn ≤ nM ∧ nM ≤ nB ∧ 7 ≤ nW ∧ nM ≤ nY -/ rw [wF, if_neg (by omega), if_neg (by omega), Nat.add_sub_cancel_left]
lemma xP_eq (m) : pf (xX m) eB = pf (xP m) gB := by
  rw [pf]; simp only [eB, ten_lc, pf_smul, pf_sum]; congr 1; funext b c; simp only [xP, xH, mul_sum]; /-> b c : ℕ  ⊢ ∑ a ∈ range nM, ∑ a_1 ∈ range nM, xX m a a_1 * (cb a b * cb a_1 c) = ∑ p ∈ range nM, ∑ i ∈ range nM, cb p b * (xX m p i * cb i c) -/ exact sum_eq fun _ _ => sum_eq fun _ _ => by ring
lemma sw_wC (m) : sw (wC m) = wC m := by simp only [wC, map_lc, sw_ten]
lemma rCl_eq (m b c) : rCl m (max b c) (min b c) = R2 (wC m) (ten (gB b) (gB c)) := by
  wlog l : c ≤ b
  --> this : ∀ (m b c : ℕ), c ≤ b → rCl m (max b c) (min b c) = (R2 (wC m)) ((ten (gB b)) (gB c))
  --> l : ¬c ≤ b
  · rw [max_comm, min_comm, this _ _ _ (by omega), ← sw_ten, ← R2_sw, sw_wC]
  --> l : c ≤ b
  simp only [max_eq_left l, min_eq_right l, rCl, if_pos l, eri_eq, wC, lcL]
lemma rX_eq (F : Facts) (m p q) : rX m p q = R2 (wX m) (ten (eB p) (eB q)) := by
  rw [eB, eB, ten_lc, pf_R]; refine sum_eq fun b hb => ?_; rw [rH, mul_sum]; refine sum_eq fun c hc => ?_
  --> b : ℕ;  hb : b < nM;  c : ℕ;  hc : c < nM
  --> ⊢ cb p b * (cb q c * rP b c m) = cb p b * cb q c * (R2 (wX m)) ((ten (gB b)) (gB c))
  rw [mul_assoc, rP, rCl_eq, wX, map_add, LinearMap.add_apply, xP_eq, R2_comm (pf _ _), pf_R]; congr 3
  --> ⊢ ∑ x ∈ range nM, ∑ y ∈ range nM, xP m x y * rfo (rf1 (pix b x) (pix c y)) (rf2 (pix b x) (pix c y)) = ∑ p ∈ range nM, ∑ q ∈ range nM, xP m p q * (R2 ((ten (gB b)) (gB c))) ((ten (gB p)) (gB q))
  exact sum_eq fun x hx => sum_eq fun y hy => by rw [rfo_eq, chR.pix F hc hy, chR.pix F hb hx, chR.x, chf_ap]
lemma rS_eq (F : Facts) (t) {a b} (ha : a < nW) (hb : b < nW) : rS t a b = R2 (sy t (wF a)) (sy t (wF b)) := by
  wlog l : a ≤ b
  --> this : Facts → ∀ (t : ℕ) {a b : ℕ}, a < nW → b < nW → a ≤ b → rS t a b = (R2 ((sy t) (wF a))) ((sy t) (wF b))
  --> l : ¬a ≤ b
  · rw [R2_comm, ← this F t hb ha (by omega), rS, rS, max_comm, min_comm]
  --> l : a ≤ b
  have e (u v) : R2 (sy t u) (sy t v) = 2 * R2 u (sy t v) := by rw [sy_ap t u]; lin; rw [R2_sw, sw_sy]; lin; rw [← mul_assoc, sn_sq]; /-> ⊢ (R2 u) ((sy t) v) + 1 * (R2 u) ((sy t) v) = 2 * (R2 u) ((sy t) v) -/ ring
  have x (m p q) : rXs t m p q = R2 (wX m) (sy t (ten (eB p) (eB q))) := by rw [sy_ap, sw_ten, rXs, rX_eq F, rX_eq F, sgn_eq]; /-> ⊢ (R2 (wX m)) ((ten (eB p)) (eB q)) + sn t * (R2 (wX m)) ((ten (eB q)) (eB p)) = (R2 (wX m)) ((ten (eB p)) (eB q) + sn t • (ten (eB q)) (eB p)) -/ lin
  rw [rS, max_eq_right l, min_eq_left l, e, rSl]; congr 1; split_ifs with h k
  --> h : b < 7
  --> ⊢ ∑ p ∈ range nM, ∑ q ∈ range nM, xX b p q * rXs t a p q + (1 + sgn t) * rCW b a = (R2 (wF a)) ((sy t) (wF b))
  · rw [wF_X h, wF_X (l.trans_lt h), wX.eq_1 b, map_add, map_add]; refine congrArg₂ _ (by simp only [x]; exact (pf_R (R2 (wX a) ∘ₗ sy t) _ _).symm) ?_
    --> ⊢ (1 + sgn t) * rCW b a = (R2 (wX a)) ((sy t) (wC b))
    have : rCW b a = R2 (wX a) (wC b) := by
      rw [R2_comm, wX, map_add, xP_eq, pf_R, rCW]; simp only [rCl_eq]; congr 1
      --> ⊢ ∑ z ∈ range (ncz b), cz (zo b z) * ∑ y ∈ range (ncz a), cz (zo a y) * eriC (nB + zo b z) (nB + zo a y) = (R2 (wC b)) (wC a)
      rw [wC, lcL]; simp only [wC, lcR, ← (eri_eq _ _ _ _).2]; /-> ⊢ … = ∑ x ∈ range (ncz b), cz (zo b x) * ∑ x_1 ∈ range (ncz a), cz (zo a x_1) * eriR (nB + zo b x) (nB + zo a x_1) (nB + zo b x) (nB + zo a x_1) -/ simp [eriC, eriR, pd2, tpv]
    rw [this, sy_ap, sw_wC, sgn_eq]; lin; /-> ⊢ (1 + sn t) * (R2 (wX a)) (wC b) = (R2 (wX a)) (wC b) + sn t * (R2 (wX a)) (wC b) -/ ring
  --> h : ¬b < 7;  k : a < 7  ⊢ rXs t a (pa b) (qa b) = (R2 (wF a)) ((sy t) (wF b))
  · rw [x, wF_X k, wF_P (by omega) hb]
  --> h : ¬b < 7;  k : ¬a < 7  ⊢ rDX a b 0 + sgn t * rDX a b 1 = (R2 (wF a)) ((sy t) (wF b))
  · have := F.sz; obtain ⟨_, _, _, -⟩ := F.pa a (by omega); obtain ⟨_, _, _, -⟩ := F.pa b (by omega)
    --> this : nF ≤ nI ∧ nI ≤ nM ∧ nIn ≤ nM ∧ nM ≤ nB ∧ 7 ≤ nW ∧ nM ≤ nY;  left✝⁵ : pa a ≤ qa a
    --> left✝⁴ : qa a < nM;  left✝³ : pa a < nF ∨ qa a < nI;  left✝² : pa b ≤ qa b;  left✝¹ : qa b < nM
    --> left✝ : pa b < nF ∨ qa b < nI
    rw [wF_P (by omega) ha, wF_P (by omega) hb, sy_ap, sw_ten]; lin; simp only [rDX, if_pos l, if_true, one_ne_zero, if_false, ← chf_ap, sgn_eq]
    --> ⊢ (rq4 (pa a) (pa b) (min (qa a) (qa b)) (max (qa a) (qa b)) + sn t * if pa a < nF ∨ qa b < nI then rq4 (pa a) (qa b) (pa b) (qa a) else rq4 (qa a) (pa b) (pa a) (qa b)) = ((chf R2 (eB (pa a)) (eB (pa b))) (eB (qa a))) (eB (qa b)) + sn t * ((chf R2 (eB (pa a)) (eB (qa b))) (eB (qa a))) (eB (pa b))
    refine congrArg₂ _ ?_ (congrArg _ ?_)
    --> ⊢ rq4 (pa a) (pa b) (min (qa a) (qa b)) (max (qa a) (qa b)) = ((chf R2 (eB (pa a)) (eB (pa b))) (eB (qa a))) (eB (qa b))
    · rw [rq4_eq F (by omega) (by omega) (by unfold InS; omega) (by omega)]; rcases le_total (qa a) (qa b) with l | l
      --> l : qa a ≤ qa b
      --> ⊢ ((chf R2 (eB (pa a)) (eB (pa b))) (eB (min (qa a) (qa b)))) (eB (max (qa a) (qa b))) = …
      · rw [max_eq_right l, min_eq_left l]
      --> l : qa b ≤ qa a
      --> ⊢ ((chf R2 (eB (pa a)) (eB (pa b))) (eB (min (qa a) (qa b)))) (eB (max (qa a) (qa b))) = …
      · rw [max_eq_left l, min_eq_right l, chR.r]
    --> ⊢ (if pa a < nF ∨ qa b < nI then rq4 (pa a) (qa b) (pa b) (qa a) else rq4 (qa a) (pa b) (pa a) (qa b)) = …
    · split_ifs with c <;> rw [rq4_eq F (by omega) (by omega) (by unfold InS; omega) (by omega)]; /-> c : pa a < nF ∨ qa b < nI  ⊢ ((chf R2 (eB (pa a)) (eB (qa b))) (eB (pa b))) (eB (qa a)) = … -/ exacts [chR.r _ _ _ _, chR.x _ _ _ _]
lemma wW_ok (F : Facts) : (∀ f g, Wf nW wW wF f g = Wf nW wW wF g f) ∧ ∀ f, 0 ≤ Wf nW wW wF f f ∧ Wf nW wW wF f f ≤ V2 f f := by
  refine Wf_ok _ _ uu _ (fun t a _ b _ => ?_) fun t ht x => (psd_QF (F.u t ht) x).trans_eq (QF_low (fun i j => by rw [R2_comm]; simp only [eq_comm (a := i)]) fun k h l o => ?_)
  --> t a : ℕ;  x✝¹ : a < nW;  b : ℕ;  x✝ : b < nW  ⊢ wW t a b = ∑ k ∈ range nW, uu t a k * uu t b k
  · rw [wW, wWl, if_pos min_le_max]; rcases le_total a b with l | l
    --> l : a ≤ b
    --> ⊢ ∑ k ∈ range nW, uu t (max a b) k * uu t (min a b) k = ∑ k ∈ range nW, uu t a k * uu t b k
    · simp only [max_eq_right l, min_eq_left l, mul_comm]
    --> l : b ≤ a
    --> ⊢ ∑ k ∈ range nW, uu t (max a b) k * uu t (min a b) k = ∑ k ∈ range nW, uu t a k * uu t b k
    · rw [max_eq_left l, min_eq_right l]
  --> t : ℕ;  ht : t < 2;  x : ℕ → ℝ;  k : ℕ;  h : k < nW;  l : ℕ;  o : l ≤ k
  --> ⊢ urm t k l = (if k = l then 1 else 0) - (R2 (∑ a ∈ range nW, uu t a k • (sy t) (wF a))) (∑ a ∈ range nW, uu t a l • (sy t) (wF a))
  · simp only [uu, ite_smul, zero_smul]; rw [sum_gd h, sum_gd (o.trans_lt h), urm, ← lc, ← lc, lcR]; refine congrArg _ (sum_eq fun b p => congrArg _ ?_)
    --> b : ℕ;  p : b < l + 1  ⊢ rU t k b = (R2 (lc k.succ (ud t k) fun i => (sy t) (wF i))) ((sy t) (wF b))
    rw [rU, if_pos (by omega), lcL]; /-> ⊢ ∑ a ∈ range (k + 1), ud t k a * rS t b a = ∑ b_1 ∈ range k.succ, ud t k b_1 * (R2 ((sy t) (wF b_1))) ((sy t) (wF b)) -/ exact sum_eq fun a q => by rw [rS_eq F t (by omega) (by omega), R2_comm]
lemma cX_eq (F : Facts) (t) {a} (h : a < nW) (k) : con (eB k) (sy t (wF a)) = lc nM (cX t a k) eB + (1 + sn t) • lc (ncz a) (fun z => cz (zo a z) * sG (nB + zo a z) k) fun z => lB (zo a z) := by
  by_cases l : a < 7
  --> l : a < 7
  · have A : con (eB k) (sy t (pf (xX a) eB)) = lc nM (fun q => ∑ p ∈ range nM, (xX a p q + sn t * xX a q p) * sE k p) eB := by
      simp only [lc, add_mul, sum_add_distrib, add_smul, sum_smul, sy_ap, pf]; lin; simp only [sw_ten, con_ten, ← sE_eq, smul_sum, mul_smul]; congr 1; /-> ⊢ ∑ x ∈ range nM, ∑ x_1 ∈ range nM, xX a x x_1 • sE k x • eB x_1 = ∑ x ∈ range nM, ∑ x_1 ∈ range nM, xX a x_1 x • sE k x_1 • eB x -/ exact sum_comm
    have B : con (eB k) (wC a) = lc nM (fun q => ∑ z ∈ range (ncz a), cz (zo a z) * sG (nB + zo a z) k * cpi (zo a z) q) eB + lc (ncz a) (fun z => cz (zo a z) * sG (nB + zo a z) k) fun z => lB (zo a z) := by
      rw [← lc_lc, wC, map_lc, lc, lc, lc, ← sum_add_distrib]; refine sum_eq fun z _ => ?_; rw [con_ten, sG_eq, ip_comm, lB]; /-> z : ℕ;  x✝ : z < ncz a  ⊢ cz (zo a z) • (ip (gB (nB + zo a z))) (eB k) • gB (nB + zo a z) = (cz (zo a z) * (ip (gB (nB + zo a z))) (eB k)) • lc nM (cpi (zo a z)) eB + (cz (zo a z) * (ip (gB (nB + zo a z))) (eB k)) • (gB (nB + zo a z) - lc nM (cpi (zo a z)) eB) -/ module
    rw [wF_X l, wX, map_add, map_add, A, sy_ap, sw_wC]; lin; rw [B]; generalize lc (V := H1) (ncz a) _ _ = y
    --> y : H1
    --> ⊢ lc nM (fun q => ∑ p ∈ range nM, (xX a p q + sn t * xX a q p) * sE k p) eB + (lc nM (fun q => ∑ z ∈ range (ncz a), cz (zo a z) * sG (nB + zo a z) k * cpi (zo a z) q) eB + y + sn t • (lc nM (fun q => ∑ z ∈ range (ncz a), cz (zo a z) * sG (nB + zo a z) k * cpi (zo a z) q) eB + y)) = lc nM (cX t a k) eB + (1 + sn t) • y
    simp only [lc, cX, if_pos l, sgn_eq, add_smul _ (_ * _), sum_add_distrib, mul_smul (1 + sn t), ← smul_sum]; module
  --> l : ¬a < 7
  · obtain ⟨_, q, -⟩ := F.pa a (by omega); have p : pa a < nM := by omega
    --> left✝ : pa a ≤ qa a;  q : qa a < nM
    rw [wF_P (by omega) h, sy_ap, sw_ten, show ncz a = 0 by rw [ncz, if_neg (by omega), if_neg (by omega)]]; /-> ⊢ (con (eB k)) ((ten (eB (pa a))) (eB (qa a)) + sn t • (ten (eB (qa a))) (eB (pa a))) = lc nM (cX t a k) eB + (1 + sn t) • lc 0 … fun z => lB (zo a z) -/ simp [lc, cX, l, con_ten, add_smul, sum_add_distrib, p, q, sE_eq, sgn_eq, mul_smul]
lemma oV_eq (F : Facts) (t k r) {a} (h : a < nW) : oV t k r a = ip (sy t (wF a)) (ten (eB k) (eB r)) := by
  rw [ip_comm, ← ip_con, ip_comm, cX_eq F t h]; lin; /-> ⊢ oV t k r a = (ip (lc nM (cX t a k) eB)) (eB r) + (1 + sn t) * (ip (lc (ncz a) (fun z => cz (zo a z) * sG (nB + zo a z) k) fun z => lB (zo a z))) (eB r) -/ simp only [lcL, oV, sL, sE_eq, sgn_eq, lB, map_sub, LinearMap.sub_apply, sG_eq]
lemma dI_eq (F : Facts) (k r l s) : (V2 - Wf nW wW wF) (ten (eB k) (eB r)) (ten (eB l) (eB s)) = dI 0 k r l s ∧ (V2 - Wf nW wW wF) (ten (eB k) (eB r)) (ten (eB s) (eB l)) = dI 1 k r l s := by
  have w (t) : ∑ a ∈ range nW, ∑ b ∈ range nW, wW t a b * (ip (sy t (wF a)) (ten (eB k) (eB r)) * ip (sy t (wF b)) (ten (eB l) (eB s))) = wI t k r l s :=
    sum_eq fun a p => by rw [oW, mul_sum]; /-> t a : ℕ;  p : a < nW  ⊢ ∑ b ∈ range nW, wW t a b * ((ip ((sy t) (wF a))) ((ten (eB k)) (eB r)) * (ip ((sy t) (wF b))) ((ten (eB l)) (eB s))) = ∑ i ∈ range nW, oV t k r a * (wW t a i * oV t l s i) -/ exact sum_eq fun b q => by rw [oV_eq F _ _ _ p, oV_eq F _ _ _ q]; /-> b : ℕ;  q : b < nW  ⊢ … = (ip ((sy t) (wF a))) ((ten (eB k)) (eB r)) * (wW t a b * (ip ((sy t) (wF b))) ((ten (eB l)) (eB s))) -/ ring
  simp only [dI, if_true, one_ne_zero, if_false, LinearMap.sub_apply]; rw [vq4_eq F, vq4_eq F, chf_ap, chf_ap]; constructor <;> refine congrArg _ ?_
  --> ⊢ ((Wf nW wW wF) ((ten (eB k)) (eB r))) ((ten (eB l)) (eB s)) = wI 0 k r l s + wI 1 k r l s
  · simp only [Wf_ap, w, sum2]
  --> ⊢ ((Wf nW wW wF) ((ten (eB k)) (eB r))) ((ten (eB s)) (eB l)) = wI 0 k r l s - wI 1 k r l s
  · rw [← sw_ten (eB l)]; simp only [Wf_ap, ← ip_sw, sw_sy]; lin; simp only [mul_left_comm _ (sn _), ← mul_sum, w, sum2]; /-> ⊢ sn 0 * wI 0 k r l s + sn 1 * wI 1 k r l s = wI 0 k r l s - wI 1 k r l s -/ simp [sn, sub_eq_add_neg]
lemma coords (F : Facts) {V : Type} [AddCommGroup V] [Module ℝ V] (f : ℕ → ℕ → V) (h : ∀ p q, ¬ InS p q → f p q = 0) :
    ∑ p ∈ range nM, ∑ q ∈ range nM, f p q = ∑ a ∈ range (nW + 2), wt a • (f (pa a) (qa a) + f (qa a) (pa a)) := by
  trans ∑ p ∈ range nM, ∑ a ∈ range (nW + 2), ∑ q ∈ range nM, ((if p = pa a ∧ q = qa a then wt a else 0) + if p = qa a ∧ q = pa a then wt a else 0) • f p q
  --> ⊢ … = ∑ p ∈ range nM, ∑ a ∈ range (nW + 2), ∑ q ∈ range nM, ((if p = pa a ∧ q = qa a then wt a else 0) + if p = qa a ∧ q = pa a then wt a else 0) • f p q
  · refine sum_eq fun p a => ?_; rw [sum_comm]; refine sum_eq fun q b => ?_; rw [← sum_smul]
    --> p : ℕ;  a : p < nM;  q : ℕ;  b : q < nM
    --> ⊢ f p q = (∑ i ∈ range (nW + 2), ((if p = pa i ∧ q = qa i then wt i else 0) + if p = qa i ∧ q = pa i then wt i else 0)) • f p q
    rcases F.six p a q b with k | k
    --> k : ¬(p < nF ∨ q < nF ∨ p < nI ∧ q < nI)
    · rw [h p q k, smul_zero]
    --> k : 7 ≤ six p q ∧ six p q < nW ∧ pa (six p q) = min p q ∧ qa (six p q) = max p q ∧ ∑ a ∈ range (nW + 2), ((if p = pa a ∧ q = qa a then wt a else 0) + if p = qa a ∧ q = pa a then wt a else 0) = 1
    · rw [k.2.2.2.2, one_smul]
  --> ⊢ ∑ p ∈ range nM, ∑ a ∈ range (nW + 2), ∑ q ∈ range nM, ((if p = pa a ∧ q = qa a then wt a else 0) + if p = qa a ∧ q = pa a then wt a else 0) • f p q = …
  · rw [sum_comm]; refine sum_eq fun a l => ?_
    --> a : ℕ;  l : a < nW + 2
    --> ⊢ ∑ x ∈ range nM, ∑ q ∈ range nM, ((if x = pa a ∧ q = qa a then wt a else 0) + if x = qa a ∧ q = pa a then wt a else 0) • f x q = …
    obtain ⟨_, q, -⟩ := F.pa a l; have p : pa a < nM := by omega
    --> left✝ : pa a ≤ qa a;  q : qa a < nM
    simp [add_smul, sum_add_distrib, ite_and, p, q]
lemma wt_cases (F : Facts) {a} (h : a < nW + 2) : wF a = ten (eB (pa a)) (eB (qa a)) ∨ wt a = 0 := (F.pa a h).2.2.2.imp_left fun k => wF_P k.1 k.2
lemma oB_eq (F : Facts) (k) : oB k = lc nM (fun l => if l < nF then oo k l else 0) eB := by simp only [oB, lc, ite_smul, zero_smul, sum_gd (F.sz.1.trans F.sz.2.1)]
lemma tT_eq (F : Facts) {t} (ht : t < 2) {a} (h : a < nW) : sy t (∑ k ∈ range nF, ten (oB k) (con (eB k) (sy t (wF a)))) = lc (nW + 2) (fun b => tT t b a) fun b => sy t (wF b) := by
  simp only [cX_eq F t h, map_add, sum_add_distrib]; rw [lc]; simp only [tT, add_smul (_ * _), sum_add_distrib]; congr 1
  --> ⊢ (sy t) (∑ x ∈ range nF, (ten (oB x)) (lc nM (cX t a x) eB)) = ∑ x ∈ range (nW + 2), (wt x * (tX t a (pa x) (qa x) + sgn t * tX t a (qa x) (pa x))) • (sy t) (wF x)
  · simp only [oB_eq F, ten_lc, pf_sum]
    --> ⊢ (sy t) (pf (fun p q => ∑ a_1 ∈ range nF, (if p < nF then oo a_1 p else 0) * cX t a a_1 q) eB) = …
    rw [show (fun p q => ∑ k ∈ range nF, (if p < nF then oo k p else 0) * cX t a k q) = tX t a by funext p q; unfold tX; /-> p q : ℕ  ⊢ … = if p < nF then ∑ k ∈ range nF, oo k p * cX t a k q else 0 -/ split <;> simp,
      pf, coords F _ fun p q k => by rw [tX, if_neg fun l => k (.inl l), zero_smul], map_sum]
    --> ⊢ ∑ x ∈ range (nW + 2), (sy t) (wt x • (tX t a (pa x) (qa x) • (ten (eB (pa x))) (eB (qa x)) + tX t a (qa x) (pa x) • (ten (eB (qa x))) (eB (pa x)))) = …
    refine sum_eq fun b l => ?_; rcases wt_cases F l with e | e <;> rw [e]
    --> b : ℕ;  l : b < nW + 2;  e : wF b = (ten (eB (pa b))) (eB (qa b))
    --> ⊢ (sy t) (wt b • (tX t a (pa b) (qa b) • (ten (eB (pa b))) (eB (qa b)) + tX t a (qa b) (pa b) • (ten (eB (qa b))) (eB (pa b)))) = (wt b * (tX t a (pa b) (qa b) + sgn t * tX t a (qa b) (pa b))) • (sy t) ((ten (eB (pa b))) (eB (qa b)))
    · lin; rw [← sw_ten (eB (pa b)) (eB (qa b)), sy_sw, sgn_eq]; /-> ⊢ wt b • (tX t a (pa b) (qa b) • … + tX t a (qa b) (pa b) • sn t • (sy t) ((ten (eB (pa b))) (eB (qa b)))) = (wt b * (tX t a (pa b) (qa b) + sn t * tX t a (qa b) (pa b))) • (sy t) ((ten (eB (pa b))) (eB (qa b))) -/ module
    --> b : ℕ;  l : b < nW + 2;  e : wt b = 0
    --> ⊢ (sy t) (0 • (tX t a (pa b) (qa b) • (ten (eB (pa b))) (eB (qa b)) + tX t a (qa b) (pa b) • (ten (eB (qa b))) (eB (pa b)))) = (0 * (tX t a (pa b) (qa b) + sgn t * tX t a (qa b) (pa b))) • (sy t) (wF b)
    · simp
  --> ⊢ (sy t) (∑ x ∈ range nF, (ten (oB x)) ((1 + sn t) • lc (ncz a) (fun z => cz (zo a z) * sG (nB + zo a z) x) fun z => lB (zo a z))) = ∑ x ∈ range (nW + 2), (if x = nW + a then 1 else 0) • (sy t) (wF x)
  · have e : ∑ k ∈ range nF, ten (oB k) (lc (ncz a) (fun z => cz (zo a z) * sG (nB + zo a z) k) fun z => lB (zo a z)) = sw (rh a) := by
      simp only [rh, map_lc sw, sw_ten]; simp only [rV, lc]; lin; simp only [smul_sum, mul_smul]; /-> ⊢ ∑ x ∈ range nF, ∑ x_1 ∈ range (ncz a), cz (zo a x_1) • sG (nB + zo a x_1) x • (ten (oB x)) (lB (zo a x_1)) = ∑ x ∈ range (ncz a), ∑ x_1 ∈ range nF, cz (zo a x) • sG (nB + zo a x) x_1 • (ten (oB x_1)) (lB (zo a x)) -/ exact sum_comm
    simp only [map_smul, ← smul_sum, e, ite_smul, one_smul, zero_smul]
    --> ⊢ (1 + sn t) • (sy t) (sw (rh a)) = ∑ x ∈ range (nW + 2), if x = nW + a then (sy t) (wF x) else 0
    by_cases l : a < 2
    --> l : a < 2
    · rw [sum_dl (by omega), wF_R F]; /-> ⊢ (1 + sn t) • (sy t) (sw (rh a)) = (sy t) ((sy 0) (rh a)) -/ interval_cases t <;> simp only [sy_ap, map_add, map_smul, sw_sw, sn, if_true, one_ne_zero, if_false] <;> module
    --> l : ¬a < 2
    · simp [rh, lc, show ncz a = 0 by rw [ncz, if_neg (by omega), if_neg (by omega)], l]
end
end

/-! ## The sum of squares -/
section
open MeasureTheory Finset Filter Topology Real Numerics
noncomputable section

def S2 (a b : ℕ) (f : ℕ → ℕ → ℝ) : ℝ := ∑ p ∈ range a, ∑ q ∈ range b, f p q
def S4 (a b c d : ℕ) (f : ℕ → ℕ → ℕ → ℕ → ℝ) : ℝ := ∑ p ∈ range a, ∑ q ∈ range b, ∑ r ∈ range c, ∑ s ∈ range d, f p q r s
lemma S2_add (a b f g) : S2 a b (fun p q => f p q + g p q) = S2 a b f + S2 a b g := by simp only [S2, sum_add_distrib]
lemma S4_add (a b c d f g) : S4 a b c d (fun p q r s => f p q r s + g p q r s) = S4 a b c d f + S4 a b c d g := by simp only [S4, sum_add_distrib]
lemma S4_12 (a b c d f) : S4 a b c d f = S4 b a c d fun q p r s => f p q r s := sum_comm
lemma S4_23 (a b c d f) : S4 a b c d f = S4 a c b d fun p r q s => f p q r s := sum_eq fun _ _ => sum_comm
lemma S4_34 (a b c d f) : S4 a b c d f = S4 a b d c fun p q s r => f p q r s := sum_eq fun _ _ => sum_eq fun _ _ => sum_comm
lemma S4_x (a b c d f) : S4 a b c d f = S4 c d a b fun r s p q => f p q r s := by rw [S4_23, S4_12, S4_34, S4_23]
lemma S2_gd {a b m} (h : a ≤ m) (k : b ≤ m) (f g : ℕ → ℕ → ℝ) : S2 m m (fun p q => (if p < a ∧ q < b then f p q else 0) * g p q) = S2 a b fun p q => f p q * g p q := by
  simp only [S2, ite_mul, zero_mul, ite_and, sum_ite_irrel, sum_const_zero, sum_gd h, sum_gd k]
lemma S4_gd {a b c d m} (h : a ≤ m) (k : b ≤ m) (i : c ≤ m) (j : d ≤ m) (f g : ℕ → ℕ → ℕ → ℕ → ℝ) :
    S4 m m m m (fun p q r s => (if p < a ∧ q < b ∧ r < c ∧ s < d then f p q r s else 0) * g p q r s) = S4 a b c d fun p q r s => f p q r s * g p q r s := by
  simp only [S4, ite_mul, zero_mul, ite_and, sum_ite_irrel, sum_const_zero, sum_gd h, sum_gd k, sum_gd i, sum_gd j]
lemma S2_S4 (a b c d) (f : ℕ → ℕ → ℕ → ℕ → ℝ) (g : ℕ → ℕ → ℝ) : S2 a b (fun p q => (∑ r ∈ range c, ∑ s ∈ range d, f p q r s) * g p q) = S4 a b c d fun p q r s => f p q r s * g p q := by
  simp only [S2, S4, sum_mul]
lemma PK.four {T : Type} {K : T → T → ℝ} (h : PK K) {a b Z} (z : psd (a * b) Z) (v : ℕ → ℕ → T) : 0 ≤ S4 a b a b fun p q r s => Z (p * b + q) (r * b + s) * K (v p q) (v r s) := by
  have s (f : ℕ → ℝ) (n) : ∑ i ∈ range (n * b), f i = ∑ p ∈ range n, ∑ q ∈ range b, f (p * b + q) := by
    induction n with
    --> ⊢ ∑ i ∈ range (0 * b), f i = ∑ p ∈ range 0, ∑ q ∈ range b, f (p * b + q)
    | zero => simp
    --> ih : ∑ i ∈ range (n * b), f i = ∑ p ∈ range n, ∑ q ∈ range b, f (p * b + q)
    --> ⊢ ∑ i ∈ range ((n + 1) * b), f i = ∑ p ∈ range (n + 1), ∑ q ∈ range b, f (p * b + q)
    | succ n ih => rw [Nat.succ_mul, sum_range_add, ih, sum_range_succ]
  have e (p q) (h : q < b) : v ((p * b + q) / b) ((p * b + q) % b) = v p q := by rw [Nat.mul_add_mod_of_lt h, add_comm, Nat.add_mul_div_right _ _ (by omega), Nat.div_eq_of_lt h, zero_add]
  refine (h _ Z (fun i => v (i / b) (i % b)) z).trans_eq ?_; simp only [s]
  --> ⊢ ∑ p ∈ range a, ∑ q ∈ range b, ∑ p_1 ∈ range a, ∑ q_1 ∈ range b, Z (p * b + q) (p_1 * b + q_1) * K (v ((p * b + q) / b) ((p * b + q) % b)) (v ((p_1 * b + q_1) / b) ((p_1 * b + q_1) % b)) = …
  exact sum_eq fun _ _ => sum_eq fun _ x => sum_eq fun _ _ => sum_eq fun _ y => by rw [e _ _ x, e _ _ y]
lemma Nk_eq (m K) : Nk eB m K = S2 m m fun q s => sN q s * K (eB q) (eB s) := by
  simp only [Nk, S2, sN, sub_mul, sum_sub_distrib, sE_eq, mul_sum]; congr 1; /-> ⊢ ∑ i ∈ range m, 2 * K (eB i) (eB i) = ∑ x ∈ range m, ∑ x_1 ∈ range m, (if x = x_1 then 2 else 0) * K (eB x) (eB x_1) -/ exact sum_eq fun q h => by simp [h]
lemma oo_exp (B : Bil H1) (μ : ℝ) (A : ℕ → ℕ → ℝ) : S2 nF nF (fun k l => A k l * B (μ • oB k) (μ • oB l)) =
    S2 nF nF fun p q => (∑ k ∈ range nF, ∑ l ∈ range nF, oo k p * oo l q * A k l) * (μ ^ 2 * B (eB p) (eB q)) := by
  rw [S2_S4, S4_x]; refine sum_eq fun k _ => sum_eq fun l _ => ?_
  --> k : ℕ;  x✝¹ : k < nF;  l : ℕ;  x✝ : l < nF
  --> ⊢ (fun k l => A k l * (B (μ • oB k)) (μ • oB l)) k l = ∑ r ∈ range nF, ∑ s ∈ range nF, (fun r s p q => oo r p * oo s q * A r s * (μ ^ 2 * (B (eB p)) (eB q))) k l r s
  lin; rw [oB, lcL]; simp only [oB, lcR, mul_sum]; /-> ⊢ ∑ x ∈ range nF, ∑ i ∈ range nF, A k l * (μ * (μ * (oo k x * (oo l i * (B (eB x)) (eB i))))) = ∑ x ∈ range nF, ∑ x_1 ∈ range nF, oo k x * oo l x_1 * A k l * (μ ^ 2 * (B (eB x)) (eB x_1)) -/ exact sum_eq fun _ _ => sum_eq fun _ _ => by ring
section
variable (F : Facts) {u : ℕ} (hu : u < 2) {γ : Bil H1} {D : Bil H2} {Ψ : FS 5} (R : Repr5 γ D Ψ)
def G2s (γ : Bil H1) (f : ℕ → ℕ → ℝ) : ℝ := S2 nM nM fun p q => f p q * γ (eB p) (eB q)
def D4s (D : Bil H2) (f : ℕ → ℕ → ℕ → ℕ → ℝ) : ℝ := S4 nM nM nM nM fun p q r s => f p q r s * D (ten (eB p) (eB q)) (ten (eB r) (eB s))
def PF (D : Bil H2) (f : ℕ → ℕ → ℕ → ℝ) : ℝ := ∑ t ∈ range 2, ∑ a ∈ range (nW + 2), ∑ b ∈ range (nW + 2), f t a b * D (sy t (wF a)) (sy t (wF b))
def xx (m : ℕ) : H2 := ten (eB (pa m)) (eB (qa m))
def wZ (u m : ℕ) : H2 := ∑ a ∈ range nM, (ten (lc nM (tl u a) eB) (lc nM (tv u m 0 a) eB) + ten (lc nM (tv u m 1 a) eB) (lc nM (tl u a) eB))
def wL (m : ℕ) : H2 := lc (ncz m) (fun z => cz (zo m z)) fun z => ten (lB (zo m z)) (gB (nB + zo m z) + lc nM (cpi (zo m z)) eB)
lemma wX_eq (m) : wX m = pf (xZ m) eB + (1 / 2 : ℝ) • sy 0 (wL m) := by
  have a : (1 / 2 : ℝ) • sy 0 (wL m) = wC m - ∑ z ∈ range (ncz m), cz (zo m z) • ten (lc nM (cpi (zo m z)) eB) (lc nM (cpi (zo m z)) eB) := by
    rw [wL, wC, map_lc, lc, lc, smul_sum, ← sum_sub_distrib]; refine sum_eq fun z _ => ?_; simp only [sy_ap, sw_ten, sn, if_true, lB]; lin; /-> z : ℕ;  x✝ : z < ncz m  ⊢ (long) -/ module
  rw [a, wX]; simp only [ten_lc, pf_smul, pf_sum, ← mul_assoc]
  --> ⊢ pf (xX m) eB + wC m = pf (xZ m) eB + (wC m - pf (fun p q => ∑ a ∈ range (ncz m), cz (zo m a) * cpi (zo m a) p * cpi (zo m a) q) eB)
  simp only [pf, xX, sub_smul, add_smul, sum_sub_distrib, sum_add_distrib]; /-> ⊢ ∑ x ∈ range nM, ∑ x_1 ∈ range nM, xZ m x x_1 • (ten (eB x)) (eB x_1) - ∑ x ∈ range nM, ∑ x_1 ∈ range nM, (∑ z ∈ range (ncz m), cz (zo m z) * cpi (zo m z) x * cpi (zo m z) x_1) • (ten (eB x)) (eB x_1) + wC m = ∑ p ∈ range nM, ∑ q ∈ range nM, xZ m p q • (ten (eB p)) (eB q) + (wC m - ∑ x ∈ range nM, ∑ x_1 ∈ range nM, (∑ a ∈ range (ncz m), cz (zo m a) * cpi (zo m a) x * cpi (zo m a) x_1) • (ten (eB x)) (eB x_1)) -/ abel
include F hu R
lemma sos_c {c} (hc : c < 2) : S2 (na c) (na c) (fun p r => (zN u c p r - znd u c 0 p r) * (4 * γ (eB p) (eB r) - Nk eB (nb c) fun q s => D (ten (eB p) q) (ten (eB r) s))) ≤
    c0 u c + G2s γ (c1 u c) + D4s D (c2 u c) := by
  have a : na c ≤ nM := by have := F.sz; unfold na; /-> this : nF ≤ nI ∧ nI ≤ nM ∧ nIn ≤ nM ∧ nM ≤ nB ∧ 7 ≤ nW ∧ nM ≤ nY  ⊢ (if c = 0 then nF else nI) ≤ nM -/ split <;> omega
  have b : nb c ≤ nM := by have := F.sz; unfold nb; /-> this : nF ≤ nI ∧ nI ≤ nM ∧ nIn ≤ nM ∧ nM ≤ nB ∧ 7 ≤ nW ∧ nM ≤ nY  ⊢ (if c = 0 then nM else nI) ≤ nM -/ split <;> omega
  have h := add_nonneg (add_nonneg (R.gs.four (F.zg u hu c hc 0 (by simp)) fun p q => (eB p, eB q, zm u c p q)) (R.gt.four (F.zg u hu c hc 1 (by simp)) fun p q => (eB p, eB q)))
    (R.qq.four (F.zg u hu c hc 2 (by simp)) fun p q => (eB p, eB q))
  have h1 : 0 ≤ S2 _ _ _ := R.np eB (nb c) _ _ eB (F.zn u hu c hc 0 (by simp))
  --> h1 : 0 ≤ S2 (na c) (na c) fun p q => znd u c 0 p q * (fun k l => 4 * (γ k) l - Nk eB (nb c) fun r s => (D ((ten k) r)) ((ten l) s)) (eB p) (eB q)
  have h2 : 0 ≤ S2 _ _ _ := R.nh eB (nb c) _ _ eB (F.zn u hu c hc 1 (by simp))
  --> h2 : 0 ≤ S2 (na c) (na c) fun p q => znd u c 1 p q * (fun k l => 12 * (ip k) l - 6 * (γ k) l - Nk eB (nb c) fun r s => 2 * (ip r) k * (ip s) l - (ip r) k * (γ s) l - (ip s) l * (γ r) k + 2 * ((ip k) l * (γ r) s) - (D ((ten l) r)) ((ten k) s)) (eB p) (eB q)
  refine (le_add_of_nonneg_right (add_nonneg (add_nonneg h1 h2) h)).trans_eq ?_; clear h h1 h2
  have n (Z A : ℕ → ℕ → ℝ) (K : ℕ → ℕ → H1 → H1 → ℝ) : S2 (na c) (na c) (fun p r => Z p r * (A p r - Nk eB (nb c) (K p r))) =
      S2 (na c) (na c) (fun p r => Z p r * A p r) + S4 (na c) (nb c) (na c) (nb c) fun p q r s => -(Z p r * (sN q s * K p r (eB q) (eB s))) := by
    rw [S4_23]; simp only [Nk_eq, S2, S4, mul_sub, mul_sum, sum_sub_distrib, sum_neg_distrib]; /-> ⊢ ∑ x ∈ range (na c), ∑ x_1 ∈ range (na c), Z x x_1 * A x x_1 - ∑ x ∈ range (na c), ∑ x_1 ∈ range (na c), ∑ x_2 ∈ range (nb c), ∑ i ∈ range (nb c), Z x x_1 * (sN x_2 i * K x x_1 (eB x_2) (eB i)) = ∑ x ∈ range (na c), ∑ x_1 ∈ range (na c), Z x x_1 * A x x_1 + -∑ x ∈ range (na c), ∑ x_1 ∈ range (na c), ∑ x_2 ∈ range (nb c), ∑ x_3 ∈ range (nb c), Z x x_1 * (sN x_2 x_3 * K x x_1 (eB x_2) (eB x_3)) -/ ring
  rw [n, n, n, add_add_add_comm (S2 _ _ _) _ (S2 _ _ _), add_assoc _ _ (S4 _ _ _ _ _ + _ + _), add_add_add_comm (S2 _ _ _)]; simp only [← S2_add, ← S4_add]
  have e1 : G2s γ (c1 u c) = S2 (na c) (na c) (fun p q => (4 * zN u c p q - 6 * znd u c 1 p q) * γ (eB p) (eB q)) + S4 (na c) (nb c) (na c) (nb c) fun p q r s =>
      (zg u c 0 p q r s + 3 / 2 * zg u c 1 p q r s - 2 * zg u c 2 p q r s - 2 * znd u c 1 p r * sN q s) * sE p r * γ (eB q) (eB s) + -2 * zg u c 2 p q r s * sE q s * γ (eB p) (eB r)
      + ((znd u c 1 p r * sN q s * sE s r - zg u c 0 p q r s * zm u c r s) * γ (eB p) (eB q) + (znd u c 1 p r * sN q s * sE q p - zg u c 0 p q r s * zm u c p q) * γ (eB r) (eB s)
      + zg u c 2 p q r s * sE q r * γ (eB p) (eB s) + zg u c 2 p q r s * sE p s * γ (eB r) (eB q)) := by
    simp only [G2s, c1, add_mul _ _ (γ _ _), S2_add, S4_add]; rw [S2_gd b b, S2_gd a a, S2_gd a b, S2_gd a a, add_comm]; simp only [c1qs, c1pr, c1pq, S2_S4, add_mul _ _ (γ _ _), S4_add]
    refine congrArg _ (congrArg₂ _ (congrArg₂ _ (by rw [S4_x, S4_23]) (S4_23 _ _ _ _ _)) (congrArg₂ _ (congrArg₂ _ (congrArg _ (S4_x _ _ _ _ _)) ?_) ?_))
    --> ⊢ (S4 (na c) (nb c) (na c) (nb c) fun p q r s => zg u c 2 p s r q * sE s r * (γ (eB p)) (eB q)) = S4 (na c) (nb c) (na c) (nb c) fun p q r s => …
    · rw [S4_23, S4_34, S4_23]
    --> ⊢ (S4 (na c) (nb c) (na c) (nb c) fun p q r s => zg u c 2 r q p s * sE r s * (γ (eB p)) (eB q)) = S4 (na c) (nb c) (na c) (nb c) fun p q r s => …
    · rw [S4_23, S4_12, S4_23]
  have e2 : D4s D (c2 u c) = S4 (na c) (nb c) (na c) (nb c) fun p q r s => (zg u c 0 p q r s - zg u c 1 p q r s / 2) * D (ten (eB q) (eB r)) (ten (eB p) (eB s))
      + (znd u c 1 p r * sN q s - zg u c 1 p q r s) * D (ten (eB q) (eB r)) (ten (eB s) (eB p)) + (zg u c 2 p q r s - zN u c p r * sN q s) * D (ten (eB p) (eB q)) (ten (eB r) (eB s)) := by
    simp only [D4s, c2, add_mul _ _ (D _ _), S4_add]; rw [S4_gd b a a b, S4_gd b a b a, S4_gd a b a b]
    exact congrArg₂ _ (congrArg₂ _ (by rw [S4_23, S4_12]) (by rw [S4_34, S4_23, S4_12])) rfl
  rw [e1, e2, show c0 u c = S2 (na c) (na c) _ + S4 (na c) (nb c) (na c) (nb c) _ from add_comm _ _, add_add_add_comm (S2 _ _ _), add_assoc (S2 _ _ _ + _)]; simp only [← S2_add, ← S4_add]
  refine congrArg₂ _ (congrArg _ ?_) (congrArg _ ?_)
  --> ⊢ (fun p q => (zN u c p q - znd u c 0 p q) * (4 * (γ (eB p)) (eB q)) + (znd u c 0 p q * (4 * (γ (eB p)) (eB q)) + znd u c 1 p q * (12 * (ip (eB p)) (eB q) - 6 * (γ (eB p)) (eB q)))) = fun p q => 12 * znd u c 1 p q * sE p q + (4 * zN u c p q - 6 * znd u c 1 p q) * (γ (eB p)) (eB q)
  · funext p q; rw [sE_eq]; /-> p q : ℕ  ⊢ … = 12 * znd u c 1 p q * (ip (eB p)) (eB q) + … -/ ring
  · funext p q r s; rw [R.sw4 (eB r) (eB q), R.gc (eB s) (eB r), R.gc (eB q) (eB p), R.gc (eB r) (eB q)]; simp only [sE_eq, zg]; /-> p q r s : ℕ  ⊢ (long) -/ ring
lemma sos_t : 0 ≤ G2s γ (tK u) + 2 * ∑ m ∈ range 7, D (xx m) (wZ u m) + ∑ m ∈ range 7, ∑ n ∈ range 7, ((tY u m 0 n 0 + tY u m 1 n 1) * D (xx m) (xx n) + (tY u m 0 n 1 + tY u m 1 n 0) * D (xx m) (sw (xx n))) := by
  have h := sum_nonneg fun a (_ : a ∈ range nM) => R.t2 (range 7 ×ˢ range 2) (lc nM (tl u a) eB) (fun m => lc nM (tv u m.1 m.2 a) eB) (fun m => if m.2 = 0 then eB (pa m.1) else eB (qa m.1))
    (fun m => if m.2 = 0 then eB (qa m.1) else eB (pa m.1)) (fun m => exp (trho m.1)) fun _ => exp_pos _
  refine h.trans_eq ?_; clear h
  rw [sum_add_distrib, sum_add_distrib, sum_add_distrib, add_right_comm, add_right_comm (∑ a ∈ range nM, γ _ _)]; refine congrArg₂ _ (congrArg₂ _ ?_ ?_) ?_
  · have s (n) (f : ℕ → ℕ → ℕ → ℝ) : G2s γ (fun p q => ∑ a ∈ range n, f a p q) = ∑ a ∈ range n, G2s γ (f a) := by
      simp only [G2s, S2, sum_mul]; symm; rw [sum_comm]; /-> ⊢ ∑ y ∈ range nM, ∑ x ∈ range n, ∑ x_1 ∈ range nM, f x y x_1 * (γ (eB y)) (eB x_1) = ∑ x ∈ range nM, ∑ x_1 ∈ range nM, ∑ i ∈ range n, f i x x_1 * (γ (eB x)) (eB x_1) -/ exact sum_eq fun _ _ => sum_comm
    have p (f g) : G2s γ (fun p q => f p q + g p q) = G2s γ f + G2s γ g := by simp only [G2s, add_mul, S2_add]
    have m (c : ℝ) (f) : G2s γ (fun p q => c * f p q) = c * G2s γ f := by simp only [G2s, S2, mul_sum, mul_assoc]
    have o (f : ℕ → ℝ) : G2s γ (fun p q => f p * f q) = γ (lc nM f eB) (lc nM f eB) := by rw [lcL]; /-> ⊢ (G2s γ fun p q => f p * f q) = ∑ b ∈ range nM, f b * (γ (eB b)) (lc nM f eB) -/ simp only [G2s, S2, lcR, mul_sum, mul_assoc]
    unfold tK; simp only [s, p, m, o]; rw [← sum_add_distrib]; refine sum_eq fun a _ => congrArg _ ?_
    --> a : ℕ;  x✝ : a < nM  ⊢ (long)
    rw [mul_assoc, sum_product, sum_product]; refine congrArg _ (congrArg₂ _ (sum_eq fun _ _ => ?_) (sum_eq fun _ _ => ?_)) <;> simp only [sum2, if_true, one_ne_zero, if_false, sE_eq] <;> ring
  --> ⊢ ∑ x ∈ range nM, 2 * ∑ a ∈ range 7 ×ˢ range 2, (D ((ten (lc nM (tl u x) eB)) (lc nM (tv u a.1 a.2 x) eB))) ((ten (if a.2 = 0 then eB (pa a.1) else eB (qa a.1))) (if a.2 = 0 then eB (qa a.1) else eB (pa a.1))) = …
  · rw [← mul_sum]; simp only [sum_product]; rw [sum_comm]; refine congrArg _ (sum_eq fun m _ => ?_); rw [wZ, map_sum]; refine sum_eq fun a _ => ?_
    --> m : ℕ;  x✝¹ : m < 7;  a : ℕ;  x✝ : a < nM
    --> ⊢ ∑ x ∈ range 2, (D ((ten (lc nM (tl u a) eB)) (lc nM (tv u m x a) eB))) ((ten (if x = 0 then eB (pa m) else eB (qa m))) (if x = 0 then eB (qa m) else eB (pa m))) = (D (xx m)) ((ten (lc nM (tl u a) eB)) (lc nM (tv u m 0 a) eB) + (ten (lc nM (tv u m 1 a) eB)) (lc nM (tl u a) eB))
    simp only [sum2, if_true, one_ne_zero, if_false, map_add, R.comm (xx m)]; rw [R.sw4 _ _ (eB (qa m))]; /-> ⊢ (D ((ten (lc nM (tl u a) eB)) (lc nM (tv u m 0 a) eB))) ((ten (eB (pa m))) (eB (qa m))) + (D ((ten (lc nM (tv u m 1 a) eB)) (lc nM (tl u a) eB))) ((ten (eB (pa m))) (eB (qa m))) = (D ((ten (lc nM (tl u a) eB)) (lc nM (tv u m 0 a) eB)) + D ((ten (lc nM (tv u m 1 a) eB)) (lc nM (tl u a) eB))) (xx m) -/ rfl
  --> ⊢ ∑ x ∈ range nM, ∑ a ∈ range 7 ×ˢ range 2, ∑ b ∈ range 7 ×ˢ range 2, (ip (lc nM (tv u a.1 a.2 x) eB)) (lc nM (tv u b.1 b.2 x) eB) * (D ((ten (if a.2 = 0 then eB (pa a.1) else eB (qa a.1))) (if a.2 = 0 then eB (qa a.1) else eB (pa a.1)))) ((ten (if b.2 = 0 then eB (pa b.1) else eB (qa b.1))) (if b.2 = 0 then eB (qa b.1) else eB (pa b.1))) = …
  · simp only [sum_product]; rw [sum_comm]; refine sum_eq fun m _ => ?_; simp only [sum2, ← sum_add_distrib]; rw [sum_comm]; refine sum_eq fun n _ => ?_
    --> m : ℕ;  x✝¹ : m < 7;  n : ℕ;  x✝ : n < 7  ⊢ (long)
    have y (t s) : ∑ a ∈ range nM, ip (lc nM (tv u m t a) eB) (lc nM (tv u n s a) eB) = tY u m t n s := sum_eq fun a _ => by rw [lcL]; /-> t s a : ℕ;  x✝ : a < nM  ⊢ ∑ b ∈ range nM, tv u m t a b * (ip (eB b)) (lc nM (tv u n s a) eB) = ∑ p ∈ range nM, tv u m t a p * tvS u n s a p -/ simp only [lcR, tvS, sE_eq]
    simp only [if_true, one_ne_zero, if_false, sum_add_distrib, ← sum_mul, y, xx, sw_ten]; rw [R.sw4 (eB (qa m)) _ (eB (pa n)), R.sw4 (eB (qa m)) _ (eB (qa n))]; ring
lemma sos_d : ∑ m ∈ range 7, D (xx m) (wZ u m) ≤ ∑ m ∈ range 7, D (xx m) (pf (xZ m) eB) + zErr u
    + 1 / 2 * D4s D fun p q r s => ∑ m ∈ range 7, if p = pa m then if q = qa m then if InS r s then 2 * dZ u m r s else 0 else 0 else 0 := by
  have e (n) (f : ℕ → ℕ → ℕ → ℕ → ℕ → ℝ) : D4s D (fun p q r s => ∑ m ∈ range n, f m p q r s) = ∑ m ∈ range n, D4s D (f m) := by
    induction n with
    --> ⊢ (D4s D fun p q r s => ∑ m ∈ range 0, f m p q r s) = ∑ m ∈ range 0, D4s D (f m)
    | zero => simp [D4s, S4]
    --> ih : (D4s D fun p q r s => ∑ m ∈ range n, f m p q r s) = ∑ m ∈ range n, D4s D (f m)
    --> ⊢ (D4s D fun p q r s => ∑ m ∈ range (n + 1), f m p q r s) = ∑ m ∈ range (n + 1), D4s D (f m)
    | succ n ih => simp only [sum_range_succ, ← ih]; /-> ⊢ (D4s D fun p q r s => ∑ m ∈ range n, f m p q r s + f n p q r s) = (D4s D fun p q r s => ∑ m ∈ range n, f m p q r s) + D4s D (f n) -/ simp only [D4s, add_mul, S4_add]
  have b (p q) : D (ten (eB p) (eB q)) (ten (eB p) (eB q)) ≤ 4 * (sE p p * sE q q) := by
    have k (s t) := (an_le (sp (eB q) t) (R.as.an (sp (eB p) s))).trans (mul_le_mul_of_nonneg_left (an_le _ R.as) (ip_pos _))
    --> k : ∀ (s t : Bool), (fp ((an (sp (eB q) t)) ((an (sp (eB p) s)) Ψ))) ((an (sp (eB q) t)) ((an (sp (eB p) s)) Ψ)) ≤ (ip (sp (eB q) t)) (sp (eB q) t) * ((ip (sp (eB p) s)) (sp (eB p) s) * (fp Ψ) Ψ)
    simp only [ip_sp, if_true, R.one, ← sE_eq] at k; simp only [R.d, Fintype.sum_bool]; /-> k : ∀ (s t : Bool), … ≤ sE q q * (sE p p * 1)  ⊢ (long) -/ linarith [k true true, k true false, k false true, k false false]
  rw [e, zErr, mul_sum, ← sum_add_distrib, ← sum_add_distrib]; refine sum_le_sum fun m l => ?_
  --> m : ℕ;  l : m ∈ range 7
  --> ⊢ (D (xx m)) (wZ u m) ≤ ((D (xx m)) (pf (xZ m) eB) + ∑ r ∈ range nM, ∑ s ∈ range nM, if r < nF ∨ s < nF ∨ r < nI ∧ s < nI then 0 else |dZ u m r s| * (2 * (sE (pa m) (pa m) * sE (qa m) (qa m) + sE r r * sE s s))) + 1 / 2 * D4s D fun p q r s => …
  obtain ⟨p, q, -⟩ := F.pa m (by have := F.sz; have := mem_range.1 l; /-> this✝ : nF ≤ nI ∧ nI ≤ nM ∧ nIn ≤ nM ∧ nM ≤ nB ∧ 7 ≤ nW ∧ nM ≤ nY;  this : m < 7  ⊢ m < nW + 2 -/ omega)
  --> p : pa m ≤ qa m;  q : qa m < nM
  rw [wZ, sum_add_distrib, map_add]
  --> ⊢ (D (xx m)) (∑ x ∈ range nM, (ten (lc nM (tl u x) eB)) (lc nM (tv u m 0 x) eB)) + (D (xx m)) (∑ x ∈ range nM, (ten (lc nM (tv u m 1 x) eB)) (lc nM (tl u x) eB)) ≤ …
  simp only [ten_lc, pf_sum, pf_R, D4s, S4, ite_mul, zero_mul, sum_ite_irrel, sum_const_zero, sum_dl q, sum_dl (p.trans_lt q), mul_sum _ _ (1 / 2 : ℝ)]
  simp only [← sum_add_distrib]; refine sum_le_sum fun r _ => sum_le_sum fun s _ => ?_
  --> r : ℕ;  x✝¹ : r ∈ range nM;  s : ℕ;  x✝ : s ∈ range nM
  --> ⊢ (∑ a ∈ range nM, tl u a r * tv u m 0 a s) * (D (xx m)) ((ten (eB r)) (eB s)) + (∑ a ∈ range nM, tv u m 1 a r * tl u a s) * (D (xx m)) ((ten (eB r)) (eB s)) ≤ (xZ m r s * (D (xx m)) ((ten (eB r)) (eB s)) + …) + 1 / 2 * if InS r s then 2 * dZ u m r s * (D ((ten (eB (pa m))) (eB (qa m)))) ((ten (eB r)) (eB s)) else 0
  have : |D (xx m) (ten (eB r) (eB s))| ≤ 2 * (sE (pa m) (pa m) * sE (qa m) (qa m) + sE r r * sE s s) := by
    have x := R.pos (xx m + ten (eB r) (eB s)); have y := R.pos (xx m - ten (eB r) (eB s)); have z := R.comm (xx m) (ten (eB r) (eB s)); have w : D (xx m) (xx m) ≤ _ := b _ _
    --> x : 0 ≤ (D (xx m + (ten (eB r)) (eB s))) (xx m + (ten (eB r)) (eB s))
    --> y : 0 ≤ (D (xx m - (ten (eB r)) (eB s))) (xx m - (ten (eB r)) (eB s))
    --> z : (D (xx m)) ((ten (eB r)) (eB s)) = (D ((ten (eB r)) (eB s))) (xx m)
    --> w : (D (xx m)) (xx m) ≤ 4 * (sE (pa m) (pa m) * sE (qa m) (qa m))
    lin at x y; rw [abs_le]; constructor <;> linarith [b r s]
  replace this := (le_abs_self _).trans ((abs_mul (dZ u m r s) _).trans_le (mul_le_mul_of_nonneg_left this (abs_nonneg _)))
  --> this : dZ u m r s * (D (xx m)) ((ten (eB r)) (eB s)) ≤ |dZ u m r s| * (2 * …)
  unfold InS; unfold dZ xx at this ⊢; /-> this : (∑ a ∈ range nM, tl u a r * tv u m 0 a s + ∑ a ∈ range nM, tv u m 1 a r * tl u a s - xZ m r s) * (D ((ten (eB (pa m))) (eB (qa m)))) ((ten (eB r)) (eB s)) ≤ |∑ a ∈ range nM, tl u a r * tv u m 0 a s + ∑ a ∈ range nM, tv u m 1 a r * tl u a s - xZ m r s| * …  ⊢ (long) -/ split_ifs <;> linarith
lemma sos_z {m} (hm : m < 2) (L : Fin (ncz m) → H1) (h : ∀ v : ℕ → H1, ∃ w : Fin (ncz m) → H1, ∑ a, ten (L a) (w a) = ∑ z ∈ range (ncz m), ten (lB (zo m z)) (v z) ∧
      ∑ a, ip (w a) (w a) = ∑ z ∈ range (ncz m), ∑ y ∈ range (ncz m), gam u (zo m z) (zo m y) * ip (v z) (v y)) :
    0 ≤ ∑ a, γ (L a) (L a) + D (xx m) (sy 0 (wL m)) + (2 * muu u * D (xx m) (sy 0 (rh m)) + kx u m * D (xx m) (xx m) - kr u m * muu u ^ 2 * D (sy 0 (rh m)) (sy 0 (rh m))) := by
  have r (z) : rV z = lc nM (yR z) eB := by
    rw [rV, show oB = _ from funext (oB_eq F), lc_lc]; congr 1; funext q; unfold yR; /-> q : ℕ  ⊢ (∑ i ∈ range nF, sG (nB + z) i * if q < nF then oo i q else 0) = if q < nF then ∑ k ∈ range nF, sG (nB + z) k * oo k q else 0 -/ split <;> simp
  have k (j) : D (sy 0 (hJ j • wL m + muu u • rh m)) (sy 0 (hJ j • wL m + muu u • rh m)) ≤ 4 * eJ u j m * ∑ a, γ (L a) (L a) := by
    obtain ⟨w, a, b⟩ := h fun z => cz (zo m z) • (hJ j • gB (nB + zo m z) + lc nM (yJ u j (zo m z)) eB)
    --> w : Fin (ncz m) → H1
    --> a : ∑ a, (ten (L a)) (w a) = ∑ z ∈ range (ncz m), (ten (lB (zo m z))) (cz (zo m z) • (hJ j • gB (nB + zo m z) + lc nM (yJ u j (zo m z)) eB))
    --> b : ∑ a, (ip (w a)) (w a) = ∑ z ∈ range (ncz m), ∑ y ∈ range (ncz m), gam u (zo m z) (zo m y) * (ip (cz (zo m z) • (hJ j • gB (nB + zo m z) + lc nM (yJ u j (zo m z)) eB))) (cz (zo m y) • (hJ j • gB (nB + zo m y) + lc nM (yJ u j (zo m y)) eB))
    have e : ∑ a, (ten (L a) (w a) + ten (w a) (L a)) = sy 0 (hJ j • wL m + muu u • rh m) := by
      trans sy 0 (∑ a, ten (L a) (w a))
      --> ⊢ ∑ a, ((ten (L a)) (w a) + (ten (w a)) (L a)) = (sy 0) (∑ a, (ten (L a)) (w a))
      · rw [map_sum]; /-> ⊢ ∑ a, ((ten (L a)) (w a) + (ten (w a)) (L a)) = ∑ x, (sy 0) ((ten (L x)) (w x)) -/ simp only [sy_ap, sw_ten, sn, if_true, one_smul]
      --> ⊢ (sy 0) (∑ a, (ten (L a)) (w a)) = (sy 0) (hJ j • wL m + muu u • rh m)
      rw [a, wL, rh, lc, lc, smul_sum, smul_sum, ← sum_add_distrib]; refine congrArg _ (sum_eq fun z _ => ?_)
      --> z : ℕ;  x✝ : z < ncz m
      --> ⊢ (ten (lB (zo m z))) (cz (zo m z) • (hJ j • gB (nB + zo m z) + lc nM (yJ u j (zo m z)) eB)) = hJ j • cz (zo m z) • (ten (lB (zo m z))) (gB (nB + zo m z) + lc nM (cpi (zo m z)) eB) + muu u • cz (zo m z) • (ten (lB (zo m z))) (rV (zo m z))
      rw [show lc nM (yJ u j (zo m z)) eB = hJ j • lc nM (cpi (zo m z)) eB + muu u • rV (zo m z) by simp only [r, lc, yJ, add_smul, mul_smul, sum_add_distrib, smul_sum]]; lin; /-> ⊢ cz (zo m z) • (hJ j • (ten (lB (zo m z))) (gB (nB + zo m z)) + (hJ j • (ten (lB (zo m z))) (lc nM (cpi (zo m z)) eB) + muu u • (ten (lB (zo m z))) (rV (zo m z)))) = hJ j • cz (zo m z) • ((ten (lB (zo m z))) (gB (nB + zo m z)) + (ten (lB (zo m z))) (lc nM (cpi (zo m z)) eB)) + … -/ module
    have f : ∑ a, ip (w a) (w a) = eJ u j m := by
      have s {f g : ℕ → ℕ → ℝ} (h : ∀ i j, f i j + f j i = g i j + g j i) : S2 (ncz m) (ncz m) f = S2 (ncz m) (ncz m) g := by
        simpa only [QF, S2, one_mul, mul_one] using QF_eq (n := ncz m) (x := fun _ => 1) fun i _ j _ => h i j
      have v (z y) : ∑ p ∈ range nM, yJ u j z p * vJ u j y p = ip (lc nM (yJ u j z) eB) ((2 * hJ j) • gB (nB + y) + lc nM (yJ u j y) eB) := by
        rw [lcL]; lin; /-> ⊢ … = ∑ x ∈ range nM, yJ u j z x * (2 * hJ j * (ip (eB x)) (gB (nB + y)) + (ip (eB x)) (lc nM (yJ u j y) eB)) -/ simp only [lcR, vJ, sE_eq, sG_eq, ip_comm (gB _)]
      rw [b]; refine s fun z y => ?_
      --> z y : ℕ  ⊢ (long)
      simp only [v, gS_eq, gam, max_comm (zo m y), min_comm (zo m y)]; lin
      rw [ip_comm (gB (nB + zo m z)) (lc _ _ _), ip_comm (gB (nB + zo m y)) (lc _ _ _)]; ring
    rw [← e, ← f]; /-> ⊢ (D (∑ a, ((ten (L a)) (w a) + (ten (w a)) (L a)))) (∑ a, ((ten (L a)) (w a) + (ten (w a)) (L a))) ≤ (4 * ∑ a, (ip (w a)) (w a)) * ∑ a, (γ (L a)) (L a) -/ exact R.mono _ _ _
  have K : 0 ≤ ∑ a, γ (L a) (L a) := sum_nonneg fun _ _ => by rw [R.g]; /-> x✝¹ : Fin (ncz m);  x✝ : x✝¹ ∈ univ  ⊢ 0 ≤ ∑ s, (fp ((an (sp (L x✝¹) s)) Ψ)) ((an (sp (L x✝¹) s)) Ψ) -/ exact sum_nonneg fun _ _ => fp_pos _
  obtain ⟨a, b, c⟩ := F.kx u hu m hm
  --> a : 0 < kx u m;  b : 0 ≤ kr u m;  c : 4 * eJ u 0 m / kx u m + 4 * eJ u 1 m * kr u m ≤ 1
  have k0 := k 0; have k1 := mul_le_mul_of_nonneg_left (k 1) b; replace c := mul_le_mul_of_nonneg_right c K
  --> k0 : (D ((sy 0) (hJ 0 • wL m + muu u • rh m))) ((sy 0) (hJ 0 • wL m + muu u • rh m)) ≤ 4 * eJ u 0 m * ∑ a, (γ (L a)) (L a)
  --> k1 : kr u m * (D ((sy 0) (hJ 1 • wL m + muu u • rh m))) ((sy 0) (hJ 1 • wL m + muu u • rh m)) ≤ kr u m * (4 * eJ u 1 m * ∑ a, (γ (L a)) (L a))
  --> c : (4 * eJ u 0 m / kx u m + 4 * eJ u 1 m * kr u m) * ∑ a, (γ (L a)) (L a) ≤ 1 * ∑ a, (γ (L a)) (L a)
  have p (w) : -(2 * D (xx m) w + kx u m * D (xx m) (xx m)) ≤ D w w / kx u m := by
    have := R.pos (w + kx u m • xx m); lin at this; rw [R.comm w (xx m)] at this; rw [le_div_iff₀ a]; /-> this : 0 ≤ (D w) w + kx u m * (D (xx m)) w + kx u m * ((D (xx m)) w + kx u m * (D (xx m)) (xx m))  ⊢ -(2 * (D (xx m)) w + kx u m * (D (xx m)) (xx m)) * kx u m ≤ (D w) w -/ linarith
  replace k0 := (p _).trans (div_le_div_of_nonneg_right k0 a.le)
  --> k0 : -(2 * (D (xx m)) … + kx u m * (D (xx m)) (xx m)) ≤ (4 * eJ u 0 m * ∑ a, (γ (L a)) (L a)) / kx u m
  simp only [hJ, if_true, one_ne_zero, if_false] at k0 k1; lin at k0 k1; /-> k0 : -(2 * (1 / 2 * (D (xx m)) ((sy 0) (wL m)) + muu u * (D (xx m)) ((sy 0) (rh m))) + kx u m * (D (xx m)) (xx m)) ≤ …;  k1 : kr u m * (0 * (0 * (D ((sy 0) (wL m))) ((sy 0) (wL m)) + muu u * (D ((sy 0) (rh m))) ((sy 0) (wL m))) + muu u * (0 * (D ((sy 0) (wL m))) ((sy 0) (rh m)) + muu u * (D ((sy 0) (rh m))) ((sy 0) (rh m)))) ≤ … -/ linear_combination k0 + k1 + c
omit F hu in
lemma D_sy (t a b) : D (sy t a) (sy t b) = 2 * D a b + 2 * sn t * D a (sw b) := by
  simp only [sy_ap]; lin; rw [R.sw, ← R.sw (sw a), sw_sw]; /-> ⊢ (D a) b + sn t * (D a) (sw b) + sn t * ((D a) (sw b) + sn t * (D a) b) = 2 * (D a) b + 2 * sn t * (D a) (sw b) -/ linear_combination D a b * sn_sq t
lemma PF_k4 : PF D (fun t a b => wt a * wt b * (k4 u (pa a) (qa a) (pa b) (qa b) + k4 u (qa a) (pa a) (qa b) (pa b) + sgn t * (k4 u (qa a) (pa a) (pa b) (qa b) + k4 u (pa a) (qa a) (qa b) (pa b)))) = 4 * D4s D (k4 u) := by
  have z (p q r s) (h : ¬ InS p q ∨ ¬ InS r s) : k4 u p q r s = 0 := by
    unfold InS at h; simp only [k4, c2, na, nb, if_true, one_ne_zero, if_false]
    --> h : ¬(p < nF ∨ q < nF ∨ p < nI ∧ q < nI) ∨ ¬(r < nF ∨ s < nF ∨ r < nI ∧ s < nI)  ⊢ (long)
    iterate 9 rw [if_neg (by omega)]
    --> ⊢ (0 + 0 + 0 + (0 + 0 + 0) + 0 + 0 + ∑ m ∈ range 7, if p = pa m then if q = qa m then if r < nF ∨ s < nF ∨ r < nI ∧ s < nI then 2 * dZ u m r s else 0 else 0 else 0) + 0 = 0
    simp only [zero_add, add_zero]; refine sum_eq_zero fun m l => ?_
    --> m : ℕ;  l : m ∈ range 7  ⊢ (if p = pa m then … else 0) = 0
    obtain ⟨_, _, _, -⟩ := F.pa m (by have := F.sz; have := mem_range.1 l; omega); /-> left✝² : pa m ≤ qa m;  left✝¹ : qa m < nM;  left✝ : pa m < nF ∨ qa m < nI -/ split_ifs <;> first | rfl | omega
  rw [D4s, S4, coords F _ fun p q h => by simp only [z p q _ _ (.inl h), zero_mul, sum_const_zero], PF, sum_comm, mul_sum]; refine sum_eq fun a p => ?_
  --> a : ℕ;  p : a < nW + 2
  --> ⊢ ∑ x ∈ range 2, ∑ b ∈ range (nW + 2), wt a * wt b * (… + sgn x * …) * (D ((sy x) (wF a))) ((sy x) (wF b)) = 4 * wt a • (∑ r ∈ range nM, ∑ s ∈ range nM, k4 u (pa a) (qa a) r s * (D ((ten (eB (pa a))) (eB (qa a)))) ((ten (eB r)) (eB s)) + ∑ r ∈ range nM, ∑ s ∈ range nM, k4 u (qa a) (pa a) r s * (D ((ten (eB (qa a))) (eB (pa a)))) ((ten (eB r)) (eB s)))
  rw [coords F _ fun r s h => by rw [z _ _ _ _ (.inr h), zero_mul], coords F _ fun r s h => by rw [z _ _ _ _ (.inr h), zero_mul], sum_comm, ← sum_add_distrib, smul_sum, mul_sum]; refine sum_eq fun b q => ?_
  --> b : ℕ;  q : b < nW + 2  ⊢ (long)
  rcases wt_cases F p with x | x <;> rcases wt_cases F q with y | y <;> rw [x, y] <;> simp only [sum2, smul_eq_mul]
  --> x : wF a = (ten (eB (pa a))) (eB (qa a));  y : wF b = (ten (eB (pa b))) (eB (qa b))  ⊢ (long)
  · simp only [D_sy R, sw_ten, sgn, sn, if_true, one_ne_zero, if_false]; rw [R.sw4 (eB (qa a)) _ (eB (pa b)), R.sw4 (eB (qa a)) _ (eB (qa b))]; ring
  --> x : wF a = (ten (eB (pa a))) (eB (qa a));  y : wt b = 0  ⊢ (long)
  all_goals ring
lemma PF_kR : PF D (kR u) = 4 * (2 * ∑ m ∈ range 7, D (xx m) (wX m) + ∑ m ∈ range 7, ∑ n ∈ range 7, ((tY u m 0 n 0 + tY u m 1 n 1) * D (xx m) (xx n) + (tY u m 0 n 1 + tY u m 1 n 0) * D (xx m) (sw (xx n)))
    + ∑ m ∈ range 2, (2 * muu u * D (xx m) (sy 0 (rh m)) + kx u m * D (xx m) (xx m) - kr u m * muu u ^ 2 * D (sy 0 (rh m)) (sy 0 (rh m)))) := by
  have sz := F.sz
  --> sz : nF ≤ nI ∧ nI ≤ nM ∧ nIn ≤ nM ∧ nM ≤ nB ∧ 7 ≤ nW ∧ nM ≤ nY
  have x (m) (h : m < 7) : xi m < nW + 2 ∧ wF (xi m) = xx m := by
    obtain ⟨a, b, c, -⟩ := F.pa m (by omega)
    --> a : pa m ≤ qa m;  b : qa m < nM;  c : pa m < nF ∨ qa m < nI
    obtain ⟨p, q, r, s, -⟩ := (F.six (pa m) (by omega) (qa m) b).resolve_left (by omega)
    --> p : 7 ≤ six (pa m) (qa m);  q : six (pa m) (qa m) < nW
    --> r : pa (six (pa m) (qa m)) = min (pa m) (qa m);  s : qa (six (pa m) (qa m)) = max (pa m) (qa m)
    exact ⟨by unfold xi; omega, by rw [xi, wF_P p q, r, s, min_eq_left a, max_eq_right a]; /-> ⊢ (ten (eB (pa m))) (eB (qa m)) = xx m -/ rfl⟩
  have c (n) (f : ℕ → ℕ → ℕ → ℝ) (g : ℕ → ℕ → ℝ) : ∑ a ∈ range (nW + 2), ∑ b ∈ range (nW + 2), (∑ m ∈ range n, f m a b) * g a b = ∑ m ∈ range n, ∑ a ∈ range (nW + 2), ∑ b ∈ range (nW + 2), f m a b * g a b := by
    simp only [sum_mul]; symm; rw [sum_comm]; /-> ⊢ ∑ y ∈ range (nW + 2), ∑ x ∈ range n, ∑ b ∈ range (nW + 2), f x y b * g y b = ∑ x ∈ range (nW + 2), ∑ x_1 ∈ range (nW + 2), ∑ i ∈ range n, f i x x_1 * g x x_1 -/ exact sum_eq fun _ _ => sum_comm
  have d : PF D (kR u) = PF D _ + PF D _ := (show ∀ f g, PF D (fun t a b => f t a b + g t a b) = PF D f + PF D g by intro f g; simp only [PF, add_mul, sum_add_distrib]) _ _
  --> d : PF D (kR u) = (PF D fun t a b => ∑ m ∈ range 7, if a = xi m then (if b = m then 2 else 0) + ∑ n ∈ range 7, if b = xi n then tY u m 0 n 0 + tY u m 1 n 1 + sgn t * (tY u m 0 n 1 + tY u m 1 n 0) else 0 else 0) + PF D fun t a b => ∑ m ∈ range 2, ((if a = xi m then (if b = nW + m then 2 * muu u else 0) + if b = xi m then kx u m else 0 else 0) - if a = nW + m then if b = nW + m then kr u m * muu u ^ 2 else 0 else 0)
  rw [d, mul_add 4, mul_sum _ _ (2 : ℝ), ← sum_add_distrib]; simp only [PF, c]; congr 1 <;> rw [sum_comm, mul_sum] <;> refine sum_eq fun m h => ?_
  --> m : ℕ;  h : m < 7
  --> ⊢ ∑ x ∈ range 2, ∑ a ∈ range (nW + 2), ∑ b ∈ range (nW + 2), (if a = xi m then (if b = m then 2 else 0) + ∑ n ∈ range 7, if b = xi n then tY u m 0 n 0 + tY u m 1 n 1 + sgn x * (tY u m 0 n 1 + tY u m 1 n 0) else 0 else 0) * (D ((sy x) (wF a))) ((sy x) (wF b)) = 4 * (2 * (D (xx m)) (wX m) + …)
  · simp only [ite_mul, zero_mul, sum_ite_irrel, sum_const_zero, sum_dl (x m h).1, (x m h).2, add_mul (ite _ _ _), sum_add_distrib (s := range (nW + 2)), sum_mul, sum_dl (by omega : m < nW + 2), wF_X h]
    --> ⊢ ∑ x ∈ range 2, (2 * (D ((sy x) (xx m))) ((sy x) (wX m)) + ∑ x_1 ∈ range (nW + 2), ∑ x_2 ∈ range 7, if x_1 = xi x_2 then (tY u m 0 x_2 0 + tY u m 1 x_2 1 + sgn x * (tY u m 0 x_2 1 + tY u m 1 x_2 0)) * (D ((sy x) (xx m))) ((sy x) (wF x_1)) else 0) = …
    rw [sum_add_distrib, mul_add 4]; congr 1
    --> ⊢ ∑ x ∈ range 2, 2 * (D ((sy x) (xx m))) ((sy x) (wX m)) = 4 * (2 * (D (xx m)) (wX m))
    · simp only [sum2, D_sy R, sn, if_true, one_ne_zero, if_false]; /-> ⊢ 2 * (2 * (D (xx m)) (wX m) + 2 * 1 * (D (xx m)) (sw (wX m))) + 2 * (2 * (D (xx m)) (wX m) + 2 * -1 * (D (xx m)) (sw (wX m))) = 4 * (2 * (D (xx m)) (wX m)) -/ ring
    --> ⊢ (∑ x ∈ range 2, …) = 4 * …
    · simp only [sum_comm (s := range (nW + 2))]; rw [sum_comm, mul_sum]; refine sum_eq fun n k => ?_
      --> n : ℕ;  k : n < 7
      --> ⊢ (∑ x ∈ range 2, ∑ x_1 ∈ range (nW + 2), if x_1 = xi n then (tY u m 0 n 0 + tY u m 1 n 1 + sgn x * (tY u m 0 n 1 + tY u m 1 n 0)) * … else 0) = 4 * …
      simp only [sum_dl (x n k).1, (x n k).2, sum2, D_sy R, sn, sgn, if_true, one_ne_zero, if_false]; /-> ⊢ (tY u m 0 n 0 + tY u m 1 n 1 + 1 * (tY u m 0 n 1 + tY u m 1 n 0)) * (2 * (D (xx m)) (xx n) + 2 * 1 * (D (xx m)) (sw (xx n))) + (tY u m 0 n 0 + tY u m 1 n 1 + -1 * (tY u m 0 n 1 + tY u m 1 n 0)) * (2 * (D (xx m)) (xx n) + 2 * -1 * (D (xx m)) (sw (xx n))) = … -/ ring
  --> m : ℕ;  h : m < 2
  --> ⊢ ∑ x ∈ range 2, ∑ a ∈ range (nW + 2), ∑ b ∈ range (nW + 2), ((if a = xi m then (if b = nW + m then 2 * muu u else 0) + if b = xi m then kx u m else 0 else 0) - if a = nW + m then if b = nW + m then kr u m * muu u ^ 2 else 0 else 0) * (D ((sy x) (wF a))) ((sy x) (wF b)) = 4 * …
  · have y := x m (by omega)
    --> y : xi m < nW + 2 ∧ wF (xi m) = xx m
    simp only [sub_mul, add_mul, ite_mul, zero_mul, sum_sub_distrib, sum_add_distrib, sum_ite_irrel, sum_const_zero, sum_dl y.1, y.2, sum_dl (by omega : nW + m < nW + 2), wF_R F]
    --> ⊢ ∑ x ∈ range 2, 2 * muu u * (D ((sy x) (xx m))) ((sy x) ((sy 0) (rh m))) + ∑ x ∈ range 2, kx u m * (D ((sy x) (xx m))) ((sy x) (xx m)) - ∑ x ∈ range 2, kr u m * muu u ^ 2 * (D ((sy x) ((sy 0) (rh m)))) ((sy x) ((sy 0) (rh m))) = …
    generalize sy 0 (rh m) = r; simp only [sum2, D_sy R, sn, if_true, one_ne_zero, if_false]; /-> r : H2  ⊢ (long) -/ ring
lemma PF_null : PF D (fun t a b => if t = 1 ∧ a = b ∧ (a < 2 ∨ nW ≤ a ∨ 7 ≤ a ∧ pa a = qa a) then 1 else 0) = 0 := by
  refine sum_eq_zero fun t _ => sum_eq_zero fun a _ => sum_eq_zero fun b _ => ?_; dsimp only; split_ifs with h
  --> t : ℕ;  x✝² : t ∈ range 2;  a : ℕ;  x✝¹ : a ∈ range (nW + 2);  b : ℕ;  x✝ : b ∈ range (nW + 2)
  --> h : t = 1 ∧ a = b ∧ (a < 2 ∨ nW ≤ a ∨ 7 ≤ a ∧ pa a = qa a)
  --> ⊢ 1 * (D ((sy t) (wF a))) ((sy t) (wF b)) = 0
  · obtain ⟨rfl, rfl, h⟩ := h
    --> x✝¹ : 1 ∈ range 2;  h : a < 2 ∨ nW ≤ a ∨ 7 ≤ a ∧ pa a = qa a
    --> ⊢ 1 * (D ((sy 1) (wF a))) ((sy 1) (wF a)) = 0
    have s (w) : sw (sy 0 w) = sy 0 w := by simp [sw_sy, sn]
    have : sw (wF a) = wF a := by
      by_cases p : a < 2
      --> p : a < 2
      · rw [wF_X (by omega), wX_eq, map_add, map_smul, s, pf]; congr 1; lin; rw [sum_comm]; /-> ⊢ ∑ y ∈ range nM, ∑ x ∈ range nM, xZ a x y • sw ((ten (eB x)) (eB y)) = ∑ p ∈ range nM, ∑ q ∈ range nM, xZ a p q • (ten (eB p)) (eB q) -/ exact sum_eq fun _ _ => sum_eq fun _ _ => by rw [sw_ten, xZ, xZ, if_pos p, if_pos p, max_comm, min_comm]
      --> p : ¬a < 2
      by_cases q : nW ≤ a
      --> q : nW ≤ a
      · obtain ⟨m, rfl⟩ := Nat.exists_eq_add_of_le q; /-> m : ℕ;  x✝¹ : nW + m ∈ range (nW + 2);  h : nW + m < 2 ∨ nW ≤ nW + m ∨ 7 ≤ nW + m ∧ pa (nW + m) = qa (nW + m);  x✝ : nW + m ∈ range (nW + 2);  p : ¬nW + m < 2;  q : nW ≤ nW + m  ⊢ sw (wF (nW + m)) = wF (nW + m) -/ rw [wF_R F, s]
      --> q : ¬nW ≤ a
      · rw [wF_P (by omega) (by omega), sw_ten, show pa a = qa a by omega]
    simp [sy_ap, this, sn]
  --> t : ℕ;  x✝² : t ∈ range 2;  a : ℕ;  x✝¹ : a ∈ range (nW + 2);  b : ℕ;  x✝ : b ∈ range (nW + 2)
  --> h : ¬(t = 1 ∧ a = b ∧ (a < 2 ∨ nW ≤ a ∨ 7 ≤ a ∧ pa a = qa a))
  --> ⊢ 0 * (D ((sy t) (wF a))) ((sy t) (wF b)) = 0
  · simp
omit R hu in
lemma PF_W : PF D (fun t a b => if a < nW then (if b < nW then wW t a b / 2 else 0) + muu u * wT t a b else 0) = 1 / 2 * ∑ t ∈ range 2, ∑ a ∈ range nW, ∑ b ∈ range nW, wW t a b * D (sy t (wF a)) (sy t (wF b))
    + ∑ t ∈ range 2, ∑ a ∈ range nW, ∑ b ∈ range nW, wW t a b * D (sy t (wF a)) (sy t (∑ k ∈ range nF, ten (muu u • oB k) (con (eB k) (sy t (wF b))))) := by
  rw [mul_sum, ← sum_add_distrib]; refine sum_eq fun t ht => ?_
  --> t : ℕ;  ht : t < 2
  --> ⊢ ∑ a ∈ range (nW + 2), ∑ b ∈ range (nW + 2), (fun t a b => …) t a b * (D ((sy t) (wF a))) ((sy t) (wF b)) = 1 / 2 * … + …
  simp only [ite_mul, zero_mul, sum_ite_irrel, sum_const_zero, sum_gd (Nat.le_add_right nW 2)]
  --> ⊢ ∑ i ∈ range nW, ∑ x ∈ range (nW + 2), ((if x < nW then wW t i x / 2 else 0) + muu u * wT t i x) * (D ((sy t) (wF i))) ((sy t) (wF x)) = …
  rw [mul_sum, ← sum_add_distrib]; refine sum_eq fun a _ => ?_
  --> a : ℕ;  x✝ : a < nW
  --> ⊢ ∑ x ∈ range (nW + 2), ((if x < nW then wW t a x / 2 else 0) + muu u * wT t a x) * (D ((sy t) (wF a))) ((sy t) (wF x)) = 1 / 2 * … + …
  simp only [add_mul, sum_add_distrib, ite_mul, zero_mul, sum_gd (Nat.le_add_right nW 2), wT, mul_sum, sum_mul]; rw [sum_comm]
  --> ⊢ ∑ i ∈ range nW, wW t a i / 2 * (D ((sy t) (wF a))) ((sy t) (wF i)) + ∑ y ∈ range nW, ∑ x ∈ range (nW + 2), muu u * (wW t a y * tT t x y) * (D ((sy t) (wF a))) ((sy t) (wF x)) = ∑ i ∈ range nW, 1 / 2 * (wW t a i * (D ((sy t) (wF a))) ((sy t) (wF i))) + …
  refine congrArg₂ _ (sum_eq fun _ _ => by ring) (sum_eq fun b h => ?_)
  --> b : ℕ;  h : b < nW
  --> ⊢ ∑ x ∈ range (nW + 2), muu u * (wW t a b * tT t x b) * (D ((sy t) (wF a))) ((sy t) (wF x)) = …
  simp only [map_smul, LinearMap.smul_apply, ← smul_sum, tT_eq F ht h, lcR, smul_eq_mul, mul_sum]; /-> ⊢ … = ∑ i ∈ range (nW + 2), wW t a b * (muu u * (tT t i b * (D ((sy t) (wF a))) ((sy t) (wF i)))) -/ exact sum_eq fun _ _ => by ring
end
end
end

/-! ## Cubic anticommutators -/
section
open MeasureTheory Finset Filter Topology Real Numerics
noncomputable section
lemma Repr5.t3 {γ : Bil H1} {D : Bil H2} {Ψ : FS 5} (R : Repr5 γ D Ψ) : PK fun a b : ℕ → H1 =>
    (2 * ip (a 0) (b 0) * ip (a 1) (b 1) - ip (a 1) (b 0) * ip (a 0) (b 1)) * γ (a 2) (b 2) + (ip (a 2) (b 2) * D (ten (a 0) (a 1)) (ten (b 0) (b 1))
    + 2 * (ip (a 0) (b 0) * D (ten (b 2) (a 1)) (ten (b 1) (a 2))) - ip (a 1) (b 1) * D (ten (b 2) (a 0)) (ten (a 2) (b 0))
    - ip (a 1) (b 0) * D (ten (b 2) (a 0)) (ten (b 1) (a 2)) - ip (a 0) (b 1) * D (ten (b 2) (a 1)) (ten (b 0) (a 2))) := by
  have k (p q r s t u) : fp (cr p (cr q (an r Ψ))) (cr s (cr t (an u Ψ))) = (ip p s * ip q t - ip q s * ip p t) * fp (an r Ψ) (an u Ψ) + ip r u * fp (an q (an p Ψ)) (an t (an s Ψ))
      + ip p s * fp (an q (an u Ψ)) (an r (an t Ψ)) - ip q t * fp (an p (an u Ψ)) (an s (an r Ψ)) - ip q s * fp (an p (an u Ψ)) (an r (an t Ψ)) - ip p t * fp (an q (an u Ψ)) (an r (an s Ψ))
      - fp (cr r (an q (an p Ψ))) (cr u (an t (an s Ψ))) := by
    have a := R.as.an
    --> a : ∀ (g : BD XS), AS ((an g) Ψ)
    rw [crcr _ _ _ ((a _).cr _) ((a _).cr _), crcr _ _ _ (a _) (a _), crcr r u _ ((a _).an _) ((a _).an _), car, car]; lin
    rw [crcr _ _ _ ((a _).an _) ((a _).an _), fp_comm _ (cr _ _), adj _ _ (a _), adj _ _ (a _), an_an u q (a _), an_an u p R.as, an_an r t (a _), an_an r s R.as, an_an r t R.as]; lin
    rw [ip_comm s q, fp_comm (an t (an r Ψ)), fp_comm (an s (an r Ψ)), fp_comm (an s (an r Ψ)), fp_comm (an t (an s (an r Ψ)))]; ring
  refine (PK.sum univ fun s => (PK.fp fun a : ℕ → H1 => ∑ t, cr (sp (a 0) s) (cr (sp (a 1) t) (an (sp (a 2) t) Ψ))).add
    (PK.fp fun a : ℕ → H1 => ∑ t, cr (sp (a 2) t) (an (sp (a 1) t) (an (sp (a 0) s) Ψ)))).congr fun a b => ?_
  --> a b : ℕ → H1
  --> ⊢ ∑ i, ((fp (∑ t, (cr (sp (a 0) i)) ((cr (sp (a 1) t)) ((an (sp (a 2) t)) Ψ)))) (∑ t, (cr (sp (b 0) i)) ((cr (sp (b 1) t)) ((an (sp (b 2) t)) Ψ))) + (fp (∑ t, (cr (sp (a 2) t)) ((an (sp (a 1) t)) ((an (sp (a 0) i)) Ψ)))) (∑ t, (cr (sp (b 2) t)) ((an (sp (b 1) t)) ((an (sp (b 0) i)) Ψ)))) = …
  simp only [R.g, R.d, Fintype.sum_bool]; lin; simp only [k, ip_sp, if_true, reduceCtorEq, if_false]; ring
lemma sos_3 (F : Facts) {u : ℕ} (hu : u < 2) {γ : Bil H1} {D : Bil H2} {Ψ : FS 5} (R : Repr5 γ D Ψ) :
    0 ≤ G2s γ (o3 u) + D4s D fun p q r s => if p < nI ∧ q < nI ∧ r < nI ∧ s < nI then k3 u p q r s else 0 := by
  obtain ⟨z, l⟩ := F.z3 u hu
  --> z : psd nT fun a b => z3 u a b;  l : ∀ a < nT, tri u a 0 < nI ∧ tri u a 1 < nI ∧ tri u a 2 < nI
  refine (R.t3 _ _ (fun a i => eB (tri u a i)) z).trans_eq ?_
  have i (c : Prop) [Decidable c] (f : ℕ → ℝ) : (if c then ∑ a ∈ range nT, f a else 0) = ∑ a ∈ range nT, if c then f a else 0 := by split <;> simp
  have e (n) (f : ℕ → ℕ → ℕ → ℕ → ℕ → ℝ) : D4s D (fun p q r s => ∑ m ∈ range n, f m p q r s) = ∑ m ∈ range n, D4s D (f m) := by
    induction n with
    --> ⊢ (D4s D fun p q r s => ∑ m ∈ range 0, f m p q r s) = ∑ m ∈ range 0, D4s D (f m)
    | zero => simp [D4s, S4]
    --> ih : (D4s D fun p q r s => ∑ m ∈ range n, f m p q r s) = ∑ m ∈ range n, D4s D (f m)
    --> ⊢ (D4s D fun p q r s => ∑ m ∈ range (n + 1), f m p q r s) = ∑ m ∈ range (n + 1), D4s D (f m)
    | succ n ih => simp only [sum_range_succ, ← ih]; simp only [D4s, add_mul, S4_add]
  have g (n) (f : ℕ → ℕ → ℕ → ℝ) : G2s γ (fun p q => ∑ a ∈ range n, f a p q) = ∑ a ∈ range n, G2s γ (f a) := by
    simp only [G2s, S2, sum_mul]; symm; rw [sum_comm]; exact sum_eq fun _ _ => sum_comm
  have U {a} (h : a < nT) (j) (k : j < 3) : tri u a j < nI ∧ tri u a j < nM ∧ 0 < used u (tri u a j) := by
    have := l a h; have := F.sz
    --> this✝ : tri u a 0 < nI ∧ tri u a 1 < nI ∧ tri u a 2 < nI
    --> this : nF ≤ nI ∧ nI ≤ nM ∧ nIn ≤ nM ∧ nM ≤ nB ∧ 7 ≤ nW ∧ nM ≤ nY
    refine ⟨by interval_cases j <;> omega, by interval_cases j <;> omega, sum_pos' (fun _ _ => Nat.zero_le _) ⟨a, mem_range.2 h, by interval_cases j <;> simp⟩⟩
  unfold o3 k3 hh3; simp only [i, mul_sum, ← sum_add_distrib, ← sum_sub_distrib, e, g]
  refine sum_eq fun a p => sum_eq fun b q => ?_
  --> a : ℕ;  p : a < nT;  b : ℕ;  q : b < nT  ⊢ (long)
  have m (c d : Prop) [Decidable c] [Decidable d] (x y : ℝ) : (if c then if d then x else 0 else 0) * y = x * (if c ∧ d then y else 0) := by by_cases c <;> by_cases d <;> simp [*]
  rw [G2s, S2]; simp only [ite_mul _ _ _ (γ _ _), zero_mul]; simp only [D4s, S4, m]
  generalize hK : (fun p q r s => if (p < nI ∧ q < nI ∧ r < nI ∧ s < nI) ∧ 0 < used u p ∧ 0 < used u q ∧ 0 < used u r ∧ 0 < used u s then D (ten (eB p) (eB q)) (ten (eB r) (eB s)) else 0) = K
  --> K : ℕ → ℕ → ℕ → ℕ → ℝ
  --> hK : (fun p q r s => if (p < nI ∧ q < nI ∧ r < nI ∧ s < nI) ∧ 0 < used u p ∧ 0 < used u q ∧ 0 < used u r ∧ 0 < used u s then (D ((ten (eB p)) (eB q))) ((ten (eB r)) (eB s)) else 0) = K
  --> ⊢ (long)
  simp only [fun p q r s => congrFun (congrFun₃ hK p q r) s]
  simp only [add_mul, sub_mul, mul_assoc (2 : ℝ), sum_add_distrib, sum_sub_distrib, ← mul_sum _ _ (2 : ℝ), ite_and, ite_mul, zero_mul, sum_ite_irrel, sum_const_zero, sum_ite_eq', mem_range,
    U p 0 (by simp), U p 1 (by simp), U p 2 (by simp), U q 0 (by simp), U q 1 (by simp), U q 2 (by simp), if_true]
  simp only [← hK, U p 0 (by simp), U p 1 (by simp), U p 2 (by simp), U q 0 (by simp), U q 1 (by simp), U q 2 (by simp), and_self, if_true, s3, sE_eq]; ring
end
end

/-! ## The bounds -/
section
open MeasureTheory Finset Filter Topology Real Numerics
noncomputable section

lemma lower (F : Facts) {u} (hu : u < 2) (φ) (s : St φ) : eLo u ≤ (OO u).tot (lam u) s.1 := by
  obtain ⟨L, h1, h2⟩ := onebody F hu
  --> L : (m : ℕ) → Fin (ncz m) → H1
  --> h1 : ∀ (f : NI Space), eps u * (ip (io f)) (io f) + ∑ p ∈ range nM, ∑ q ∈ range nM, kk u p q * ((ip (eB p)) (io f) * (ip (eB q)) (io f)) + ∑ c ∈ range 2, ∑ a, (ip (L c a)) (io f) * (ip (L c a)) (io f) ≤ (OO u).Q1 (lam u) f
  --> h2 : ∀ m < 2, ∀ (v : ℕ → H1), ∃ w, ∑ a, (ten (L m a)) (w a) = ∑ z ∈ range (ncz m), (ten (lB (zo m z))) (v z) ∧ ∑ a, (ip (w a)) (w a) = ∑ z ∈ range (ncz m), ∑ y ∈ range (ncz m), gam u (zo m z) (zo m y) * (ip (v z)) (v y)
  obtain ⟨γ, D, Ψ, R, h⟩ := tot_le (OO u) nW wW wF eB nI (F.par u hu).1 (F.par u hu).2.1 (wW_ok F) _ _ _ _ _ L h1 s
  --> γ : Bil H1;  D : Bil H2;  Ψ : FS 5;  R : Repr5 γ D Ψ
  --> h : ENN + (eps u * 5 + ∑ p ∈ range nM, ∑ q ∈ range nM, kk u p q * (γ (eB p)) (eB q) + ∑ c ∈ range 2, ∑ a, (γ (L c a)) (L c a)) + 1 / 2 * L2 (OO u) nW wW wF eB nI (etaa u) (nuu u) γ D ≤ (OO u).tot (lam u) ⋯
  refine le_trans ?_ h; clear h h1
  --> ⊢ eLo u ≤ ENN + (eps u * 5 + ∑ p ∈ range nM, ∑ q ∈ range nM, kk u p q * (γ (eB p)) (eB q) + ∑ c ∈ range 2, ∑ a, (γ (L c a)) (L c a)) + 1 / 2 * L2 (OO u) nW wW wF eB nI (etaa u) (nuu u) γ D
  obtain ⟨fi, im, -⟩ := F.sz; have fm := fi.trans im
  --> fi : nF ≤ nI;  im : nI ≤ nM;  fm : nF ≤ nM
  have P : 0 ≤ PF D (pM u) := sum_nonneg fun t m => R.pd _ _ (fun a => sy t (wF a)) (F.pm u hu t (mem_range.1 m))
  have p (f g h k) : PF D (fun t a b => f t a b - 1 / 4 * g t a b - 1 / 4 * h t a b + k t a b) = PF D f - 1 / 4 * PF D g - 1 / 4 * PF D h + PF D k := by
    simp only [PF, add_mul, sub_mul, sum_add_distrib, sum_sub_distrib, mul_sum, mul_assoc]
  unfold pM at P; rw [p, PF_W F, PF_kR F hu R, PF_k4 F hu R, PF_null F hu R] at P
  have O : 0 ≤ ∑ p ∈ range nM, ∑ q ∈ range nM, kk u p q * γ (eB p) (eB q) - G2s γ (tK u) - G2s γ (c1 u 0) - G2s γ (c1 u 1) - G2s γ (o3 u) + ztr u * Nk eB nM fun r s => γ r s := by
    simpa only [Nk_eq, G2s, S2, add_mul, sub_mul, sum_add_distrib, sum_sub_distrib, mul_sum, mul_assoc] using R.pg _ _ eB (F.one u hu).2
  have T := mul_le_mul_of_nonneg_left (R.tr eB nM) (F.one u hu).1
  --> T : (ztr u * Nk eB nM fun r s => (γ r) s) ≤ ztr u * 5
  have C0 := sos_c F hu R (c := 0) (by simp); have C1 := sos_c F hu R (c := 1) (by simp)
  --> C0 : (S2 (na 0) (na 0) fun p r => (zN u 0 p r - znd u 0 0 p r) * (4 * (γ (eB p)) (eB r) - Nk eB (nb 0) fun q s => (D ((ten (eB p)) q)) ((ten (eB r)) s))) ≤ c0 u 0 + G2s γ (c1 u 0) + D4s D (c2 u 0)
  --> C1 : (S2 (na 1) (na 1) fun p r => (zN u 1 p r - znd u 1 0 p r) * (4 * (γ (eB p)) (eB r) - Nk eB (nb 1) fun q s => (D ((ten (eB p)) q)) ((ten (eB r)) s))) ≤ c0 u 1 + G2s γ (c1 u 1) + D4s D (c2 u 1)
  simp only [zN, add_sub_cancel_left, zero_ne_one, false_and, if_false, zero_mul, S2, sum_const_zero] at C0
  --> C0 : 0 ≤ c0 u 0 + G2s γ (c1 u 0) + D4s D (c2 u 0)
  simp only [zN, add_sub_cancel_left, true_and, na, nb, one_ne_zero, if_false] at C1; rw [S2_gd fi fi] at C1
  --> C1 : (S2 nF nF fun p q => pen u p q * (4 * (γ (eB p)) (eB q) - Nk eB nI fun q_1 s => (D ((ten (eB p)) q_1)) ((ten (eB q)) s))) ≤ …
  have X : ∑ m ∈ range 7, D (xx m) (wX m) = ∑ m ∈ range 7, D (xx m) (pf (xZ m) eB) + 1 / 2 * (D (xx 0) (sy 0 (wL 0)) + D (xx 1) (sy 0 (wL 1))) := by
    simp only [wX_eq, map_add, map_smul, sum_add_distrib, smul_eq_mul, ← mul_sum]; congr 2
    --> ⊢ ∑ i ∈ range 7, (D (xx i)) ((sy 0) (wL i)) = (D (xx 0)) ((sy 0) (wL 0)) + (D (xx 1)) ((sy 0) (wL 1))
    exact sum_eq_add_of_mem 0 1 (by simp) (by simp) (by simp) fun m _ e => by simp [wL, lc, ncz, e]
  have N : 2 * (1 + 1 / etaa u) * S2 nF nF (fun k l => Om (nuu u) (eN k) (eN l) * (4 * γ (muu u • oB k) (muu u • oB l) - Nk eB nI fun r s => D (ten (muu u • oB k) r) (ten (muu u • oB l) s))) =
      S2 nF nF fun p q => pen u p q * (4 * γ (eB p) (eB q) - Nk eB nI fun r s => D (ten (eB p) r) (ten (eB q) s)) := by
    obtain ⟨B, hB⟩ : ∃ B : Bil H1, ∀ f g, 4 * γ f g - Nk eB nI (fun r s => D (ten f r) (ten g s)) = B f g :=
      ⟨(4 : ℝ) • γ - ∑ r ∈ range nI, ∑ s ∈ range nI, sN r s • D.compl₁₂ (ten.flip (eB r)) (ten.flip (eB s)), fun f g => by rw [Nk_eq]; lin; /-> f g : H1  ⊢ (4 * (γ f) g - S2 nI nI fun q s => sN q s * (D ((ten f) (eB q))) ((ten g) (eB s))) = 4 * (γ f) g - ∑ x ∈ range nI, ∑ x_1 ∈ range nI, sN x x_1 * ((LinearMap.compl₁₂ D (ten.flip (eB x)) (ten.flip (eB x_1))) f) g -/ rfl⟩
    have t (k l) : Om (nuu u) (eN k) (eN l) = tE k l / nuu u + nuu u / 2 * sE k l := by rw [Om, io_eN, io_eN, sE_eq, eN, lcL]; /-> ⊢ (∑ b ∈ range nM, cb k b * (Tf (gN b)) (eN l)) / nuu u + nuu u / 2 * (ip (eB k)) (eB l) = tE k l / nuu u + nuu u / 2 * (ip (eB k)) (eB l) -/ simp only [eN, lcR, tE, gT_eq]
    simp only [hB, t]; rw [oo_exp, S2, mul_sum]; refine sum_eq fun _ _ => ?_; rw [mul_sum]; /-> x✝ : x✝¹ < nF  ⊢ ∑ i ∈ range nF, 2 * (1 + 1 / etaa u) * ((∑ k ∈ range nF, ∑ l ∈ range nF, oo k x✝¹ * oo l i * (tE k l / nuu u + nuu u / 2 * sE k l)) * (muu u ^ 2 * (B (eB x✝¹)) (eB i))) = ∑ q ∈ range nF, (fun p q => pen u p q * (B (eB p)) (eB q)) x✝¹ q -/ exact sum_eq fun _ _ => by unfold pen; /-> x✝² : x✝³ < nF  ⊢ 2 * (1 + 1 / etaa u) * ((∑ k ∈ range nF, ∑ l ∈ range nF, oo k x✝³ * oo l x✝¹ * …) * (muu u ^ 2 * (B (eB x✝³)) (eB x✝¹))) = (fun p q => (2 * (1 + 1 / etaa u) * muu u ^ 2 * ∑ k ∈ range nF, ∑ l ∈ range nF, oo k p * oo l q * (tE k l / nuu u + nuu u / 2 * sE k l)) * (B (eB p)) (eB q)) x✝³ x✝¹ -/ ring
  have K : D4s D (k4 u) = D4s D (c2 u 0) + D4s D (c2 u 1) + (1 + etaa u) * S4 nF nF nI nI (fun k l r s =>
      dI 0 k r l s * D (ten (muu u • oB k) (eB r)) (ten (muu u • oB l) (eB s)) + dI 1 k r l s * D (ten (muu u • oB k) (eB r)) (ten (eB s) (muu u • oB l)))
      + D4s D (fun p q r s => ∑ m ∈ range 7, if p = pa m then if q = qa m then if InS r s then 2 * dZ u m r s else 0 else 0 else 0)
      + D4s D fun p q r s => if p < nI ∧ q < nI ∧ r < nI ∧ s < nI then k3 u p q r s else 0 := by
    have e (x) (B : ℕ → ℕ → Bil H1) : S4 nF nF nI nI (fun p q r s => (1 + etaa u) * muu u ^ 2 * dO x p r q s * B r s (eB p) (eB q)) = (1 + etaa u) * S4 nF nF nI nI fun k l r s => dI x k r l s * B r s (muu u • oB k) (muu u • oB l) := by
      rw [S4_x, S4_x nF, S4, S4, mul_sum]; refine sum_eq fun r _ => ?_; rw [mul_sum]; refine sum_eq fun s _ => ?_
      --> r : ℕ;  x✝¹ : r < nI;  s : ℕ;  x✝ : s < nI
      --> ⊢ ∑ r_1 ∈ range nF, ∑ s_1 ∈ range nF, (1 + etaa u) * muu u ^ 2 * dO x r_1 r s_1 s * ((B r s) (eB r_1)) (eB s_1) = (1 + etaa u) * ∑ r_1 ∈ range nF, ∑ s_1 ∈ range nF, dI x r_1 r s_1 s * ((B r s) (muu u • oB r_1)) (muu u • oB s_1)
      rw [← S2, ← S2, oo_exp, S2, S2, mul_sum]; refine sum_eq fun _ _ => ?_; rw [mul_sum]; /-> x✝ : x✝¹ < nF  ⊢ ∑ q ∈ range nF, (1 + etaa u) * muu u ^ 2 * dO x x✝¹ r q s * ((B r s) (eB x✝¹)) (eB q) = ∑ i ∈ range nF, (1 + etaa u) * ((∑ k ∈ range nF, ∑ l ∈ range nF, oo k x✝¹ * oo l i * dI x k r l s) * (muu u ^ 2 * ((B r s) (eB x✝¹)) (eB i))) -/ exact sum_eq fun _ _ => by unfold dO; /-> x✝² : x✝³ < nF  ⊢ ((1 + etaa u) * muu u ^ 2 * ∑ k ∈ range nF, ∑ l ∈ range nF, oo k x✝³ * oo l x✝¹ * dI x k r l s) * ((B r s) (eB x✝³)) (eB x✝¹) = (1 + etaa u) * ((∑ k ∈ range nF, ∑ l ∈ range nF, oo k x✝³ * oo l x✝¹ * dI x k r l s) * (muu u ^ 2 * ((B r s) (eB x✝³)) (eB x✝¹))) -/ ring
    simp only [D4s, k4, add_mul _ _ (D _ _), S4_add]; rw [S4_gd fm im fm im, S4_gd fm im im fm, mul_add (1 + etaa u), ← add_assoc]
    refine congrArg₂ _ (congrArg₂ _ (congrArg₂ _ (congrArg _ ?_) ?_) rfl) rfl
    --> ⊢ (S4 nF nI nF nI fun p q r s => (1 + etaa u) * muu u ^ 2 * dO 0 p q r s * (D ((ten (eB p)) (eB q))) ((ten (eB r)) (eB s))) = (1 + etaa u) * S4 nF nF nI nI fun p q r s => dI 0 p r q s * (D ((ten (muu u • oB p)) (eB r))) ((ten (muu u • oB q)) (eB s))
    · rw [S4_23]; /-> ⊢ (S4 nF nF nI nI fun p r q s => …) = … -/ exact e 0 fun r s => D.compl₁₂ (ten.flip (eB r)) (ten.flip (eB s))
    --> ⊢ (S4 nF nI nI nF fun p q r s => (1 + etaa u) * muu u ^ 2 * dO 1 p q s r * (D ((ten (eB p)) (eB q))) ((ten (eB r)) (eB s))) = (1 + etaa u) * S4 nF nF nI nI fun p q r s => dI 1 p r q s * (D ((ten (muu u • oB p)) (eB r))) ((ten (eB s)) (muu u • oB q))
    · rw [S4_34, S4_23]; /-> ⊢ (S4 nF nF nI nI fun p r q s => (1 + etaa u) * muu u ^ 2 * dO 1 p q r s * (D ((ten (eB p)) (eB q))) ((ten (eB s)) (eB r))) = … -/ exact e 1 fun r s => D.compl₁₂ (ten.flip (eB r)) (ten (eB s))
  have T2 := sos_t F hu R; have Z0 := sos_z F hu R (by simp) _ (h2 0 (by simp)); have Z1 := sos_z F hu R (by simp) _ (h2 1 (by simp))
  --> T2 : 0 ≤ G2s γ (tK u) + 2 * ∑ m ∈ range 7, (D (xx m)) (wZ u m) + ∑ m ∈ range 7, ∑ n ∈ range 7, ((tY u m 0 n 0 + tY u m 1 n 1) * (D (xx m)) (xx n) + (tY u m 0 n 1 + tY u m 1 n 0) * (D (xx m)) (sw (xx n)))
  --> Z0 : 0 ≤ ∑ a, (γ (L 0 a)) (L 0 a) + (D (xx 0)) ((sy 0) (wL 0)) + (2 * muu u * (D (xx 0)) ((sy 0) (rh 0)) + kx u 0 * (D (xx 0)) (xx 0) - kr u 0 * muu u ^ 2 * (D ((sy 0) (rh 0))) ((sy 0) (rh 0)))
  --> Z1 : 0 ≤ ∑ a, (γ (L 1 a)) (L 1 a) + (D (xx 1)) ((sy 0) (wL 1)) + (2 * muu u * (D (xx 1)) ((sy 0) (rh 1)) + kx u 1 * (D (xx 1)) (xx 1) - kr u 1 * muu u ^ 2 * (D ((sy 0) (rh 1))) ((sy 0) (rh 1)))
  rw [← N, S2] at C1; rw [K, X, S4] at P
  --> C1 : 2 * (1 + 1 / etaa u) * ∑ p ∈ range nF, ∑ q ∈ range nF, Om (nuu u) (eN p) (eN q) * (4 * (γ (muu u • oB p)) (muu u • oB q) - Nk eB nI fun r s => (D ((ten (muu u • oB p)) r)) ((ten (muu u • oB q)) s)) ≤ …
  have d (k r l s) (a b : ℝ) := congrArg₂ (· * a + · * b) (dI_eq F k r l s).1 (dI_eq F k r l s).2
  --> d : ∀ (k r l s : ℕ) (a b : ℝ), ((V2 - Wf nW wW wF) ((ten (eB k)) (eB r))) ((ten (eB l)) (eB s)) * a + ((V2 - Wf nW wW wF) ((ten (eB k)) (eB r))) ((ten (eB s)) (eB l)) * b = dI 0 k r l s * a + dI 1 k r l s * b
  simp only [L2, Op.adj, OO, io_eN, d, eLo, enn_eq]; simp only [sum2] at P ⊢; linarith only [P, O, T, C0, C1, T2, Z0, Z1, sos_d F hu R, sos_3 F hu R]
lemma both (F : Facts) : Claim bLo ∧ ¬ Claim bHi := by
  obtain ⟨ex, U⟩ := upper F
  --> ex : ∃ g, St g;  U : E0 ≤ eUp
  obtain ⟨p, l⟩ := F.lo; obtain ⟨n, h⟩ := F.hi; obtain ⟨b, h, k⟩ := exists_between h
  --> p : 0 < lam 0;  l : bLo < (eLo 0 - eUp) / lam 0;  n : lam 1 < 0;  h✝ : (eLo 1 - eUp) / lam 1 < bHi
  --> b : ℝ;  h : (eLo 1 - eUp) / lam 1 < b;  k : b < bHi
  rw [lt_div_iff₀' p] at l; rw [div_lt_iff_of_neg' n] at h
  --> l : lam 0 * bLo < eLo 0 - eUp;  h : lam 1 * b < eLo 1 - eUp
  refine final_of ex (((OO 0).near _ _ (lam 0 * bLo) (lower F (by simp)) (by linarith)).imp fun _ h => ⟨h.1, fun φ a b => le_of_mul_le_mul_left (h.2 φ a b) p⟩)
    (((OO 1).near _ _ (lam 1 * b) (lower F (by simp)) (by linarith)).imp fun _ h => ⟨h.1, fun φ a b => (mul_le_mul_left_of_neg n).1 (h.2 φ a b)⟩) k
end
end

theorem main : Facts → Claim (2.052793) ∧ ¬Claim (2.474537) :=
  both
```
